# The best Slater determinant for the electron gas: bounds proved in Lean

## Problem

I want a rigorous lower bound on the Hartree–Fock energy of the electron gas at a Wigner–Seitz radius of 1 bohr, in hartree per electron. That is the lowest energy of any Slater determinant, whose orbitals may be complex, mix the two spins and break every symmetry. The electrons are nonrelativistic, have spin 1/2 and repel as 1/r, and a rigid, uniform positive background makes the system neutral. The energy includes the background's own. The background fills a cube with hard walls that holds n³ electrons, in the limit of large n. Overhauser showed that plane waves are never quite the best orbitals, because a spin-density wave lowers their energy, but by published calculations the gain at this density is far below 0.00001 hartree. So the known value is that of plane waves, 0.6467853 hartree.

## Result

The exact value is between 0.646774248796313 and 0.646785272422719. The bounds differ by 0.0017% of the upper one. The known value quoted above is only approximate.

## The claim in Lean 4

```lean
import Mathlib

open MeasureTheory

abbrev Space := EuclideanSpace ℝ (Fin 3)

/-- The Wigner–Seitz radius: a ball of this radius holds one electron on average. -/
noncomputable def rs : ℝ := 1

/-- The side of a cube that holds one electron on average. -/
noncomputable def side : ℝ := (4 * Real.pi / 3) ^ (1 / 3 : ℝ) * rs

/-- The edges of a cell, which has one electron and a unit of uniform positive charge. -/
noncomputable def edge : Fin 3 → Space :=
  ![!₂[side, 0, 0], !₂[0, side, 0], !₂[0, 0, side]]

/-- The electric potential at `r` of the positive charge in `n` cells along each edge. -/
noncomputable def background (n : ℕ) (r : Space) : ℝ :=
  ∫ t in Set.Icc (0 : Fin 3 → ℝ) (fun _ => n), 1 / ‖r - ∑ k, t k • edge k‖

/-- An orbital has an amplitude for each spin and position. -/
abbrev Orbital := Fin 2 → Space → ℂ

/-- The orbitals `φ` are smooth, zero outside the cube of positive charge, and orthonormal. -/
def AreOrbitals (n : ℕ) (φ : Fin (n ^ 3) → Orbital) : Prop :=
  (∀ a s, ContDiff ℝ (⊤ : ℕ∞) (φ a s)) ∧
    (∀ a s r, φ a s r ≠ 0 → ∀ k, r k ∈ Set.Icc 0 (side * n)) ∧
    ∀ a b, (∑ s, ∫ r, star (φ a s r) * φ b s r) = if a = b then 1 else 0

noncomputable def kinetic {N : ℕ} (φ : Fin N → Orbital) : ℝ :=
  1 / 2 * ∫ r, ∑ a, ∑ s, ∑ k, ‖fderiv ℝ (φ a s) r (EuclideanSpace.single k 1)‖ ^ 2

noncomputable def density {N : ℕ} (φ : Fin N → Orbital) (r : Space) : ℝ :=
  ∑ a, ∑ s, ‖φ a s r‖ ^ 2

/-- The density of pairs of electrons at `r` and `r'`: a direct term less an exchange term. -/
noncomputable def pairDensity {N : ℕ} (φ : Fin N → Orbital) (r r' : Space) : ℝ :=
  density φ r * density φ r' - ∑ s, ∑ s', ‖∑ a, φ a s r * star (φ a s' r')‖ ^ 2

/-- The energy of the Slater determinant of `φ`, with that of the positive charge. -/
noncomputable def energy {N : ℕ} (n : ℕ) (φ : Fin N → Orbital) : ℝ :=
  kinetic φ + (∫ r, ∫ r', pairDensity φ r r' / ‖r - r'‖) / 2 -
    (∫ r, background n r * density φ r) +
    (∫ t in Set.Icc (0 : Fin 3 → ℝ) (fun _ => n), background n (∑ k, t k • edge k)) / 2

/-- At every large enough size, every determinant's energy per electron is at least `bound`. -/
def Claim (bound : ℝ) : Prop :=
  ∀ᶠ n : ℕ in Filter.atTop, ∀ φ, AreOrbitals n φ → n ^ 3 * bound ≤ energy n φ
```

## Numerical facts

These assertions were checked in ball arithmetic. The proof assumes them, as the proposition `Facts` about exact real numbers, with their definitions in the namespace `Numerics`. A body of `...` stands for an array in the certificate.

```python
# Written by solver/run.sh.  solver/README.md gives the argument.
# Momenta are in units of kF, and energies in units of kF hartree.
bits = 64

RS = real(1 / 1)
kF = exp(log(9 * pi / 4) / 3) / RS

# ---- The radial functions.  Shell i is rad(i) <= |k| < rad(i + 1), and shell N is unbounded. ----
def shells() -> Nat: ...
def fermi() -> Nat: ...
def rad(i: Nat) -> Real: ...
def wt(i: Nat) -> Real: ...   # The weight w.  On the last shell it is winf |k|^2.
def winf() -> Real: ...
def occ(i: Nat) -> Real: ...  # The reference occupation.
def chem() -> Real: ...
def T1(i: Nat) -> Nat: ...
def T2(i: Nat) -> Nat: ...
def span() -> Nat: ...
def rises() -> Nat: ...
def yuk() -> Real: ...        # Amplitude 0 acts on momentum transfers below about this, and amplitude 1 above.
def rise(e: Nat, i: Nat) -> Nat: ...
def riseAt(i: Nat) -> Nat: ...

N = shells()
NF = fermi()
NS = rises()

@table(2, span())
def al(e: Nat, d: Nat) -> Nat:
    return sum(rise(e, i) if riseAt(i) <= d else 0 for i in range(NS))

# 128 times the amplitude a_e(k, l).
def amp(e: Nat, i: Nat, j: Nat) -> Nat:
    return al(e, T1(i) - T2(j))

assert 0 < yuk() and NF < N and rad(0) == 0 and rad(NF) == 1 and 0 < wt(NF) and wt(N) <= winf() * rad(N) ** 2
assert all(rad(i) < rad(i + 1) and T1(i) <= T1(i + 1) and T2(i) <= T2(i + 1) for i in range(N))
assert all((wt(i + 1) <= wt(i) if i < NF else wt(i) <= wt(i + 1)) for i in range(N))
assert all(amp(0, i, N) == 0 and all(amp(1, i, j) <= amp(0, i, j) and amp(0, i, j) ** 2 + amp(0, j, i) ** 2 <= 16384 for j in range(N + 1)) for i in range(N + 1))

# ---- The one-body inequality. ----
def cost(i: Nat) -> Real: ...

# pi times the potential at radius r of the ball of radius R, for the Coulomb and the screened interaction.
def ballPot(r: Real, R: Real) -> Real:
    return R + (R + r) / (2 * r) * ((R - r) * log(R + r) - (R - r) * log(abs(R - r)))

def ballYuk(y: Real, r: Real, R: Real) -> Real:
    return R + (R ** 2 - r ** 2 + y ** 2) / (4 * r) * (log((R + r) ** 2 + y ** 2) - log((R - r) ** 2 + y ** 2)) - y * (arctan((R + r) / y) + arctan((R - r) / y))

def filled(i: Nat) -> Real:
    return 1 if i < NF else 0

def asq(e: Nat, i: Nat, j: Nat) -> Real:
    return real(amp(e, i, j) ** 2) / 16384

def gField(e: Nat, i: Nat, j: Nat) -> Real:
    return (1 - 2 * filled(i)) * (asq(e, i, j) + (1 - asq(e, i, j) - asq(e, j, i)) * occ(j)) if j < N else 0

def gLoss(e: Nat, i: Nat, j: Nat) -> Real:
    return (asq(e, i, j) * filled(i) * (1 - filled(j)) - (1 - asq(e, i, j) - asq(e, j, i)) * (occ(i) - filled(i)) * (occ(j) - filled(j)) / 2) if j < N else 0

def mid(i: Nat) -> Real:
    return (rad(i) + rad(i + 1)) / 2

def half(i: Nat) -> Real:
    return (rad(i + 1) - rad(i)) * 501 / 1000

# A bound on pi times the potential, anywhere in shell i, of the ball of radius rad(j + 1),
# with density g for the Coulomb interaction and h for the screened one.
def jump(i: Nat, j: Nat, g: Real, h: Real) -> Real:
    r = mid(i)
    R1 = max(rad(j + 1) - half(i), 0)
    R2 = rad(j + 1) + half(i)
    return max(g * ballPot(r, R2), g * ballPot(r, R1)) + max(h * ballYuk(yuk(), r, R2), h * ballYuk(yuk(), r, R1))

# Where this is 1, neither density jumps.
def still(i: Nat, j: Nat) -> Nat:
    return 1 if (amp(1, i, j) == 128 and amp(1, i, j + 1) == 128 and j < i) or (amp(1, j, i) == 128 and amp(1, j + 1, i) == 128) else 0

def shellField(i: Nat) -> Real:
    @table(2, N + 1)
    def g(e: Nat, j: Nat) -> Real:
        return gField(e, i, j)
    return sum(0 if still(i, j) == 1 and g(0, j) == g(0, j + 1) and g(1, j) == g(1, j + 1) else jump(i, j, g(0, j) - g(0, j + 1), g(1, j) - g(1, j + 1) - (g(0, j) - g(0, j + 1))) for j in range(N)) / pi

def shellLoss(i: Nat) -> Real:
    @table(2, N + 1)
    def g(e: Nat, j: Nat) -> Real:
        return gLoss(e, i, j)
    return sum(0 if still(i, j) == 1 and g(0, j) == g(0, j + 1) and g(1, j) == g(1, j + 1) else jump(i, j, g(0, j) - g(0, j + 1), g(1, j) - g(1, j + 1) - (g(0, j) - g(0, j + 1))) for j in range(N)) / pi

assert all(occ(i) <= 1 and shellLoss(i) <= cost(i) and shellField(i) <= (1 - 2 * filled(i)) * (kF / 2 * (rad(i + 1) if i < NF else rad(i)) ** 2 - chem() - wt(i) * (1 - 2 * occ(i))) for i in range(N))
assert winf() <= kF / 2 and rad(N) / pi + chem() <= (kF / 2 - winf()) * rad(N) ** 2

loss = sum((rad(i + 1) ** 3 - rad(i) ** 3) * (wt(i) * (occ(i) - filled(i)) ** 2 + cost(i)) for i in range(N))
plane = kF * (3 / 10 * kF - 3 / (4 * pi))
assert 0.646774248796313 < show(plane - kF * loss) and show(plane) < 0.646785272422719

# ---- Searches.  The proof uses only the tests that follow each one. ----
def ladder(i: Nat) -> Nat: ...

@table(65536)
def rung(i: Nat) -> Real:
    return ladder(i)

def climb(y: Real, i: Nat, step: Nat) -> Nat:
    return i if step == 0 else climb(y, i + step if rung(i + step - 1) < y else i, step // 2)

# A whole number that is at least y, or else 0.
def above(y: Real) -> Nat:
    m = ladder(climb(y, 0, 32768))
    return m if y < m else 0

@table(N + 1)
def rsq(i: Nat) -> Real:
    return rad(i) ** 2

def seek(y: Real, i: Nat, step: Nat) -> Nat:
    return i if step == 0 else seek(y, i + step if i + step <= N and rsq(i + step) < y else i, step // 2)

# The first shell that |k|^2 >= y can be in, and the last that |k|^2 <= y can be in.
def down(y: Real) -> Nat:
    i = seek(y, 0, 8192)
    return i if i <= N and rsq(i) < y else 0

def up(y: Real) -> Nat:
    i = seek(y, 0, 8192)
    return i if i < N and y < rsq(i + 1) else N

def wmin(y1: Real, y2: Real) -> Real:
    return wt(max(down(y1), min(up(y2), NF)))

# ---- The Schur test for qs(c) <= |q| <= qs(c + 1), on a grid in |k| and x = frame - cos(k, q). ----
def cells() -> Nat: ...
def qs(c: Nat) -> Real: ...
def f1(c: Nat) -> Real: ...          # The frame moves from f1 to f2 as q crosses its range.
def f2(c: Nat) -> Real: ...
def nR(c: Nat) -> Nat: ...
def nX(c: Nat) -> Nat: ...
def nL(c: Nat) -> Nat: ...
def gR(c: Nat, a: Nat) -> Real: ...
def gX(c: Nat, j: Nat) -> Real: ...
def tl(c: Nat, l: Nat) -> Real: ...  # Values of (R - R')^2 / (R R') at which the kernel is tabulated.
def mc(c: Nat, a: Nat) -> Real: ...  # The radial and angular cutoffs of the kernel's singularity.
def eps(c: Nat, j: Nat) -> Real: ...
def start(c: Nat) -> Nat: ...
def codeHi(i: Nat) -> Nat: ...
def codeLo(i: Nat) -> Nat: ...

def code(i: Nat) -> Nat:
    return 256 * codeHi(i) + codeLo(i)

# The Schur vector.
def vec(c: Nat, a: Nat, j: Nat) -> Real:
    return ladder(code(start(c) + a * (nX(c) + 1) + j)) + 1

def corner(R: Real, q: Real, u: Real) -> Real:
    return R * (R - (q + q) * u) + q * q

# Bounds on |k - q|^2.
def rhoLo(c: Nat, R1: Real, R2: Real, x: Real) -> Real:
    return min(min(corner(R1, qs(c), f1(c) - x), corner(R2, qs(c), f1(c) - x)), min(corner(R1, qs(c + 1), f2(c) - x), corner(R2, qs(c + 1), f2(c) - x))) - ((R2 - R1) ** 2 + (qs(c + 1) - qs(c)) ** 2) / 4

def rhoHi(c: Nat, R1: Real, R2: Real, x: Real) -> Real:
    return max(max(corner(R1, qs(c), f1(c) - x), corner(R2, qs(c), f1(c) - x)), max(corner(R1, qs(c + 1), f2(c) - x), corner(R2, qs(c + 1), f2(c) - x))) + R2 * (qs(c + 1) - qs(c)) * (f2(c) - f1(c)) / 2

def tLo(c: Nat, a: Nat, j: Nat) -> Nat:
    return down(rhoLo(c, gR(c, a - 1), gR(c, a + 1), gX(c, j))) if a < nR(c) else 0

def tHi(c: Nat, a: Nat, j: Nat) -> Nat:
    return up(rhoHi(c, gR(c, a - 1), gR(c, a + 1), gX(c, min(j, nX(c))))) if a < nR(c) else N

def sLo(c: Nat, a: Nat) -> Nat:
    return down(gR(c, a - 1) ** 2)

def sHi(c: Nat, a: Nat) -> Nat:
    return up(gR(c, a + 1) ** 2) if a < nR(c) else N

def subR(c: Nat, a: Nat, i: Nat) -> Real:
    return gR(c, a) + real(i) / 8 * (gR(c, a + 1) - gR(c, a))

def wRad(c: Nat, a: Nat, i: Nat) -> Real:
    return wmin(subR(c, a, i) ** 2, subR(c, a, i + 1) ** 2) - subR(c, a, i + 1) * mc(c, a)

def wAng(c: Nat, a: Nat, i: Nat, j: Nat) -> Real:
    R1 = subR(c, a, i)
    R2 = subR(c, a, i + 1)
    return wmin(rhoLo(c, R1, R2, gX(c, j)), rhoHi(c, R1, R2, gX(c, j + 1)))

def node(c: Nat, a: Nat) -> Real:
    return gR(c, max(a, 1))

def tangent(x: Real, y: Real) -> Real:
    return 4 * y / (x + y) ** 2

def inv(c: Nat, a: Nat) -> Real:
    return min(tangent(node(c, a), node(c, a - 1)), tangent(node(c, a), node(c, min(a + 1, nR(c)))))

def tPair(c: Nat, e: Nat, a: Nat, b: Nat) -> Real:
    return node(c, a) * inv(c, b) + node(c, b) * inv(c, a) - 2 + min(min(mc(c, a), mc(c, a - 1)), min(mc(c, b), mc(c, b - 1))) ** 2 + e * yuk() ** 2 * (inv(c, a) if a < nR(c) else 0) * (inv(c, b) if b < nR(c) else 0)

def tFine(c: Nat, l: Nat) -> Real:
    return ((32 - l % 32) * tl(c, l // 32) + (l % 32) * tl(c, l // 32 + 1)) / 32

def pick(c: Nat, y: Real, i: Nat, step: Nat) -> Nat:
    return i if step == 0 else pick(c, y, i + step if i + step < 32 * nL(c) and tFine(c, i + step) < y else i, step // 2)

def spread(c: Nat, j: Nat) -> Real:
    return max((gX(c, j) - gX(c, j - 1)) ** 2, (gX(c, min(j + 1, nX(c))) - gX(c, j)) ** 2) / 4

def flat(c: Nat, j: Nat, k: Nat) -> Real:
    return (gX(c, j) - gX(c, k)) ** 2 - spread(c, j) - spread(c, k)

def curved(c: Nat, j: Nat, k: Nat) -> Real:
    return 1 - max((f1(c) - gX(c, j)) * (f1(c) - gX(c, k)), (f2(c) - gX(c, j)) * (f2(c) - gX(c, k)))

# 1 / sqrt(y), continued by its tangent below e^2.
def soft(e: Real, y: Real) -> Real:
    return 1 / sqrt(y) if e * e < y else (3 - y / (e * e)) / (2 * e)

# The integral of what soft leaves out.
def core(e: Real, y: Real) -> Real:
    x = sqrt(max(e ** 2 - y, 0))
    return 2 * log((x + sqrt(x ** 2 + y)) / sqrt(y)) - 3 * x / e + (x ** 3 / 3 + y * x) / e ** 3

def coreAt(c: Nat, j: Nat, t: Real) -> Real:
    return core(max(eps(c, j), eps(c, j + 1)), max((1 - max((f2(c) - gX(c, j)) ** 2, (f1(c) - gX(c, j + 1)) ** 2)) * (t + t ** 2 / 4), t ** 2 / 4))

# ---- Bounds on 16384 (1 - a(k,l) a(k',l') - a(l,k) a(l',k')), from how many steps each amplitude has climbed. ----
def val(e: Nat, k: Nat) -> Nat: ...
def base(p: Nat, e: Nat) -> Nat: ...
def drop(p: Nat, i: Nat, e: Nat) -> Nat: ...
def worst(p: Nat, r: Nat, e: Nat) -> Nat: ...

@table(span())
def cls(d: Nat) -> Nat:
    return sum(1 if riseAt(i) <= d else 0 for i in range(NS))

def climbed(i: Nat, j: Nat) -> Nat:
    return cls(T1(i) - T2(j))

def kind(i: Nat, j: Nat) -> Nat:
    return i * (NS + 1) + j

def drops(p: Nat, e: Nat, k: Nat, l: Nat) -> Nat:
    return sum(drop(p, i, e) for i in range(k)) + sum(drop(p, i, e + 2) for i in range(l))

@table((NS + 1) ** 2, 2)
def active(p: Nat, way: Nat) -> Nat:
    return sum(drop(p, i, 2 * way) + drop(p, i, 2 * way + 1) for i in range(NS))

def blend(s0: Nat, s1: Nat, p0: Nat, p1: Nat) -> Nat:
    return s0 * (p0 - p1) + s1 * p1

assert all(0 < nR(c) and gR(c, 0) == 0 and rad(N) <= gR(c, nR(c)) and mc(c, nR(c)) < winf() * gR(c, nR(c))
        and 0 <= qs(c) and qs(c) < qs(c + 1) and f1(c) <= f2(c) and gX(c, 0) <= f1(c) - 1 and f2(c) + 1 < gX(c, nX(c))
        and all(gR(c, a) < gR(c, a + 1) for a in range(nR(c))) and all(gX(c, j) < gX(c, j + 1) for j in range(nX(c)))
        and all(0 < mc(c, a) for a in range(nR(c) + 1)) and all(0 < eps(c, j) for j in range(nX(c) + 1))
        and all((j <= 2 or gX(c, j - 2) + max(eps(c, j), eps(c, j + 1)) <= gX(c, j)) and (nX(c) <= j + 3 or gX(c, j + 1) + max(eps(c, j), eps(c, j + 1)) <= gX(c, j + 3)) for j in range(nX(c)))
        and all(0 < tl(c, l) for l in range(nL(c) + 1)) for c in range(cells()))

def schurOk(c: Nat) -> Nat:
    n = nR(c)
    J = nX(c)
    @table(2, n + 1, n + 1)
    def lev(e: Nat, a: Nat, b: Nat) -> Nat:
        return pick(c, tPair(c, e, min(a, b), max(a, b)), 0, 2048)
    @table(n + 1, n + 1)
    def sa(a: Nat, b: Nat) -> Nat:
        return kind(climbed(sLo(c, a), sHi(c, b)), climbed(sLo(c, b), sHi(c, a)))
    @table(n + 1, J + 1)
    def lo(a: Nat, j: Nat) -> Nat:
        return T1(tLo(c, a, j - 1))
    @table(n + 1, J + 1)
    def hi(a: Nat, j: Nat) -> Nat:
        return T2(tHi(c, a, j + 1))
    @table(n, 8)
    def wr(a: Nat, i: Nat) -> Real:
        return wRad(c, a, i)
    @table(n, J, 8)
    def W(a: Nat, j: Nat, i: Nat) -> Real:
        return wr(a, i) + wAng(c, a, i, j)
    @table(n + 1, J)
    def mass(b: Nat, j: Nat) -> Real:
        return ((gR(c, b + 1) - gR(c, b)) * sum((15 - 2 * real(i)) / 128 / W(b, j, i) for i in range(8)) if b < n else 1 / (winf() * gR(c, n) - mc(c, n))) + ((gR(c, b) - gR(c, b - 1)) * sum((2 * real(i) + 1) / 128 / W(b - 1, j, i) for i in range(8)) if 0 < b else 0)
    @table(n + 1, J + 1)
    def F(b: Nat, j: Nat) -> Nat:
        return above(((gX(c, j + 1) - gX(c, j)) * mass(b, j) * (2 * vec(c, b, j) + vec(c, b, j + 1)) / 6 if j < J else 0) + ((gX(c, j) - gX(c, j - 1)) * mass(b, j - 1) * (vec(c, b, j - 1) + 2 * vec(c, b, j)) / 6 if 0 < j else 0))
    @table(n + 1, J)
    def peak(b: Nat, j: Nat) -> Real:
        return mass(b, j) * max(vec(c, b, j), vec(c, b, j + 1))
    @table(J, n + 1)
    def top(j: Nat, b: Nat) -> Nat:
        return above(max(max(max(peak(b, j - 2), peak(b, j - 1)), max(peak(b, min(j + 1, J - 1)), peak(b, min(j + 2, J - 1)))), peak(b, j)))
    @table(J, nL(c) + 1)
    def cores(j: Nat, l: Nat) -> Nat:
        return above(512 * coreAt(c, j, tl(c, l)) + 1 / 3)
    def close(j: Nat, l0: Nat, l1: Nat, p: Nat, r: Nat) -> Nat:
        return (((32 - l0 % 32) * cores(j, l0 // 32) + (l0 % 32) * cores(j, l0 // 32 + 1)) * worst(p, r, 0)
            + ((32 - l1 % 32) * cores(j, l1 // 32) + (l1 % 32) * cores(j, l1 // 32 + 1)) * worst(p, r, 1))
    @table(J, n + 1)
    def near(j: Nat, a: Nat) -> Nat:
        return sum(top(j, b) * close(j, lev(0, a, b), lev(1, a, b), sa(a, b), kind(cls(lo(a, j) - hi(b, min(j + 2, J))), cls(lo(b, j - 1) - hi(a, j)))) for b in range(n + 1))
    # These count the angular nodes with hi < y, and those with lo < y.
    @table(n + 1, span())
    def pos1(b: Nat, y: Nat) -> Nat:
        g = sum(16 if hi(b, 16 * m + 15) < y else 0 for m in range((J + 1) // 16)) if hi(b, 0) < y and y <= hi(b, J) else 0
        return 0 if y <= hi(b, 0) else J + 1 if hi(b, J) < y else g + sum(1 if hi(b, g + m) < y else 0 for m in range(min(16, J + 1 - g)))
    @table(n + 1, span())
    def pos2(b: Nat, y: Nat) -> Nat:
        g = sum(16 if lo(b, 16 * m + 15) < y else 0 for m in range((J + 1) // 16)) if lo(b, 0) < y and y <= lo(b, J) else 0
        return 0 if y <= lo(b, 0) else J + 1 if lo(b, J) < y else g + sum(1 if lo(b, g + m) < y else 0 for m in range(min(16, J + 1 - g)))
    @table(n + 1)
    def first(b: Nat) -> Nat:
        return min(lev(0, b, b), min(lev(0, b, b - 1), lev(0, b, min(b + 1, n)))) // 32
    def rowOk(j: Nat) -> Nat:
        @table(J + 1)
        def S(k: Nat) -> Real:
            return curved(c, j, k)
        @table(J + 1)
        def A(k: Nat) -> Real:
            return flat(c, j, k) - S(k) ** 2
        @table(nL(c) + 1, J + 1)
        def K(l: Nat, k: Nat) -> Nat:
            return above(512 * soft(eps(c, j), A(k) + max(S(k) + tl(c, l) / 2, 0) ** 2))
        # Partial sums over k of K F, in blocks of 4 and 32.
        @table(n + 1, nL(c) + 1, (J + 1) // 4)
        def B1(b: Nat, l: Nat, m: Nat) -> Nat:
            return K(l, 4 * m) * F(b, 4 * m) + K(l, 4 * m + 1) * F(b, 4 * m + 1) + K(l, 4 * m + 2) * F(b, 4 * m + 2) + K(l, 4 * m + 3) * F(b, 4 * m + 3) if first(b) <= l else 0
        @table(n + 1, nL(c) + 1, (J + 1) // 32)
        def B2(b: Nat, l: Nat, g: Nat) -> Nat:
            return sum(B1(b, l, 8 * g + i) for i in range(8)) if first(b) <= l else 0
        @table(n + 1, nL(c) + 1, (J + 1) // 32 + 1)
        def B3(b: Nat, l: Nat, g: Nat) -> Nat:
            return sum(B2(b, l, i) for i in range(g)) if first(b) <= l else 0
        @table(n + 1, (J + 1) // 4 + 1, nL(c) + 1)
        def upto(b: Nat, g: Nat, l: Nat) -> Nat:
            return B3(b, l, g // 8) + sum(B1(b, l, 8 * (g // 8) + i) for i in range(g % 8)) if first(b) <= l else 0
        def both(b: Nat, l: Nat, m: Nat) -> Nat:
            h = l // 32
            v = l % 32
            u = 32 - v
            g = m // 4
            return u * upto(b, g, h) + v * upto(b, g, h + 1) + sum((u * K(h, 4 * g + i) + v * K(h + 1, 4 * g + i)) * F(b, 4 * g + i) for i in range(m % 4))
        @table(n + 1)
        def last(a: Nat) -> Nat:
            return tHi(c, a, j + 1)
        @table(n + 1, n + 1)
        def dot(b: Nat, a: Nat) -> Nat:
            p = sa(a, b) if last(a) < N else kind(0, 0)
            l0 = lev(0, a, b)
            l1 = lev(1, a, b)
            w0 = both(b, l0, J + 1)
            w1 = both(b, l1, J + 1)
            x1 = lo(a, j)
            x2 = hi(a, j)
            def head(s0: Nat, s1: Nat, m: Nat) -> Nat:
                return 0 if m == 0 or s0 + s1 == 0 else blend(s0, s1, w0, w1) if m == J + 1 else blend(s0, s1, both(b, l0, m), both(b, l1, m))
            def tail(s0: Nat, s1: Nat, m: Nat) -> Nat:
                return 0 if m == J + 1 or s0 + s1 == 0 else blend(s0, s1, w0, w1) if m == 0 else blend(s0, s1, w0 - both(b, l0, m), w1 - both(b, l1, m))
            heads = 0 if active(p, 0) == 0 else sum(head(drop(p, i, 0), drop(p, i, 1), pos1(b, x1 + 1 - riseAt(i))) for i in range(NS))
            tails = 0 if active(p, 1) == 0 else sum(tail(drop(p, i, 2), drop(p, i, 3), pos2(b, x2 + riseAt(i))) for i in range(NS))
            return blend(base(p, 0), base(p, 1), w0, w1) - (heads + tails)
        return 1 if (all(0 < K(l, k) and K(l, k) <= K(l - 1, k) for l in range(nL(c) + 1) for k in range(J + 1))
            and all(sum(dot(b, a) for b in range(n + 1)) + max(near(j - 1, a), near(min(j, J - 1), a)) <= 536870912 * pi * vec(c, a, j) for a in range(n + 1))) else 0
    ok1 = 1 if all(hi(b, j) <= hi(b, j + 1) and lo(b, j) <= lo(b, j + 1) for b in range(n + 1) for j in range(J)) else 0
    ok2 = 1 if all(sLo(c, b) <= sHi(c, b) and all(tLo(c, b, j - 1) <= tHi(c, b, j + 1) for j in range(J + 1)) for b in range(n + 1)) else 0
    ok3 = 1 if all(pos1(b, y) <= J + 1 and (pos1(b, y) == 0 or hi(b, pos1(b, y) - 1) < y) and pos2(b, y) <= J + 1 and (pos2(b, y) == J + 1 or y <= lo(b, pos2(b, y))) for b in range(n + 1) for y in range(span())) else 0
    ok4 = 1 if all(lo(b, j) + 1 < span() and all(hi(b, j) + riseAt(i) < span() for i in range(NS)) and 0 < F(b, j) for b in range(n + 1) for j in range(J + 1)) else 0
    ok5 = 1 if all(first(b) <= lev(e, a, b) // 32 and lev(0, a, b) <= lev(e, a, b) and lev(e, a, b) == lev(e, b, a) and lev(e, a, b) < 32 * nL(c) and tFine(c, lev(e, a, b)) <= tPair(c, e, a, b) for e in range(2) for a in range(n + 1) for b in range(n + 1)) else 0
    ok6 = 1 if all(0 < W(a, j, i) for a in range(n) for j in range(J) for i in range(8)) else 0
    ok7 = 1 if all(0 < top(j, b) for j in range(J) for b in range(n + 1)) else 0
    ok8 = 1 if all(0 < cores(j, l) for j in range(J) for l in range(nL(c) + 1)) else 0
    ok9 = 1 if all(rowOk(j) == 1 for j in range(J + 1)) else 0
    return ok1 * ok2 * ok3 * ok4 * ok5 * ok6 * ok7 * ok8 * ok9

# Beyond the last range of q, Kato's inequality is enough.
assert qs(0) == 0 and 2 * rad(N) <= qs(cells()) and 2 <= winf() * rad(N)

# The tables of masks are right, and every range passes.
assert all(i < cls(riseAt(i)) for i in range(NS))
assert all((climbed(i, j) + climbed(j, i) == NS or (i == N and climbed(i, j) + climbed(j, i) == 0)) and all(amp(e, i, j) == val(e, climbed(i, j)) for e in range(2)) for i in range(N + 1) for j in range(N + 1))
assert all(not (i <= k and j <= l and (k + l == NS or k + l == 0)) or all(
        (not (u + v == NS or i + j + u + v == 0) or 16384 + drops(kind(i, j), e, u, v) <= base(kind(i, j), e) + (val(e, k) * val(e, u) + val(e, l) * val(e, v)))
        and (not (u + v == NS or u + v == 0) or all(16384 <= worst(kind(i, j), kind(x, y), e) + (val(e, k) * val(e, u) + val(e, l) * val(e, v)) for x in range(u + 1) for y in range(v + 1)))
        for e in range(2) for u in range(NS + 1) for v in range(NS + 1))
    for i in range(NS + 1) for j in range(NS + 1) for k in range(NS + 1) for l in range(NS + 1))
assert all(schurOk(c) == 1 for c in range(cells()))
```

The certificate's arrays, by value or by size: shells = 4445; fermi = 2086; rad: 4446; wt: 4446; winf = 0.932565581978091; occ: 4445; chem = 0.6412693108576284; cost: 4445; yuk = 0.0667556870881277; T1: 4446; T2: 4446; rises = 14; riseAt = [103, 228, 275, 323, 371, 410, 470, 545, 605, 644, 692, 740, 787, 912]; rise = [[9, 6, 5, 8, 11, 11, 12, 12, 27, 20, 5, 1, 0, 1], [2, 1, 1, 1, 2, 2, 4, 9, 11, 13, 24, 26, 29, 3]]; val: 2 × 15; base: 225 × 2; drop: 225 × 14 × 4; worst: 225 × 225 × 2; span = 5030; ladder: 65536; cells = 255; qs: 256; f1: 255; f2: 255; nR: 255; nX: 255; nL: 255; gR: 255 × 356; gX: 255 × 304; tl: 255 × 52; mc: 255 × 356; eps: 255 × 304; start: 256; codeHi: 8115240; codeLo: 8115240.

The calls to `show` printed:

```text
[0.6467742487964245645432233 +/- 1.71e-18]
[0.6467852724227171083357102 +/- 1.60e-18]
```

## Proof

Comments that start with `-->` or `/->` are Lean's own output: what is new in the first goal and its hypotheses before the next tactic, apart from very long entries. In them, … is a subterm that hasn't changed since that goal or hypothesis was last shown.

```lean
/-! # Bounds on the Hartree–Fock energy of the electron gas.  See solver/README.md for the argument. -/

/-! ## Integrable functions, Coulomb-like kernels and spherical coordinates -/
noncomputable section
namespace HF
open MeasureTheory Real Set Filter Topology
open scoped ENNReal

/-- The Coulomb interaction in momentum space. -/
def vv (p : Space) : ℝ := 1 / (2 * π ^ 2 * ‖p‖ ^ 2)

lemma vv_nonneg (p : Space) : 0 ≤ vv p := by unfold vv; positivity
@[fun_prop] lemma vv_meas : Measurable vv := by unfold vv; fun_prop
lemma vv_comm (k l : Space) : vv (k - l) = vv (l - k) := by simp [vv, norm_sub_rev]

/-- `f` is integrable, with integral `I`. -/
def HasInt {α : Type*} [MeasureSpace α] (f : α → ℝ) (I : ℝ) : Prop := Integrable f ∧ ∫ x, f x = I

section
variable {α β : Type*} [MeasureSpace α] [MeasureSpace β] {f g : α → ℝ} {I J : ℝ}
lemma hasInt (h : Integrable f) : HasInt f (∫ x, f x) := ⟨h, rfl⟩
lemma HasInt.add (h : HasInt f I) (k : HasInt g J) : HasInt (fun x => f x + g x) (I + J) :=
  ⟨h.1.add k.1, by rw [integral_add h.1 k.1, h.2, k.2]⟩
lemma HasInt.sub (h : HasInt f I) (k : HasInt g J) : HasInt (fun x => f x - g x) (I - J) :=
  ⟨h.1.sub k.1, by rw [integral_sub h.1 k.1, h.2, k.2]⟩
lemma HasInt.mul (h : HasInt f I) (c : ℝ) : HasInt (fun x => c * f x) (c * I) :=
  ⟨h.1.const_mul c, by rw [integral_const_mul, h.2]⟩
lemma HasInt.le_ae (h : HasInt f I) (k : HasInt g J) (l : ∀ᵐ x, f x ≤ g x) : I ≤ J := by
  rw [← h.2, ← k.2]; exact integral_mono_ae h.1 k.1 l
lemma HasInt.le (h : HasInt f I) (k : HasInt g J) (l : ∀ x, f x ≤ g x) : I ≤ J :=
  h.le_ae k (.of_forall l)
lemma HasInt.congr (h : HasInt f I) (l : ∀ x, f x = g x) : HasInt g I := by rwa [← funext l]
lemma HasInt.cast (h : HasInt f I) (l : I = J) : HasInt f J := l ▸ h
lemma HasInt.eq (h : HasInt f I) (k : HasInt g J) (l : ∀ x, f x = g x) : I = J :=
  (h.congr l).2.symm.trans k.2
lemma HasInt.sum {ι : Type*} (s : Finset ι) {f : ι → α → ℝ} {I : ι → ℝ} (h : ∀ i ∈ s, HasInt (f i) (I i)) :
    HasInt (fun x => ∑ i ∈ s, f i x) (∑ i ∈ s, I i) :=
  ⟨integrable_finsetSum _ fun i hi => (h i hi).1, by
    rw [integral_finsetSum _ fun i hi => (h i hi).1]; exact Finset.sum_congr rfl fun i hi => (h i hi).2⟩
end

lemma HasInt.swap {f : Space × Space → ℝ} {I : ℝ} (h : HasInt f I) : HasInt (fun z : Space × Space => f (z.2, z.1)) I :=
  ⟨h.1.swap, (integral_prod_swap f).trans h.2⟩
lemma HasInt.fst {β : Type*} [MeasureSpace β] [SFinite (volume : Measure β)] {f : Space × β → ℝ} {I : ℝ} (h : HasInt f I) : HasInt (fun x => ∫ y, f (x, y)) I :=
  ⟨h.1.integral_prod_left, (integral_prod f h.1).symm.trans h.2⟩
lemma HasInt.snd {f : Space × Space → ℝ} {I : ℝ} (h : HasInt f I) : HasInt (fun y => ∫ x, f (x, y)) I :=
  h.swap.fst

/-- Integrable and bounded. -/
structure Good {E : Type*} [NormedAddCommGroup E] (f : Space → E) : Prop where
  sm : StronglyMeasurable f
  int : Integrable f
  bdd : ∃ C, ∀ x, ‖f x‖ ≤ C

section
variable {E F : Type*} [NormedAddCommGroup E] [NormedAddCommGroup F] {f g : Space → E}
lemma Good.mono (h : Good f) {g : Space → F} (m : StronglyMeasurable g) (c : ℝ) (l : ∀ x, ‖g x‖ ≤ c * ‖f x‖) : Good g := by
  obtain ⟨C, hC⟩ := h.bdd
  --> C : ℝ;  hC : ∀ (x : Space), ‖f x‖ ≤ C
  refine ⟨m, (h.int.norm.const_mul c).mono' m.aestronglyMeasurable (.of_forall l), |c| * C, fun x => (l x).trans ?_⟩
  --> x : Space  ⊢ c * ‖f x‖ ≤ |c| * C
  gcongr
  --> ⊢ c ≤ |c|
  exacts [le_abs_self c, hC x]
lemma Good.norm (h : Good f) : Good fun x => ‖f x‖ := h.mono h.sm.norm 1 (by simp)
lemma Good.add (h : Good f) (k : Good g) : Good fun x => f x + g x := by
  obtain ⟨C, hC⟩ := h.bdd
  --> C : ℝ;  hC : ∀ (x : Space), ‖f x‖ ≤ C
  obtain ⟨D, hD⟩ := k.bdd
  --> D : ℝ;  hD : ∀ (x : Space), ‖g x‖ ≤ D
  exact ⟨h.sm.add k.sm, h.int.add k.int, C + D, fun x => norm_add_le_of_le (hC x) (hD x)⟩
lemma Good.sub (h : Good f) (k : Good g) : Good fun x => f x - g x := by
  simpa [sub_eq_add_neg] using h.add (k.mono k.sm.neg 1 (by simp))
lemma Good.sum {ι : Type*} (s : Finset ι) {f : ι → Space → E} (h : ∀ i, Good (f i)) : Good fun x => ∑ i ∈ s, f i x := by
  classical
  induction s using Finset.induction with
  --> ⊢ Good fun x => ∑ i ∈ ∅, f i x
  | empty => exact ⟨by simpa using stronglyMeasurable_const, by simp, 0, by simp⟩
  --> a : ι;  ha : a ∉ s;  ih : Good fun x => ∑ i ∈ s, f i x  ⊢ Good fun x => ∑ i ∈ insert a s, f i x
  | insert a s ha ih => simpa [Finset.sum_insert ha] using (h a).add ih
lemma Good.mul {R : Type*} [NormedField R] {f g : Space → R} (h : Good f) (k : Good g) : Good fun x => f x * g x := by
  obtain ⟨C, hC⟩ := h.bdd
  --> C : ℝ;  hC : ∀ (x : Space), ‖f x‖ ≤ C
  exact k.mono (h.sm.mul k.sm) C fun x => by rw [norm_mul]; gcongr; /-> x : Space  ⊢ ‖f x‖ ≤ C -/ exact hC x
lemma Good.sq (h : Good f) : Good fun x => ‖f x‖ ^ 2 := by simpa [pow_two] using h.norm.mul h.norm
lemma Good.conj {f : Space → ℂ} (h : Good f) : Good fun x => (starRingEnd ℂ) (f x) :=
  h.mono (Complex.continuous_conj.comp_stronglyMeasurable h.sm) 1 (by simp)
lemma Good.ofReal {f : Space → ℝ} (h : Good f) : Good fun x => (f x : ℂ) :=
  h.mono (Complex.continuous_ofReal.comp_stronglyMeasurable h.sm) 1 (by simp)
lemma Good.smul [NormedSpace ℝ E] {f : Space → ℝ} (h : Good f) (z : E) : Good fun x => f x • z :=
  h.mono (h.sm.smul_const z) ‖z‖ (by simp [norm_smul, mul_comm])
lemma Good.const_mul {f : Space → ℝ} (h : Good f) (z : ℝ) : Good fun x => z * f x :=
  h.mono (h.sm.const_mul z) ‖z‖ (by simp)
lemma Good.shift (h : Good f) (q : Space) : Good fun x => f (x - q) :=
  ⟨h.sm.comp_measurable (by fun_prop), h.int.comp_sub_right q, h.bdd.imp fun _ hC _ => hC _⟩
lemma Good.flip (h : Good f) (q : Space) : Good fun x => f (q - x) :=
  ⟨h.sm.comp_measurable (by fun_prop), h.int.comp_sub_left q, h.bdd.imp fun _ hC _ => hC _⟩
lemma good_ind {s : Set Space} (m : MeasurableSet s) (h : volume s < ⊤) : Good (s.indicator fun _ => (1 : ℝ)) :=
  ⟨stronglyMeasurable_const.indicator m, (integrable_indicator_iff m).2 (integrableOn_const h.ne), 1, fun x => by
    --> ⊢ ‖s.indicator (fun x => 1) x‖ ≤ 1
    by_cases hx : x ∈ s <;> simp [hx]⟩
end

/-- The indicator of a ball. -/
def bl (R : ℝ) (k : Space) : ℝ := if ‖k‖ < R then 1 else 0
lemma bl_eq (R : ℝ) : bl R = (Metric.ball 0 R).indicator fun _ => 1 := by ext; /-> x✝ : Space  ⊢ bl R x✝ = (Metric.ball 0 R).indicator (fun x => 1) x✝ -/ simp [bl, indicator]
lemma good_bl (R : ℝ) : Good (bl R) := bl_eq R ▸ good_ind measurableSet_ball measure_ball_lt_top
@[fun_prop] lemma bl_meas (R : ℝ) : Measurable (bl R) := (good_bl R).sm.measurable
lemma bl_nonneg (R : ℝ) (k : Space) : 0 ≤ bl R k := by unfold bl; positivity
lemma bl_int {R : ℝ} (h : 0 ≤ R) : HasInt (bl R) (4 * π / 3 * R ^ 3) := by
  refine ⟨(good_bl R).int, ?_⟩
  --> ⊢ ∫ (x : Space), bl R x = 4 * π / 3 * R ^ 3
  rw [bl_eq, integral_indicator_const _ measurableSet_ball, measureReal_def, EuclideanSpace.volume_ball_fin_three,
    ENNReal.toReal_mul, ENNReal.toReal_pow, ENNReal.toReal_ofReal h, ENNReal.toReal_ofReal (by positivity)]
  --> ⊢ (R ^ 3 * (π * 4 / 3)) • 1 = 4 * π / 3 * R ^ 3
  simp; /-> ⊢ R ^ 3 * (π * 4 / 3) = 4 * π / 3 * R ^ 3 -/ ring

/-- A nonnegative kernel that is integrable plus bounded. -/
structure Ker (V : Space → ℝ) : Prop where
  m : Measurable V
  nn : ∀ x, 0 ≤ V x
  le : ∃ U : Space → ℝ, Integrable U ∧ (∀ x, 0 ≤ U x) ∧ ∀ x, V x ≤ U x + 1

lemma ker_of {V : Space → ℝ} (m : Measurable V) (nn : ∀ x, 0 ≤ V x) (h1 : ∀ x, ‖x‖ < 1 → V x ≤ 1 / ‖x‖ ^ 2)
    (h2 : ∀ x, 1 ≤ ‖x‖ → V x ≤ 1) : Ker V := by
  refine ⟨m, nn, (Metric.ball 0 1).indicator V, ?_, fun x => indicator_nonneg (fun x _ => nn x) x, fun x => ?_⟩
  --> ⊢ Integrable ((Metric.ball 0 1).indicator V) volume
  · rw [integrable_indicator_iff measurableSet_ball]
    --> ⊢ IntegrableOn V (Metric.ball 0 1) volume
    refine integrableOn_ball_of_norm_le_rpow (C := 1) (α := 2) (by simp) (by simp; norm_num) ?_ m.aestronglyMeasurable
    --> ⊢ ∀ᵐ (x : Space) ∂volume.restrict (Metric.ball 0 1), ‖V x‖ ≤ 1 * ‖x‖ ^ (-2)
    filter_upwards [ae_restrict_mem measurableSet_ball] with x hx
    --> x : Space;  hx : x ∈ Metric.ball 0 1
    simpa [abs_of_nonneg (nn x), Real.rpow_neg] using h1 x (by simpa using hx)
  --> x : Space  ⊢ V x ≤ (Metric.ball 0 1).indicator V x + 1
  · by_cases hx : ‖x‖ < 1
    --> hx : ‖x‖ < 1
    · simp [hx]
    --> hx : ¬‖x‖ < 1
    · simpa [hx] using h2 x (not_lt.1 hx)

lemma ker_vv : Ker vv := by
  have h : 1 ≤ 2 * π ^ 2 := by nlinarith [pi_gt_three]
  refine ker_of vv_meas vv_nonneg (fun x _ => ?_) fun x hx => ?_
  --> x : Space;  x✝ : ‖x‖ < 1  ⊢ vv x ≤ 1 / ‖x‖ ^ 2
  · rw [vv, mul_comm, ← div_div]; /-> ⊢ 1 / ‖x‖ ^ 2 / (2 * π ^ 2) ≤ 1 / ‖x‖ ^ 2 -/ exact div_le_self (by positivity) h
  --> x : Space;  hx : 1 ≤ ‖x‖  ⊢ vv x ≤ 1
  · exact div_le_one_of_le₀ (one_le_mul_of_one_le_of_one_le h (one_le_pow₀ hx)) (by positivity)

lemma ker_coul : Ker fun x => 1 / ‖x‖ := by
  refine ker_of (by fun_prop) (fun x => by positivity) (fun x hx => ?_) fun x hx => div_le_one_of_le₀ hx (by positivity)
  --> x : Space;  hx : ‖x‖ < 1  ⊢ 1 / ‖x‖ ≤ 1 / ‖x‖ ^ 2
  rcases (norm_nonneg x).eq_or_lt with h | h
  --> h : 0 = ‖x‖
  · simp [← h]
  --> h : 0 < ‖x‖
  · gcongr; /-> ⊢ ‖x‖ ^ 2 ≤ ‖x‖ -/ nlinarith

section
variable {V : Space → ℝ} (hV : Ker V)
include hV
lemma Ker.int1 {f : Space → ℝ} (hf : Good f) (k : Space) : Integrable fun l => V (k - l) * f l := by
  obtain ⟨U, hU, U0, hle⟩ := hV.le
  --> U : Space → ℝ;  hU : Integrable U volume;  U0 : ∀ (x : Space), 0 ≤ U x
  --> hle : ∀ (x : Space), V x ≤ U x + 1
  obtain ⟨C, hC⟩ := hf.bdd
  --> C : ℝ;  hC : ∀ (x : Space), ‖f x‖ ≤ C
  have := hV.m; have := hf.sm.measurable
  --> this✝ : Measurable V;  this : Measurable f
  refine (((hU.comp_sub_left k).mul_const C).add hf.int.norm).mono' (Measurable.aestronglyMeasurable (by fun_prop)) (.of_forall fun l => ?_)
  --> l : Space  ⊢ ‖V (k - l) * f l‖ ≤ ((fun x => U (k - x) * C) + fun a => ‖f a‖) l
  simp only [norm_mul, Pi.add_apply, norm_of_nonneg (hV.nn _)]
  --> ⊢ V (k - l) * ‖f l‖ ≤ U (k - l) * C + ‖f l‖
  nlinarith [hle (k - l), hC l, U0 (k - l), norm_nonneg (f l)]

lemma Ker.bdd {f : Space → ℝ} (hf : Good f) : ∃ C, ∀ k, |∫ l, V (k - l) * f l| ≤ C := by
  obtain ⟨U, hU, U0, hle⟩ := hV.le
  --> U : Space → ℝ;  hU : Integrable U volume;  U0 : ∀ (x : Space), 0 ≤ U x
  --> hle : ∀ (x : Space), V x ≤ U x + 1
  obtain ⟨C, hC⟩ := hf.bdd
  --> C : ℝ;  hC : ∀ (x : Space), ‖f x‖ ≤ C
  refine ⟨C * (∫ l, U l) + ∫ l, ‖f l‖, fun k => abs_integral_le_integral_abs.trans ?_⟩
  --> k : Space  ⊢ ∫ (a : Space), |V (k - a) * f a| ≤ (C * ∫ (l : Space), U l) + ∫ (l : Space), ‖f l‖
  rw [← integral_sub_left_eq_self U volume k]
  --> ⊢ ∫ (a : Space), |V (k - a) * f a| ≤ (C * ∫ (x : Space), U (k - x)) + ∫ (l : Space), ‖f l‖
  refine (hasInt (hV.int1 hf k).norm).le (((hasInt (hU.comp_sub_left k)).mul C).add (hasInt hf.int.norm)) fun l => ?_
  --> l : Space  ⊢ ‖V (k - l) * f l‖ ≤ C * U (k - l) + ‖f l‖
  simp only [norm_mul, norm_of_nonneg (hV.nn _)]
  --> ⊢ V (k - l) * ‖f l‖ ≤ C * U (k - l) + ‖f l‖
  nlinarith [hle (k - l), hC l, U0 (k - l), norm_nonneg (f l)]

lemma Ker.int2' {f g : Space → ℝ} (hf : Good f) (hg : Good g) :
    Integrable fun z : Space × Space => V (z.1 - z.2) * (f z.1 * g z.2) := by
  have := hV.m; have := hf.sm.measurable; have := hg.sm.measurable
  --> this✝¹ : Measurable V;  this✝ : Measurable f;  this : Measurable g
  have m : AEStronglyMeasurable (fun z : Space × Space => V (z.1 - z.2) * (f z.1 * g z.2)) (volume.prod volume) :=
    Measurable.aestronglyMeasurable (by fun_prop)
  obtain ⟨C, hC⟩ := hV.bdd hg.norm
  --> C : ℝ;  hC : ∀ (k : Space), |∫ (l : Space), V (k - l) * ‖g l‖| ≤ C
  refine (integrable_prod_iff m).2 ⟨.of_forall fun k => ?_, ?_⟩
  --> k : Space  ⊢ Integrable (fun y => V ((k, y).1 - (k, y).2) * (f (k, y).1 * g (k, y).2)) volume
  · simpa only [mul_left_comm] using (hV.int1 hg k).const_mul (f k)
  --> ⊢ Integrable (fun x => ∫ (y : Space), ‖V ((x, y).1 - (x, y).2) * (f (x, y).1 * g (x, y).2)‖) volume
  refine (hf.int.norm.mul_const C).mono' m.norm.integral_prod_right' (.of_forall fun k => ?_)
  --> k : Space  ⊢ ‖∫ (y : Space), ‖V ((k, y).1 - (k, y).2) * (f (k, y).1 * g (k, y).2)‖‖ ≤ ‖f k‖ * C
  simp only [norm_mul, norm_of_nonneg (hV.nn _), mul_left_comm (V _), integral_const_mul, norm_norm]
  --> ⊢ ‖f k‖ * ‖∫ (a : Space), V (k - a) * ‖g a‖‖ ≤ ‖f k‖ * C
  gcongr; /-> ⊢ ‖∫ (a : Space), V (k - a) * ‖g a‖‖ ≤ C -/ exact hC k

lemma Ker.int2 {f g : Space → ℝ} (hf : Good f) (hg : Good g) {F : Space × Space → ℝ} (m : Measurable F)
    (h : ∀ z, |F z| ≤ f z.1 * g z.2) : Integrable fun z : Space × Space => V (z.1 - z.2) * F z := by
  have := hV.m
  --> this : Measurable V
  refine (hV.int2' hf hg).mono' (Measurable.aestronglyMeasurable (by fun_prop)) (.of_forall fun z => ?_)
  --> z : Space × Space  ⊢ ‖V (z.1 - z.2) * F z‖ ≤ V (z.1 - z.2) * (f z.1 * g z.2)
  rw [norm_mul, norm_of_nonneg (hV.nn _)]
  --> ⊢ V (z.1 - z.2) * ‖F z‖ ≤ V (z.1 - z.2) * (f z.1 * g z.2)
  exact mul_le_mul_of_nonneg_left (h z) (hV.nn _)

lemma Ker.intInner {E : Type*} [NormedAddCommGroup E] [InnerProductSpace ℝ E] [MeasurableSpace E] [BorelSpace E]
    [SecondCountableTopology E] {f g : Space → E} (hf : Good f) (hg : Good g) {M : Space × Space → ℝ} (m : Measurable M)
    (h : ∀ z, |M z| ≤ 1) : Integrable fun z : Space × Space => V (z.1 - z.2) * (M z * inner ℝ (f z.1) (g z.2)) := by
  have := hf.sm.measurable; have := hg.sm.measurable
  --> this✝ : Measurable f;  this : Measurable g
  refine hV.int2 hf.norm hg.norm (by fun_prop) fun z => ?_
  --> z : Space × Space  ⊢ |M z * inner ℝ (f z.1) (g z.2)| ≤ ‖f z.1‖ * ‖g z.2‖
  rw [abs_mul]
  --> ⊢ |M z| * |inner ℝ (f z.1) (g z.2)| ≤ ‖f z.1‖ * ‖g z.2‖
  exact (mul_le_of_le_one_left (abs_nonneg _) (h z)).trans (abs_real_inner_le_norm _ _)
end

lemma norm_sq3 (x : Space) : ‖x‖ ^ 2 = x 0 ^ 2 + x 1 ^ 2 + x 2 ^ 2 := by
  simp [EuclideanSpace.norm_sq_eq, Fin.sum_univ_three]

/-- Spherical coordinates about the first axis. -/
def sph (R c φ : ℝ) : Space := !₂[R * c, R * √(1 - c ^ 2) * cos φ, R * √(1 - c ^ 2) * sin φ]

lemma norm_sph {R c : ℝ} (hR : 0 < R) (hc : c ∈ Ioo (-1 : ℝ) 1) (φ : ℝ) : ‖sph R c φ‖ = R := by
  rw [← sq_eq_sq₀ (norm_nonneg _) hR.le, norm_sq3]
  --> ⊢ (sph R c φ).ofLp 0 ^ 2 + (sph R c φ).ofLp 1 ^ 2 + (sph R c φ).ofLp 2 ^ 2 = R ^ 2
  simp [sph, mul_pow]
  --> ⊢ R ^ 2 * c ^ 2 + R ^ 2 * √(1 - c ^ 2) ^ 2 * cos φ ^ 2 + R ^ 2 * √(1 - c ^ 2) ^ 2 * sin φ ^ 2 = R ^ 2
  rw [sq_sqrt (by nlinarith [hc.1, hc.2]), sin_sq]; /-> ⊢ R ^ 2 * c ^ 2 + R ^ 2 * (1 - c ^ 2) * cos φ ^ 2 + R ^ 2 * (1 - c ^ 2) * (1 - cos φ ^ 2) = R ^ 2 -/ ring

lemma polar (f : ℝ → ℝ → ℝ≥0∞) (m : Measurable (Function.uncurry f)) :
    ∫⁻ x, ∫⁻ y, f x y = ∫⁻ r in Ioi 0, ∫⁻ φ in Ioo (-π) π, .ofReal r * f (r * cos φ) (r * sin φ) := by
  have h := lintegral_comp_polarCoord_symm (Function.uncurry f)
  simp only [polarCoord_target, polarCoord_symm_apply, Function.uncurry_apply_pair, smul_eq_mul] at h
  rw [Measure.volume_eq_prod, lintegral_prod _ m.aemeasurable, setLIntegral_prod _ (Measurable.aemeasurable (by fun_prop))] at h
  exact h.symm

lemma cart (G : Space → ℝ≥0∞) (m : Measurable G) : ∫⁻ x, G x = ∫⁻ a, ∫⁻ b, ∫⁻ c, G !₂[a, b, c] := …  -- left out, as it's proved elsewhere

lemma spherical (G : Space → ℝ≥0∞) (m : Measurable G) :
    ∫⁻ x, G x = ∫⁻ R in Ioi 0, .ofReal (R ^ 2) * ∫⁻ c in Ioo (-1) 1, ∫⁻ φ in Ioo (-π) π, G (sph R c φ) := by
  set H : ℝ → ℝ → ℝ≥0∞ := fun a r => ∫⁻ φ in Ioo (-π) π, G !₂[a, r * cos φ, r * sin φ] with hH
  have mH : Measurable (Function.uncurry H) :=
    Measurable.lintegral_prod_right' (f := fun z : (ℝ × ℝ) × ℝ => G !₂[z.1.1, z.1.2 * cos z.2, z.1.2 * sin z.2])
      (m.comp (Continuous.measurable (by fun_prop)))
  have h1 (a : ℝ) : ∫⁻ b, ∫⁻ c, G !₂[a, b, c] = ∫⁻ r, .ofReal r * H a r := by
    rw [polar (fun b c => G !₂[a, b, c]) (m.comp (f := fun z : ℝ × ℝ => !₂[a, z.1, z.2]) (Continuous.measurable (by fun_prop)))]
    --> ⊢ ∫⁻ (r : ℝ) in Ioi 0, ∫⁻ (φ : ℝ) in Ioo (-π) π, ENNReal.ofReal r * G !₂[a, r * cos φ, r * sin φ] = …
    simp_rw [lintegral_const_mul' _ _ ENNReal.ofReal_ne_top]
    --> ⊢ ∫⁻ (r : ℝ) in Ioi 0, ENNReal.ofReal r * ∫⁻ (a_1 : ℝ) in Ioo (-π) π, G !₂[a, r * cos a_1, r * sin a_1] = …
    exact setLIntegral_eq_of_support_subset fun r hr => by simp at hr; /-> r : ℝ;  hr : 0 < r ∧ ¬∫⁻ (a_1 : ℝ) in Ioo (-π) π, G !₂[a, r * cos a_1, r * sin a_1] = 0  ⊢ r ∈ Ioi 0 -/ exact hr.1
  rw [cart G m]; simp_rw [h1]
  --> ⊢ ∫⁻ (a : ℝ) (r : ℝ), ENNReal.ofReal r * H a r = …
  rw [polar _ (by fun_prop)]
  --> ⊢ ∫⁻ (r : ℝ) in Ioi 0, ∫⁻ (φ : ℝ) in Ioo (-π) π, ENNReal.ofReal r * (ENNReal.ofReal (r * sin φ) * H (r * cos φ) (r * sin φ)) = …
  refine setLIntegral_congr_fun measurableSet_Ioi fun R (hR : 0 < R) => ?_
  --> R : ℝ;  hR : 0 < R
  --> ⊢ ∫⁻ (φ : ℝ) in Ioo (-π) π, ENNReal.ofReal R * (ENNReal.ofReal (R * sin φ) * H (R * cos φ) (R * sin φ)) = …
  have im : cos '' Ioo 0 π = Ioo (-1) 1 := cosPartialHomeomorph.image_source_eq_target
  rw [← im, lintegral_image_eq_lintegral_abs_deriv_mul measurableSet_Ioo (fun x _ => (hasDerivAt_cos x).hasDerivWithinAt)
    (injOn_cos.mono Ioo_subset_Icc_self), ← lintegral_const_mul' _ _ ENNReal.ofReal_ne_top,
    ← lintegral_indicator measurableSet_Ioo, ← lintegral_indicator measurableSet_Ioo]
  --> ⊢ ∫⁻ (a : ℝ), (Ioo (-π) π).indicator (fun φ => …) a = ∫⁻ (a : ℝ), (Ioo 0 π).indicator (fun a => ENNReal.ofReal (R ^ 2) * (ENNReal.ofReal |(-sin a)| * ∫⁻ (φ : ℝ) in Ioo (-π) π, G (sph R (cos a) φ))) a
  refine lintegral_congr fun t => ?_
  --> t : ℝ  ⊢ (Ioo (-π) π).indicator … t = (Ioo 0 π).indicator … t
  by_cases ht : t ∈ Ioo 0 π
  --> ht : t ∈ Ioo 0 π
  · rw [indicator_of_mem ht, indicator_of_mem (show t ∈ Ioo (-π) π from ⟨by linarith [ht.1, pi_pos], ht.2⟩)]
    --> ⊢ ENNReal.ofReal R * (ENNReal.ofReal (R * sin t) * H (R * cos t) (R * sin t)) = ENNReal.ofReal (R ^ 2) * (ENNReal.ofReal |(-sin t)| * ∫⁻ (φ : ℝ) in Ioo (-π) π, G (sph R (cos t) φ))
    simp only [sph, ← sin_eq_sqrt_one_sub_cos_sq ht.1.le ht.2.le, abs_neg, abs_of_pos (sin_pos_of_mem_Ioo ht), hH]
    --> ⊢ ENNReal.ofReal R * (ENNReal.ofReal (R * sin t) * ∫⁻ (φ : ℝ) in Ioo (-π) π, G !₂[R * cos t, R * sin t * cos φ, R * sin t * sin φ]) = ENNReal.ofReal (R ^ 2) * (ENNReal.ofReal (sin t) * ∫⁻ (φ : ℝ) in Ioo (-π) π, G !₂[R * cos t, R * sin t * cos φ, R * sin t * sin φ])
    rw [pow_two, ENNReal.ofReal_mul hR.le, ENNReal.ofReal_mul hR.le]; /-> ⊢ ENNReal.ofReal R * (ENNReal.ofReal R * ENNReal.ofReal (sin t) * …) = ENNReal.ofReal R * ENNReal.ofReal R * … -/ ring
  --> ht : t ∉ Ioo 0 π
  · rw [indicator_of_notMem ht, indicator_apply_eq_zero]
    --> ⊢ t ∈ Ioo (-π) π → ENNReal.ofReal R * (ENNReal.ofReal (R * sin t) * H (R * cos t) (R * sin t)) = 0
    intro h
    --> h : t ∈ Ioo (-π) π
    have : sin t ≤ 0 := sin_nonpos_of_nonpos_of_neg_pi_le (not_lt.1 fun h0 => ht ⟨h0, h.2⟩) h.1.le
    rw [ENNReal.ofReal_of_nonpos (mul_nonpos_of_nonneg_of_nonpos hR.le this)]; /-> ⊢ ENNReal.ofReal R * (0 * H (R * cos t) (R * sin t)) = 0 -/ simp

/-- The point at distance `r` along the first axis. -/
def ax (r : ℝ) : Space := !₂[r, 0, 0]

lemma norm_ax {r : ℝ} (h : 0 ≤ r) : ‖ax r‖ = r := by
  rw [← sq_eq_sq₀ (norm_nonneg _) h, norm_sq3]; /-> ⊢ (ax r).ofLp 0 ^ 2 + (ax r).ofLp 1 ^ 2 + (ax r).ofLp 2 ^ 2 = r ^ 2 -/ simp [ax]

lemma norm_sub_ax (k : Space) (r : ℝ) : ‖k - ax r‖ ^ 2 = ‖k‖ ^ 2 + r ^ 2 - 2 * r * k 0 := by
  simp [norm_sq3, ax]; /-> ⊢ (k.ofLp 0 - r) ^ 2 + k.ofLp 1 ^ 2 + k.ofLp 2 ^ 2 = k.ofLp 0 ^ 2 + k.ofLp 1 ^ 2 + k.ofLp 2 ^ 2 + r ^ 2 - 2 * r * k.ofLp 0 -/ ring

lemma exists_rot (q : Space) : ∃ T : Space ≃ₗᵢ[ℝ] Space, ∀ k, ‖T k - q‖ = ‖k - ax ‖q‖‖ := by
  obtain ⟨T, h⟩ : ∃ T : Space ≃ₗᵢ[ℝ] Space, T (ax ‖q‖) = q := ⟨_, Submodule.reflection_sub (norm_ax (norm_nonneg q))⟩
  exact ⟨T, fun k => by rw [← T.norm_map (k - _), map_sub, h]⟩

/-- The integral of a function of the distances from two points. -/
lemma bipolar (G : ℝ → ℝ → ℝ≥0∞) (m : Measurable (Function.uncurry G)) (k : Space) :
    ∫⁻ l, G ‖l‖ (‖k - l‖ ^ 2) =
      ∫⁻ R in Ioi 0, .ofReal (2 * π * R ^ 2) * ∫⁻ c in Ioo (-1) 1, G R (R ^ 2 + ‖k‖ ^ 2 - 2 * ‖k‖ * (R * c)) := by
  obtain ⟨T, hT⟩ := exists_rot k
  --> T : Space ≃ₗᵢ[ℝ] Space;  hT : ∀ (k_1 : Space), ‖T k_1 - k‖ = ‖k_1 - ax ‖k‖‖
  rw [← T.measurePreserving.lintegral_comp (by fun_prop)]
  --> ⊢ ∫⁻ (a : Space), G ‖T a‖ (‖k - T a‖ ^ 2) ∂volume = …
  simp only [norm_sub_rev k, hT, T.norm_map, norm_sub_ax]
  --> ⊢ ∫⁻ (a : Space), G ‖a‖ (‖a‖ ^ 2 + ‖k‖ ^ 2 - 2 * ‖k‖ * a.ofLp 0) ∂volume = …
  rw [spherical _ (by fun_prop)]
  --> ⊢ ∫⁻ (R : ℝ) in Ioi 0, ENNReal.ofReal (R ^ 2) * ∫⁻ (c : ℝ) in Ioo (-1) 1, ∫⁻ (φ : ℝ) in Ioo (-π) π, G ‖sph R c φ‖ (‖sph R c φ‖ ^ 2 + ‖k‖ ^ 2 - 2 * ‖k‖ * (sph R c φ).ofLp 0) = …
  refine setLIntegral_congr_fun measurableSet_Ioi fun R (hR : 0 < R) => ?_
  --> R : ℝ;  hR : 0 < R
  --> ⊢ ENNReal.ofReal (R ^ 2) * ∫⁻ (c : ℝ) in Ioo (-1) 1, ∫⁻ (φ : ℝ) in Ioo (-π) π, G ‖sph R c φ‖ (‖sph R c φ‖ ^ 2 + ‖k‖ ^ 2 - 2 * ‖k‖ * (sph R c φ).ofLp 0) = ENNReal.ofReal (2 * π * R ^ 2) * ∫⁻ (c : ℝ) in Ioo (-1) 1, G R (R ^ 2 + ‖k‖ ^ 2 - 2 * ‖k‖ * (R * c))
  rw [mul_comm _ (R ^ 2), ENNReal.ofReal_mul (sq_nonneg R), mul_assoc, ← lintegral_const_mul' (.ofReal (2 * π)) _ ENNReal.ofReal_ne_top]
  --> ⊢ … = ENNReal.ofReal (R ^ 2) * ∫⁻ (a : ℝ) in Ioo (-1) 1, ENNReal.ofReal (2 * π) * G R (R ^ 2 + ‖k‖ ^ 2 - 2 * ‖k‖ * (R * a))
  congr 1
  --> ⊢ ∫⁻ (c : ℝ) in Ioo (-1) 1, ∫⁻ (φ : ℝ) in Ioo (-π) π, G ‖sph R c φ‖ (‖sph R c φ‖ ^ 2 + ‖k‖ ^ 2 - 2 * ‖k‖ * (sph R c φ).ofLp 0) = ∫⁻ (a : ℝ) in Ioo (-1) 1, ENNReal.ofReal (2 * π) * G R (R ^ 2 + ‖k‖ ^ 2 - 2 * ‖k‖ * (R * a))
  refine setLIntegral_congr_fun measurableSet_Ioo fun c hc => ?_
  --> c : ℝ;  hc : c ∈ Ioo (-1) 1  ⊢ … = ENNReal.ofReal (2 * π) * G R (R ^ 2 + ‖k‖ ^ 2 - 2 * ‖k‖ * (R * c))
  simp only [norm_sph hR hc]
  --> ⊢ ∫⁻ (φ : ℝ) in Ioo (-π) π, G R (R ^ 2 + ‖k‖ ^ 2 - 2 * ‖k‖ * (sph R c φ).ofLp 0) = …
  simp only [sph, Matrix.cons_val_zero, setLIntegral_const, volume_Ioo]
  --> ⊢ … * ENNReal.ofReal (π - -π) = ENNReal.ofReal (2 * π) * G R (R ^ 2 + ‖k‖ ^ 2 - 2 * ‖k‖ * (R * c))
  rw [mul_comm]; congr 2; /-> ⊢ π - -π = 2 * π -/ ring

/-- The fundamental theorem of calculus for a nonnegative derivative. -/
lemma ftc {F f : ℝ → ℝ} {a b : ℝ} (hab : a ≤ b) (c : ContinuousOn F (Icc a b)) (d : ∀ x ∈ Ioo a b, HasDerivAt F (f x) x)
    (p : ∀ x ∈ Ioo a b, 0 ≤ f x) : ∫⁻ x in Ioo a b, .ofReal (f x) = .ofReal (F b - F a) ∧ 0 ≤ F b - F a := by
  have i := intervalIntegral.integrableOn_deriv_of_nonneg c d p
  --> i : IntegrableOn f (Ioc a b) volume
  rw [← intervalIntegral.integral_eq_sub_of_hasDerivAt_of_le hab c d ((intervalIntegrable_iff_integrableOn_Ioc_of_le hab).2 i),
    intervalIntegral.integral_of_le hab, integral_Ioc_eq_integral_Ioo]
  --> ⊢ … = ENNReal.ofReal (∫ (t : ℝ) in Ioo a b, f t ∂volume) ∧ 0 ≤ ∫ (t : ℝ) in Ioo a b, f t ∂volume
  exact ⟨(ofReal_integral_eq_lintegral_ofReal (i.mono_set Ioo_subset_Ioc_self) (ae_restrict_of_forall_mem measurableSet_Ioo p)).symm,
    setIntegral_nonneg measurableSet_Ioo p⟩

lemma ftc' {F f : ℝ → ℝ} {a b : ℝ} (hab : a ≤ b) (d : ∀ x ∈ Icc a b, HasDerivAt F (f x) x)
    (p : ∀ x ∈ Icc a b, 0 ≤ f x) : ∫⁻ x in Ioo a b, .ofReal (f x) = .ofReal (F b - F a) :=
  (ftc hab (fun x hx => (d x hx).continuousAt.continuousWithinAt) (fun x hx => d x (Ioo_subset_Icc_self hx))
    fun x hx => p x (Ioo_subset_Icc_self hx)).1

lemma ae_norm_ne (r : ℝ) : ∀ᵐ k : Space, ‖k‖ ≠ r := by
  simpa [ae_iff, Metric.sphere] using Measure.addHaar_sphere (volume : Measure Space) 0 r

end HF
end

/-! ## The Coulomb energy in Fourier space, by way of Gaussians -/
noncomputable section
namespace HF
open MeasureTheory Real Set Filter Topology
open scoped FourierTransform ComplexConjugate

/-- A plane wave. -/
def ee (x ξ : Space) : ℂ := Complex.exp (↑(-2 * π * inner ℝ x ξ) * Complex.I)

lemma ft_eq (f : Space → ℂ) (ξ : Space) : 𝓕 f ξ = ∫ x, ee x ξ * f x := Real.fourier_eq' f ξ
@[simp] lemma norm_ee (x ξ : Space) : ‖ee x ξ‖ = 1 := Complex.norm_exp_ofReal_mul_I _
lemma ee_comm (x ξ : Space) : ee x ξ = ee ξ x := by rw [ee, ee, real_inner_comm]
lemma ee_sub (x y ξ : Space) : ee (x - y) ξ = ee x ξ * conj (ee y ξ) := by
  simp only [ee, ← Complex.exp_conj, ← Complex.exp_add, map_mul, Complex.conj_ofReal, Complex.conj_I, inner_sub_left]
  --> ⊢ Complex.exp (↑(-2 * π * (inner ℝ x ξ - inner ℝ y ξ)) * Complex.I) = Complex.exp (↑(-2 * π * inner ℝ x ξ) * Complex.I + ↑(-2 * π * inner ℝ y ξ) * -Complex.I)
  congr 1; push_cast; /-> ⊢ -2 * ↑π * (↑(inner ℝ x ξ) - ↑(inner ℝ y ξ)) * Complex.I = -2 * ↑π * ↑(inner ℝ x ξ) * Complex.I + -2 * ↑π * ↑(inner ℝ y ξ) * -Complex.I -/ ring
@[fun_prop] lemma ee_cont : Continuous fun z : Space × Space => ee z.1 z.2 := by unfold ee; /-> ⊢ Continuous fun z => Complex.exp (↑(-2 * π * inner ℝ z.1 z.2) * Complex.I) -/ fun_prop

lemma inner_re (x y : ℂ) : inner ℝ x y = (x * conj y).re := by simp [mul_comm]

lemma weighted_plancherel {f : Space → ℂ} (hf : Good f) {h H : Space → ℝ} (hh : Integrable h)
    (e : ∀ x, 𝓕 (fun ξ => (h ξ : ℂ)) x = H x) :
    HasInt (fun ξ => h ξ * ‖𝓕 f ξ‖ ^ 2) (∫ z : Space × Space, H (z.1 - z.2) * inner ℝ (f z.1) (f z.2)) := by
  have i : Integrable (fun w : Space × Space × Space => ee (w.2.1 - w.2.2) w.1 * ((h w.1 : ℂ) * (f w.2.1 * conj (f w.2.2))))
      (volume.prod volume) :=
    (hh.ofReal.mul_prod (hf.int.mul_prod hf.conj.int)).bdd_mul (c := 1) (Continuous.aestronglyMeasurable (by fun_prop)) (by simp)
  have e1 (ξ : Space) : ∫ z : Space × Space, ee (z.1 - z.2) ξ * ((h ξ : ℂ) * (f z.1 * conj (f z.2))) = ↑(h ξ * ‖𝓕 f ξ‖ ^ 2) := by
    push_cast
    --> ⊢ ∫ (z : Space × Space), ee (z.1 - z.2) ξ * (↑(h ξ) * (f z.1 * (starRingEnd ℂ) (f z.2))) = ↑(h ξ) * ↑‖𝓕 f ξ‖ ^ 2
    rw [← Complex.mul_conj', ft_eq, ← integral_conj, ← integral_prod_mul, ← integral_const_mul]
    --> ⊢ … = ∫ (a : Space × Space), ↑(h ξ) * (ee a.1 ξ * f a.1 * (starRingEnd ℂ) (ee a.2 ξ * f a.2)) ∂volume.prod volume
    refine integral_congr_ae (.of_forall fun z => ?_)
    --> z : Space × Space  ⊢ (fun z => …) z = (fun a => …) z
    simp only [ee_sub, map_mul]; /-> ⊢ ee z.1 ξ * (starRingEnd ℂ) (ee z.2 ξ) * … = ↑(h ξ) * (ee z.1 ξ * f z.1 * ((starRingEnd ℂ) (ee z.2 ξ) * (starRingEnd ℂ) (f z.2))) -/ ring
  have e2 (z : Space × Space) : ∫ ξ, ee (z.1 - z.2) ξ * ((h ξ : ℂ) * (f z.1 * conj (f z.2))) = H (z.1 - z.2) * (f z.1 * conj (f z.2)) := by
    rw [← e, ft_eq, ← integral_mul_const]; /-> ⊢ … = ∫ (a : Space), ee a (z.1 - z.2) * ↑(h a) * (f z.1 * (starRingEnd ℂ) (f z.2)) -/ simp only [ee_comm (z.1 - z.2), mul_assoc]
  have i1 := i.integral_prod_left
  --> i1 : Integrable (fun x => ∫ (y : Space × Space), ee ((x, y).2.1 - (x, y).2.2) (x, y).1 * (↑(h (x, y).1) * (f (x, y).2.1 * (starRingEnd ℂ) (f (x, y).2.2)))) volume
  have i2 := i.integral_prod_right
  --> i2 : Integrable (fun y => ∫ (x : Space), ee ((x, y).2.1 - (x, y).2.2) (x, y).1 * (↑(h (x, y).1) * (f (x, y).2.1 * (starRingEnd ℂ) (f (x, y).2.2)))) volume
  have s := (integral_prod _ i).symm.trans (integral_prod_symm _ i)
  --> s : ∫ (x : Space) (y : Space × Space), ee ((x, y).2.1 - (x, y).2.2) (x, y).1 * (↑(h (x, y).1) * (f (x, y).2.1 * (starRingEnd ℂ) (f (x, y).2.2))) = ∫ (y : Space × Space) (x : Space), ee ((x, y).2.1 - (x, y).2.2) (x, y).1 * (↑(h (x, y).1) * (f (x, y).2.1 * (starRingEnd ℂ) (f (x, y).2.2)))
  simp only [e1, e2] at i1 i2 s
  --> i1 : Integrable (fun x => ↑(h x * ‖𝓕 f x‖ ^ 2)) volume
  --> i2 : Integrable (fun y => ↑(H (y.1 - y.2)) * (f y.1 * (starRingEnd ℂ) (f y.2))) volume
  --> s : ∫ (x : Space), ↑(h x * ‖𝓕 f x‖ ^ 2) = ∫ (y : Space × Space), ↑(H (y.1 - y.2)) * (f y.1 * (starRingEnd ℂ) (f y.2))
  refine ⟨by simpa only [RCLike.re_to_complex, Complex.ofReal_re] using i1.re, ?_⟩
  --> ⊢ ∫ (x : Space), (fun ξ => h ξ * ‖𝓕 f ξ‖ ^ 2) x = ∫ (z : Space × Space), H (z.1 - z.2) * inner ℝ (f z.1) (f z.2)
  have := congrArg RCLike.re s
  --> this : RCLike.re (∫ (x : Space), ↑(h x * ‖𝓕 f x‖ ^ 2)) = RCLike.re (∫ (y : Space × Space), ↑(H (y.1 - y.2)) * (f y.1 * (starRingEnd ℂ) (f y.2)))
  rw [← integral_re i1, ← integral_re i2] at this
  --> this : ∫ (x : Space), RCLike.re ↑(h x * ‖𝓕 f x‖ ^ 2) = ∫ (x : Space × Space), RCLike.re (↑(H (x.1 - x.2)) * (f x.1 * (starRingEnd ℂ) (f x.2)))
  simpa only [RCLike.re_to_complex, Complex.ofReal_re, Complex.re_ofReal_mul, inner_re] using this

lemma gauss_plancherel {f : Space → ℂ} (hf : Good f) {t : ℝ} (ht : 0 < t) :
    HasInt (fun ξ => exp (-(π / t ^ 2) * ‖ξ‖ ^ 2) / t ^ 3 * ‖𝓕 f ξ‖ ^ 2)
      (∫ z : Space × Space, exp (-(π * ‖z.1 - z.2‖ ^ 2) * t ^ 2) * inner ℝ (f z.1) (f z.2)) := by
  have hb : 0 < ((π / t ^ 2 : ℝ) : ℂ).re := by rw [Complex.ofReal_re]; /-> ⊢ 0 < π / t ^ 2 -/ positivity
  refine weighted_plancherel hf (H := fun x => exp (-(π * ‖x‖ ^ 2) * t ^ 2)) (Integrable.div_const ?_ _) fun x => ?_
  --> ⊢ Integrable (fun ξ => rexp (-(π / t ^ 2) * ‖ξ‖ ^ 2)) volume
  · refine (GaussianFourier.integrable_cexp_neg_mul_sq_norm_add hb 0 (0 : Space)).norm.congr (.of_forall fun x => ?_)
    --> x : Space  ⊢ (fun a => ‖Complex.exp (-↑(π / t ^ 2) * ↑‖a‖ ^ 2 + 0 * ↑(inner ℝ 0 a))‖) x = … x
    simp only [zero_mul, add_zero]; norm_cast; /-> ⊢ ‖rexp (-(π / t ^ 2) * ‖x‖ ^ 2)‖ = rexp (-(π / t ^ 2) * ‖x‖ ^ 2) -/ simp
  --> x : Space
  --> ⊢ 𝓕 (fun ξ => ↑(rexp (-(π / t ^ 2) * ‖ξ‖ ^ 2) / t ^ 3)) x = ↑(rexp (-(π * ‖x‖ ^ 2) * t ^ 2))
  have := fourier_gaussian_innerProductSpace hb x
  --> this : 𝓕 (fun v => Complex.exp (-↑(π / t ^ 2) * ↑‖v‖ ^ 2)) x = (↑π / ↑(π / t ^ 2)) ^ (↑(Module.finrank ℝ Space) / 2) * Complex.exp (-↑π ^ 2 * ↑‖x‖ ^ 2 / ↑(π / t ^ 2))
  rw [ft_eq] at this ⊢
  --> this : ∫ (x_1 : Space), ee x_1 x * Complex.exp (-↑(π / t ^ 2) * ↑‖x_1‖ ^ 2) = …
  --> ⊢ ∫ (x_1 : Space), ee x_1 x * ↑(rexp (-(π / t ^ 2) * ‖x_1‖ ^ 2) / t ^ 3) = ↑(rexp (-(π * ‖x‖ ^ 2) * t ^ 2))
  push_cast at this ⊢
  --> this : ∫ (x_1 : Space), ee x_1 x * Complex.exp (-(↑π / ↑t ^ 2) * ↑‖x_1‖ ^ 2) = (↑π / (↑π / ↑t ^ 2)) ^ (↑(Module.finrank ℝ Space) / 2) * Complex.exp (-↑π ^ 2 * ↑‖x‖ ^ 2 / (↑π / ↑t ^ 2))
  --> ⊢ ∫ (x_1 : Space), ee x_1 x * (Complex.exp (-(↑π / ↑t ^ 2) * ↑‖x_1‖ ^ 2) / ↑t ^ 3) = Complex.exp (-(↑π * ↑‖x‖ ^ 2) * ↑t ^ 2)
  simp only [← mul_div_assoc, integral_div, this]
  --> ⊢ (↑π / (↑π / ↑t ^ 2)) ^ (↑(Module.finrank ℝ Space) / 2) * Complex.exp (-↑π ^ 2 * ↑‖x‖ ^ 2 / (↑π / ↑t ^ 2)) / ↑t ^ 3 = …
  have t0 : (t : ℂ) ≠ 0 := by exact_mod_cast ht.ne'
  have p0 : (π : ℂ) ≠ 0 := by exact_mod_cast pi_ne_zero
  have : ((π : ℂ) / (π / t ^ 2)) ^ ((Module.finrank ℝ Space : ℂ) / 2) = t ^ 3 := by
    have h : (t ^ 2) ^ (3 / 2 : ℝ) = t ^ 3 := by rw [← rpow_natCast, ← rpow_mul ht.le]; /-> ⊢ t ^ (↑2 * (3 / 2)) = t ^ 3 -/ norm_num
    have := congrArg Complex.ofReal h
    --> this : ↑((t ^ 2) ^ (3 / 2)) = ↑(t ^ 3)
    rw [Complex.ofReal_cpow (by positivity)] at this
    --> this : ↑(t ^ 2) ^ ↑(3 / 2) = ↑(t ^ 3)
    simpa using this
  rw [this, mul_div_cancel_left₀ _ (pow_ne_zero _ t0)]
  --> ⊢ Complex.exp (-↑π ^ 2 * ↑‖x‖ ^ 2 / (↑π / ↑t ^ 2)) = Complex.exp (-(↑π * ↑‖x‖ ^ 2) * ↑t ^ 2)
  congr 1; /-> ⊢ -↑π ^ 2 * ↑‖x‖ ^ 2 / (↑π / ↑t ^ 2) = -(↑π * ↑‖x‖ ^ 2) * ↑t ^ 2 -/ field_simp

lemma ae_off_diag : ∀ᵐ z : Space × Space, z.1 - z.2 ≠ 0 := by
  refine (Measure.ae_prod_iff_ae_ae (by measurability)).2 (.of_forall fun x => ?_)
  --> x : Space  ⊢ ∀ᵐ (y : Space), (x, y).1 - (x, y).2 ≠ 0
  filter_upwards [Measure.ae_ne volume x] with y hy using sub_ne_zero.2 hy.symm

lemma subordinate {f : Space → ℂ} (hf : Good f) {V : Space → ℝ} (hV : Ker V) {m : ℝ → ℝ} (mm : Measurable m)
    (m0 : ∀ t, 0 < t → 0 ≤ m t) (e : ∀ x : Space, x ≠ 0 → V x ≠ 0 ∧ ∫ t in Ioi 0, m t * exp (-(π * ‖x‖ ^ 2) * t ^ 2) = V x) :
    HasInt (fun ξ => (∫ t in Ioi 0, m t * (exp (-(π / t ^ 2) * ‖ξ‖ ^ 2) / t ^ 3)) * ‖𝓕 f ξ‖ ^ 2)
      (∫ z : Space × Space, V (z.1 - z.2) * inner ℝ (f z.1) (f z.2)) := by
  have := hf.sm.measurable
  --> this : Measurable f
  have cf : Continuous (𝓕 f) := VectorFourier.fourierIntegral_continuous Real.continuous_fourierChar continuous_inner hf.int
  have i : Integrable (fun w : (Space × Space) × ℝ => m w.2 * exp (-(π * ‖w.1.1 - w.1.2‖ ^ 2) * w.2 ^ 2) * inner ℝ (f w.1.1) (f w.1.2))
      (volume.prod (volume.restrict (Ioi 0))) := by
    refine (integrable_prod_iff (Measurable.aestronglyMeasurable (by fun_prop))).2 ⟨?_, ?_⟩
    --> ⊢ ∀ᵐ (x : Space × Space), Integrable (fun y => m (x, y).2 * rexp (-(π * ‖(x, y).1.1 - (x, y).1.2‖ ^ 2) * (x, y).2 ^ 2) * inner ℝ (f (x, y).1.1) (f (x, y).1.2)) (volume.restrict (Ioi 0))
    · filter_upwards [ae_off_diag] with z hz
      --> z : Space × Space;  hz : z.1 - z.2 ≠ 0
      --> ⊢ Integrable (fun y => m y * rexp (-(π * ‖z.1 - z.2‖ ^ 2) * y ^ 2) * inner ℝ (f z.1) (f z.2)) (volume.restrict (Ioi 0))
      exact Integrable.mul_const (.of_integral_ne_zero (by rw [(e _ hz).2]; exact (e _ hz).1)) _
    --> ⊢ Integrable (fun x => ∫ (y : ℝ) in Ioi 0, ‖m (x, y).2 * rexp (-(π * ‖(x, y).1.1 - (x, y).1.2‖ ^ 2) * (x, y).2 ^ 2) * inner ℝ (f (x, y).1.1) (f (x, y).1.2)‖) volume
    refine (hV.intInner hf hf (M := fun _ => 1) measurable_const (by simp)).norm.congr ?_
    --> ⊢ (fun a => ‖V (a.1 - a.2) * (1 * inner ℝ (f a.1) (f a.2))‖) =ᵐ[volume] fun x => …
    filter_upwards [ae_off_diag] with z hz
    --> z : Space × Space;  hz : z.1 - z.2 ≠ 0
    --> ⊢ ‖V (z.1 - z.2) * (1 * inner ℝ (f z.1) (f z.2))‖ = ∫ (y : ℝ) in Ioi 0, ‖m y * rexp (-(π * ‖z.1 - z.2‖ ^ 2) * y ^ 2) * inner ℝ (f z.1) (f z.2)‖
    rw [one_mul, norm_mul, norm_of_nonneg (hV.nn _), ← (e _ hz).2, ← integral_mul_const]
    --> ⊢ ∫ (a : ℝ) in Ioi 0, m a * rexp (-(π * ‖z.1 - z.2‖ ^ 2) * a ^ 2) * ‖inner ℝ (f z.1) (f z.2)‖ = …
    refine setIntegral_congr_fun measurableSet_Ioi fun t ht => ?_
    --> t : ℝ;  ht : t ∈ Ioi 0
    --> ⊢ m t * rexp (-(π * ‖z.1 - z.2‖ ^ 2) * t ^ 2) * ‖inner ℝ (f z.1) (f z.2)‖ = ‖m t * rexp (-(π * ‖z.1 - z.2‖ ^ 2) * t ^ 2) * inner ℝ (f z.1) (f z.2)‖
    simp only [norm_mul, norm_of_nonneg (m0 t ht), norm_of_nonneg (exp_pos _).le]
  have e1 : EqOn (fun t => ∫ z : Space × Space, m t * exp (-(π * ‖z.1 - z.2‖ ^ 2) * t ^ 2) * inner ℝ (f z.1) (f z.2))
      (fun t => ∫ ξ, m t * (exp (-(π / t ^ 2) * ‖ξ‖ ^ 2) / t ^ 3) * ‖𝓕 f ξ‖ ^ 2) (Ioi 0) := fun t ht => by
    --> t : ℝ;  ht : t ∈ Ioi 0
    --> ⊢ (fun t => ∫ (z : Space × Space), m t * rexp (-(π * ‖z.1 - z.2‖ ^ 2) * t ^ 2) * inner ℝ (f z.1) (f z.2)) t = (fun t => ∫ (ξ : Space), … * ‖𝓕 f ξ‖ ^ 2) t
    simp only [mul_assoc (m t), integral_const_mul, (gauss_plancherel hf ht).2]
  have j : Integrable (fun w : ℝ × Space => m w.1 * (exp (-(π / w.1 ^ 2) * ‖w.2‖ ^ 2) / w.1 ^ 3) * ‖𝓕 f w.2‖ ^ 2)
      ((volume.restrict (Ioi 0)).prod volume) := by
    refine (integrable_prod_iff (Measurable.aestronglyMeasurable (by fun_prop))).2 ⟨?_, i.integral_prod_right.congr ?_⟩
    --> ⊢ ∀ᵐ (x : ℝ) ∂volume.restrict (Ioi 0), Integrable (fun y => m (x, y).1 * (rexp (-(π / (x, y).1 ^ 2) * ‖(x, y).2‖ ^ 2) / (x, y).1 ^ 3) * ‖𝓕 f (x, y).2‖ ^ 2) volume
    · filter_upwards [ae_restrict_mem measurableSet_Ioi] with t ht
      --> t : ℝ;  ht : t ∈ Ioi 0
      --> ⊢ Integrable (fun y => m t * (rexp (-(π / t ^ 2) * ‖y‖ ^ 2) / t ^ 3) * ‖𝓕 f y‖ ^ 2) volume
      simpa only [mul_assoc (m t)] using (gauss_plancherel hf ht).1.const_mul (m t)
    --> ⊢ (fun y => ∫ (x : Space × Space), m (x, y).2 * rexp (-(π * ‖(x, y).1.1 - (x, y).1.2‖ ^ 2) * (x, y).2 ^ 2) * inner ℝ (f (x, y).1.1) (f (x, y).1.2)) =ᵐ[volume.restrict (Ioi 0)] fun x => ∫ (y : Space), ‖m (x, y).1 * (rexp (-(π / (x, y).1 ^ 2) * ‖(x, y).2‖ ^ 2) / (x, y).1 ^ 3) * ‖𝓕 f (x, y).2‖ ^ 2‖
    filter_upwards [ae_restrict_mem measurableSet_Ioi] with t (ht : 0 < t)
    --> t : ℝ;  ht : 0 < t
    --> ⊢ ∫ (x : Space × Space), m t * rexp (-(π * ‖x.1 - x.2‖ ^ 2) * t ^ 2) * inner ℝ (f x.1) (f x.2) = ∫ (y : Space), ‖m t * (rexp (-(π / t ^ 2) * ‖y‖ ^ 2) / t ^ 3) * ‖𝓕 f y‖ ^ 2‖
    have := m0 t ht
    --> this : 0 ≤ m t
    exact (e1 ht).trans (integral_congr_ae (.of_forall fun ξ => (norm_of_nonneg (by positivity)).symm))
  simp only [← integral_mul_const]
  --> ⊢ HasInt (fun ξ => ∫ (a : ℝ) in Ioi 0, m a * (rexp (-(π / a ^ 2) * ‖ξ‖ ^ 2) / a ^ 3) * ‖𝓕 f ξ‖ ^ 2) …
  refine ⟨j.integral_prod_right, ?_⟩
  --> ⊢ ∫ (x : Space), … x = ∫ (z : Space × Space), …
  rw [← integral_integral_swap j, ← setIntegral_congr_fun measurableSet_Ioi e1, ← integral_integral_swap i]
  --> ⊢ ∫ (x : Space × Space), ∫ (y : ℝ) in Ioi 0, m y * rexp (-(π * ‖x.1 - x.2‖ ^ 2) * y ^ 2) * inner ℝ (f x.1) (f x.2) ∂volume = …
  refine integral_congr_ae ?_
  --> ⊢ (fun x => …) =ᵐ[volume] fun z => …
  filter_upwards [ae_off_diag] with z hz
  --> z : Space × Space;  hz : z.1 - z.2 ≠ 0
  --> ⊢ ∫ (y : ℝ) in Ioi 0, m y * rexp (-(π * ‖z.1 - z.2‖ ^ 2) * y ^ 2) * inner ℝ (f z.1) (f z.2) ∂volume = …
  rw [integral_mul_const, (e _ hz).2]

theorem coulomb {f : Space → ℂ} (hf : Good f) :
    HasInt (fun ξ => 2 * π * vv ξ * ‖𝓕 f ξ‖ ^ 2) (∫ z : Space × Space, 1 / ‖z.1 - z.2‖ * inner ℝ (f z.1) (f z.2)) := by
  have h := subordinate hf ker_coul (m := fun _ => 2) measurable_const (by simp) fun x hx => ⟨by simpa, by
    --> x : Space;  hx : x ≠ 0  ⊢ ∫ (t : ℝ) in Ioi 0, 2 * rexp (-(π * ‖x‖ ^ 2) * t ^ 2) = 1 / ‖x‖
    rw [integral_const_mul, integral_gaussian_Ioi, show π / (π * ‖x‖ ^ 2) = (1 / ‖x‖) ^ 2 by field_simp, sqrt_sq (by positivity)]
    --> ⊢ 2 * (1 / ‖x‖ / 2) = 1 / ‖x‖
    ring⟩
  --> h : HasInt (fun ξ => (∫ (t : ℝ) in Ioi 0, 2 * (rexp (-(π / t ^ 2) * ‖ξ‖ ^ 2) / t ^ 3)) * ‖𝓕 f ξ‖ ^ 2) (∫ (z : Space × Space), 1 / ‖z.1 - z.2‖ * inner ℝ (f z.1) (f z.2))
  suffices e : _ =ᵐ[volume] (fun ξ => 2 * π * vv ξ * ‖𝓕 f ξ‖ ^ 2) from ⟨h.1.congr e, (integral_congr_ae e).symm.trans h.2⟩
  --> ⊢ (fun ξ => (∫ (t : ℝ) in Ioi 0, 2 * (rexp (-(π / t ^ 2) * ‖ξ‖ ^ 2) / t ^ 3)) * ‖𝓕 f ξ‖ ^ 2) =ᵐ[volume] fun ξ => 2 * π * vv ξ * ‖𝓕 f ξ‖ ^ 2
  filter_upwards [ae_norm_ne 0] with ξ hξ
  --> ξ : Space;  hξ : ‖ξ‖ ≠ 0
  --> ⊢ (∫ (t : ℝ) in Ioi 0, 2 * (rexp (-(π / t ^ 2) * ‖ξ‖ ^ 2) / t ^ 3)) * ‖𝓕 f ξ‖ ^ 2 = 2 * π * vv ξ * ‖𝓕 f ξ‖ ^ 2
  congr 1
  --> ⊢ ∫ (t : ℝ) in Ioi 0, 2 * (rexp (-(π / t ^ 2) * ‖ξ‖ ^ 2) / t ^ 3) = 2 * π * vv ξ
  have := integral_comp_rpow_Ioi (fun y => exp (-(π * ‖ξ‖ ^ 2) * y)) (p := -2) (by norm_num)
  --> this : ∫ (x : ℝ) in Ioi 0, (|(-2)| * x ^ (-2 - 1)) • rexp (-(π * ‖ξ‖ ^ 2) * x ^ (-2)) = ∫ (y : ℝ) in Ioi 0, rexp (-(π * ‖ξ‖ ^ 2) * y)
  rw [integral_exp_mul_Ioi (by simp only [neg_lt_zero]; positivity)] at this
  --> this : … = -rexp (-(π * ‖ξ‖ ^ 2) * 0) / -(π * ‖ξ‖ ^ 2)
  refine Eq.trans (setIntegral_congr_fun measurableSet_Ioi fun t (ht : 0 < t) => ?_) (this.trans ?_)
  --> t : ℝ;  ht : 0 < t
  --> ⊢ 2 * (rexp (-(π / t ^ 2) * ‖ξ‖ ^ 2) / t ^ 3) = (|(-2)| * t ^ (-2 - 1)) • rexp (-(π * ‖ξ‖ ^ 2) * t ^ (-2))
  · norm_num [rpow_neg ht.le]; /-> ⊢ 2 * (rexp (-(π / t ^ 2 * ‖ξ‖ ^ 2)) / t ^ 3) = 2 * (t ^ 3)⁻¹ * rexp (-(π * ‖ξ‖ ^ 2 * (t ^ 2)⁻¹)) -/ field_simp
  --> ⊢ -rexp (-(π * ‖ξ‖ ^ 2) * 0) / -(π * ‖ξ‖ ^ 2) = 2 * π * vv ξ
  · simp [vv]; /-> ⊢ (‖ξ‖ ^ 2)⁻¹ * π⁻¹ = 2 * π * ((‖ξ‖ ^ 2)⁻¹ * ((π ^ 2)⁻¹ * 2⁻¹)) -/ field_simp

theorem vv_positive {f : Space → ℂ} (hf : Good f) : 0 ≤ ∫ z : Space × Space, vv (z.1 - z.2) * inner ℝ (f z.1) (f z.2) := by
  have h := subordinate hf ker_vv (m := fun t => t / π) (by fun_prop) (fun t ht => by positivity) fun x hx => by
    --> x : Space;  hx : x ≠ 0  ⊢ vv x ≠ 0 ∧ ∫ (t : ℝ) in Ioi 0, t / π * rexp (-(π * ‖x‖ ^ 2) * t ^ 2) = vv x
    have : 0 < ‖x‖ := by simpa
    refine ⟨by unfold vv; positivity, ?_⟩
    --> ⊢ ∫ (t : ℝ) in Ioi 0, t / π * rexp (-(π * ‖x‖ ^ 2) * t ^ 2) = vv x
    have := integral_rpow_mul_exp_neg_mul_rpow (p := 2) (q := 1) (b := π * ‖x‖ ^ 2) (by norm_num) (by norm_num) (by positivity)
    --> this : ∫ (x_1 : ℝ) in Ioi 0, x_1 ^ 1 * rexp (-(π * ‖x‖ ^ 2) * x_1 ^ 2) = (π * ‖x‖ ^ 2) ^ (-(1 + 1) / 2) * (1 / 2) * Gamma ((1 + 1) / 2)
    norm_num [rpow_neg_one] at this
    --> this : ∫ (x_1 : ℝ) in Ioi 0, x_1 * rexp (-(π * ‖x‖ ^ 2 * x_1 ^ 2)) = (‖x‖ ^ 2)⁻¹ * π⁻¹ * (1 / 2)
    simp only [div_mul_eq_mul_div, integral_div, neg_mul, this, vv]; /-> ⊢ (‖x‖ ^ 2)⁻¹ * π⁻¹ * (1 / 2) / π = 1 / (2 * π ^ 2 * ‖x‖ ^ 2) -/ field_simp
  --> h : HasInt (fun ξ => (∫ (t : ℝ) in Ioi 0, t / π * (rexp (-(π / t ^ 2) * ‖ξ‖ ^ 2) / t ^ 3)) * ‖𝓕 f ξ‖ ^ 2) (∫ (z : Space × Space), vv (z.1 - z.2) * inner ℝ (f z.1) (f z.2))
  rw [← h.2]
  --> ⊢ 0 ≤ ∫ (x : Space), (fun ξ => (∫ (t : ℝ) in Ioi 0, t / π * (rexp (-(π / t ^ 2) * ‖ξ‖ ^ 2) / t ^ 3)) * ‖𝓕 f ξ‖ ^ 2) x
  exact integral_nonneg fun ξ => mul_nonneg (setIntegral_nonneg measurableSet_Ioi fun t (ht : 0 < t) => by positivity) (by positivity)

end HF
end

/-! ## The density matrix in momentum space -/
noncomputable section
namespace HF
open MeasureTheory Real Set Filter Topology
open scoped ComplexConjugate

lemma HasInt.invol {X : Type*} [NormedAddCommGroup X] [NormedSpace ℝ X] [FiniteDimensional ℝ X] [MeasureSpace X] [BorelSpace X]
    (hX : (volume : Measure X).IsAddHaarMeasure) {f : X → ℝ} {I : ℝ} (h : HasInt f I) (T : X → X) (l : IsLinearMap ℝ T)
    (i : ∀ x, T (T x) = x) : HasInt (fun x => f (T x)) I := by
  have d : |LinearMap.det (l.mk' T)| = 1 := by
    have := congrArg LinearMap.det (show l.mk' T ∘ₗ l.mk' T = LinearMap.id from LinearMap.ext i)
    --> this : LinearMap.det (IsLinearMap.mk' T l ∘ₗ IsLinearMap.mk' T l) = LinearMap.det LinearMap.id
    rw [LinearMap.det_comp, LinearMap.det_id] at this
    --> this : LinearMap.det (IsLinearMap.mk' T l) * LinearMap.det (IsLinearMap.mk' T l) = 1
    rcases mul_self_eq_one_iff.1 this with h | h <;> simp [h]
  have m : Measurable T := (l.mk' T).continuous_of_finiteDimensional.measurable
  have p : MeasurePreserving (MeasurableEquiv.ofInvolutive T i m) := ⟨m, by
    --> ⊢ Measure.map (⇑(MeasurableEquiv.ofInvolutive T i m)) volume = volume
    have := Measure.map_linearMap_addHaar_eq_smul_addHaar volume (f := l.mk' T) (fun h => by simp [h] at d)
    --> this : Measure.map (⇑(IsLinearMap.mk' T l)) volume = ENNReal.ofReal |(LinearMap.det (IsLinearMap.mk' T l))⁻¹| • volume
    rwa [abs_inv, d, inv_one, ENNReal.ofReal_one, one_smul] at this⟩
  exact ⟨p.integrable_comp_of_integrable h.1, (p.integral_comp' f).trans h.2⟩

lemma haar2 : (volume : Measure (Space × Space)).IsAddHaarMeasure := Measure.prod.instIsAddHaarMeasure _ _
lemma haar3 : (volume : Measure (Space × Space × Space)).IsAddHaarMeasure :=
  have := haar2; Measure.prod.instIsAddHaarMeasure _ _

abbrev Mat := PiLp 2 fun _ : Fin 2 × Fin 2 => ℂ

variable {N : ℕ} {u : Fin N → Orbital} {c : Space → ℂ}

/-- An orthonormal family of bounded, integrable orbitals. -/
structure Fam (u : Fin N → Orbital) : Prop where
  good : ∀ a s, Good (u a s)
  orth : ∀ a b, ∑ s, ∫ k, u a s k * conj (u b s k) = if a = b then 1 else 0

/-- Convolution with `c` reproduces the orbitals. -/
structure Rep (u : Fin N → Orbital) (c : Space → ℂ) : Prop where
  good : Good c
  rep : ∀ a s k, ∫ q, c q * u a s (k - q) = u a s k

def gam (u : Fin N → Orbital) (q k : Space) : Mat := WithLp.toLp 2 fun σ => ∑ a, u a σ.1 k * conj (u a σ.2 (k - q))
def dia (z : ℂ) : Mat := WithLp.toLp 2 fun σ => if σ.1 = σ.2 then z else 0
def SS (u : Fin N → Orbital) (m : Space → Space → ℝ) (p : Space) : ℝ :=
  ∑ a, ∑ b, ‖∑ s, ∫ k, m k (k - p) * u a s k * conj (u b s (k - p))‖ ^ 2
/-- Twice the exchange energy. -/
def XX (u : Fin N → Orbital) : ℝ := ∫ p, vv p * SS u (fun _ _ => 1) p

lemma norm_dia (z : ℂ) : ‖dia z‖ ^ 2 = 2 * ‖z‖ ^ 2 := by
  simp [PiLp.norm_sq_eq_of_L2, dia, Fintype.sum_prod_type, two_mul]
@[fun_prop] lemma dia_cont : Continuous dia :=
  (PiLp.continuous_toLp _ _).comp (continuous_pi fun σ => by split_ifs <;> fun_prop)

lemma density_nonneg (u : Fin N → Orbital) (k : Space) : 0 ≤ density u k := by unfold density; /-> ⊢ 0 ≤ ∑ a, ∑ s, ‖u a s k‖ ^ 2 -/ positivity
lemma good_density (h : ∀ a s, Good (u a s)) : Good (density u) := .sum _ fun a => .sum _ fun s => (h a s).sq

lemma crossing (x x' y y' : Fin N → Fin 2 → ℂ) :
    ∑ s, ∑ s', inner ℝ (∑ a, x a s * conj (x' a s')) (∑ a, y a s * conj (y' a s')) =
      ∑ a, ∑ b, inner ℝ (∑ s, x a s * conj (y b s)) (∑ s, x' a s * conj (y' b s)) := by
  simp only [inner_re, ← Complex.re_sum]
  --> ⊢ (∑ i, ∑ i_1, (∑ a, x a i * (starRingEnd ℂ) (x' a i_1)) * (starRingEnd ℂ) (∑ a, y a i * (starRingEnd ℂ) (y' a i_1))).re = (∑ i, ∑ i_1, (∑ s, x i s * (starRingEnd ℂ) (y i_1 s)) * (starRingEnd ℂ) (∑ s, x' i s * (starRingEnd ℂ) (y' i_1 s))).re
  congr 1
  --> ⊢ ∑ i, … = ∑ i, …
  simp only [Fin.sum_univ_two, map_sum, Finset.sum_mul_sum, ← Finset.sum_add_distrib]
  refine Finset.sum_congr rfl fun a _ => Finset.sum_congr rfl fun b _ => ?_
  --> a : Fin N;  x✝¹ : a ∈ Finset.univ;  b : Fin N;  x✝ : b ∈ Finset.univ  ⊢ (long)
  simp only [map_add, map_mul, Complex.conj_conj]; ring

lemma hasInt_re {α : Type*} [MeasureSpace α] {f : α → ℂ} (h : Integrable f) : HasInt (fun x => (f x).re) (∫ x, f x).re :=
  ⟨h.re, integral_re h⟩

lemma hasInt_pair {f g : Orbital} (hf : ∀ s, Good (f s)) (hg : ∀ s, Good (g s)) (z : ℂ) :
    HasInt (fun k => (z * ∑ s, f s k * conj (g s k)).re) (z * ∑ s, ∫ k, f s k * conj (g s k)).re := by
  rw [← integral_finsetSum _ fun s _ => ((hf s).mul (hg s).conj).int, ← integral_const_mul]
  --> ⊢ HasInt … (∫ (a : Space), z * ∑ i, f i a * (starRingEnd ℂ) (g i a)).re
  exact hasInt_re ((Good.sum _ fun s => (hf s).mul (hg s).conj).int.const_mul z)

lemma sq_re (z : ℂ) : ‖z‖ ^ 2 = (z * conj z).re := by rw [← inner_re, real_inner_self_eq_norm_sq]

namespace Fam
variable (h : Fam u)
include h

lemma total : HasInt (density u) N := by
  refine ((HasInt.sum Finset.univ fun a _ => hasInt_pair (h.good a) (h.good a) 1).congr fun k => ?_).cast ?_
  --> k : Space  ⊢ ∑ i, (1 * ∑ s, u i s k * (starRingEnd ℂ) (u i s k)).re = density u k
  · simp only [density, one_mul, Complex.re_sum, sq_re]
  --> ⊢ ∑ i, (1 * ∑ s, ∫ (k : Space), u i s k * (starRingEnd ℂ) (u i s k)).re = ↑N
  · simp only [h.orth]; /-> ⊢ ∑ x, (1 * if True then 1 else 0).re = ↑N -/ simp

lemma shift (p : Space) : Fam fun a s k => u a s (k - p) :=
  ⟨fun a s => (h.good a s).shift p, fun a b => by
    --> ⊢ ∑ s, ∫ (k : Space), u a s (k - p) * (starRingEnd ℂ) (u b s (k - p)) = if a = b then 1 else 0
    rw [← h.orth]; /-> ⊢ … = ∑ s, ∫ (k : Space), u a s k * (starRingEnd ℂ) (u b s k) -/ exact Finset.sum_congr rfl fun s _ => integral_sub_right_eq_self (fun k => u a s k * conj (u b s k)) p⟩

lemma parseval (z : Fin N → ℂ) : HasInt (fun k => ∑ s, ‖∑ a, z a * u a s k‖ ^ 2) (∑ a, ‖z a‖ ^ 2) := by
  refine ((HasInt.sum Finset.univ fun a _ => HasInt.sum Finset.univ fun b _ =>
    hasInt_pair (h.good a) (h.good b) (z a * conj (z b))).congr fun k => ?_).cast ?_
  --> k : Space
  --> ⊢ ∑ i, ∑ i_1, (z i * (starRingEnd ℂ) (z i_1) * ∑ s, u i s k * (starRingEnd ℂ) (u i_1 s k)).re = ∑ s, ‖∑ a, z a * u a s k‖ ^ 2
  · simp only [sq_re, ← Complex.re_sum]
    --> ⊢ (∑ i, ∑ i_1, z i * (starRingEnd ℂ) (z i_1) * …).re = (∑ i, (∑ a, z a * u a i k) * (starRingEnd ℂ) (∑ a, z a * u a i k)).re
    congr 1
    --> ⊢ ∑ i, … = ∑ i, …
    simp only [Fin.sum_univ_two, map_sum, Finset.sum_mul_sum, ← Finset.sum_add_distrib, map_mul]
    --> ⊢ ∑ x, ∑ x_1, z x * (starRingEnd ℂ) (z x_1) * (u x 0 k * (starRingEnd ℂ) (u x_1 0 k) + u x 1 k * (starRingEnd ℂ) (u x_1 1 k)) = ∑ x, ∑ x_1, (z x * u x 0 k * ((starRingEnd ℂ) (z x_1) * (starRingEnd ℂ) (u x_1 0 k)) + z x * u x 1 k * ((starRingEnd ℂ) (z x_1) * (starRingEnd ℂ) (u x_1 1 k)))
    exact Finset.sum_congr rfl fun a _ => Finset.sum_congr rfl fun b _ => by ring
  --> ⊢ ∑ i, ∑ i_1, (z i * (starRingEnd ℂ) (z i_1) * ∑ s, ∫ (k : Space), u i s k * (starRingEnd ℂ) (u i_1 s k)).re = ∑ a, ‖z a‖ ^ 2
  · simp only [h.orth, sq_re, ← Complex.re_sum]; congr 1; /-> ⊢ (∑ i, ∑ i_1, z i * (starRingEnd ℂ) (z i_1) * if i = i_1 then 1 else 0) = ∑ i, z i * (starRingEnd ℂ) (z i) -/ simp

lemma bessel {f : Orbital} (hf : ∀ s, Good (f s)) :
    ∑ b, ‖∑ s, ∫ k, f s k * conj (u b s k)‖ ^ 2 ≤ ∫ k, ∑ s, ‖f s k‖ ^ 2 := by
  set z := fun b => ∑ s, ∫ k, f s k * conj (u b s k) with hz
  have := (((HasInt.sum Finset.univ fun b _ => hasInt_pair hf (h.good b) (conj (z b))).mul 2).sub (h.parseval z)).le
    (hasInt (Good.sum Finset.univ fun s => (hf s).sq).int) fun k => by
      --> k : Space
      --> ⊢ 2 * ∑ i, ((starRingEnd ℂ) (z i) * ∑ s, f s k * (starRingEnd ℂ) (u i s k)).re - ∑ s, ‖∑ a, z a * u a s k‖ ^ 2 ≤ ∑ i, ‖f i k‖ ^ 2
      have e : ∑ b, (conj (z b) * ∑ s, f s k * conj (u b s k)).re = ∑ s, inner ℝ (f s k) (∑ b, z b * u b s k) := by
        simp only [inner_re, ← Complex.re_sum, map_sum, Finset.mul_sum, map_mul]
        --> ⊢ (∑ i, ∑ i_1, (starRingEnd ℂ) (z i) * (f i_1 k * (starRingEnd ℂ) (u i i_1 k))).re = (∑ i, ∑ i_1, f i k * ((starRingEnd ℂ) (z i_1) * (starRingEnd ℂ) (u i_1 i k))).re
        rw [Finset.sum_comm]; /-> ⊢ (∑ y, ∑ x, (starRingEnd ℂ) (z x) * (f y k * (starRingEnd ℂ) (u x y k))).re = … -/ simp only [mul_left_comm]
      rw [e, Finset.mul_sum, ← Finset.sum_sub_distrib]
      --> ⊢ ∑ x, (2 * inner ℝ (f x k) (∑ b, z b * u b x k) - ‖∑ a, z a * u a x k‖ ^ 2) ≤ ∑ i, ‖f i k‖ ^ 2
      exact Finset.sum_le_sum fun s _ => by nlinarith [norm_sub_sq_real (f s k) (∑ b, z b * u b s k)]
  --> this : 2 * ∑ i, ((starRingEnd ℂ) (z i) * ∑ s, ∫ (k : Space), f s k * (starRingEnd ℂ) (u i s k)).re - ∑ a, ‖z a‖ ^ 2 ≤ ∫ (x : Space), ∑ i, ‖f i x‖ ^ 2
  change 2 * ∑ b, (conj (z b) * z b).re - _ ≤ _ at this
  --> this : 2 * ∑ b, ((starRingEnd ℂ) (z b) * z b).re - ∑ a, ‖z a‖ ^ 2 ≤ ∫ (x : Space), ∑ i, ‖f i x‖ ^ 2
  simp only [mul_comm (conj _), ← sq_re] at this
  --> this : 2 * ∑ x, ‖z x‖ ^ 2 - ∑ x, ‖z x‖ ^ 2 ≤ ∫ (x : Space), ∑ i, ‖f i x‖ ^ 2
  change ∑ b, ‖z b‖ ^ 2 ≤ _
  --> ⊢ ∑ b, ‖z b‖ ^ 2 ≤ ∫ (k : Space), ∑ s, ‖f s k‖ ^ 2
  linarith

lemma meas : Measurable fun z : Space × Space => gam u z.1 z.2 := by
  have := fun a s => (h.good a s).sm.measurable
  --> this : ∀ (a : Fin N) (s : Fin 2), Measurable (u a s)
  refine (PiLp.continuous_toLp _ _).measurable.comp (measurable_pi_lambda _ fun σ => Finset.measurable_sum _ fun a _ => ?_)
  --> σ : Fin 2 × Fin 2;  a : Fin N;  x✝ : a ∈ Finset.univ
  --> ⊢ Measurable fun c => u a σ.1 c.2 * (starRingEnd ℂ) (u a σ.2 (c.2 - c.1))
  exact ((this a _).comp measurable_snd).mul (Complex.continuous_conj.measurable.comp ((this a _).comp (by fun_prop)))

lemma dom : ∃ U : Space → ℝ, Good U ∧ (∀ k, 0 ≤ U k) ∧ ∀ q k, ‖gam u q k‖ ≤ U k * U (k - q) := by
  set U := fun k => ∑ s, ∑ a, ‖u a s k‖
  have U0 (k) : 0 ≤ U k := by positivity
  have U1 (s k) : ∑ a, ‖u a s k‖ ≤ U k := Finset.single_le_sum (f := fun s => ∑ a, ‖u a s k‖) (fun _ _ => by positivity) (Finset.mem_univ s)
  have U2 (a s k) : ‖u a s k‖ ≤ U k :=
    (Finset.single_le_sum (f := fun a => ‖u a s k‖) (fun _ _ => by positivity) (Finset.mem_univ a)).trans (U1 s k)
  refine ⟨fun k => 2 * U k, (Good.sum _ fun s => .sum _ fun a => (h.good a s).norm).const_mul 2, fun k => by positivity, fun q k => ?_⟩
  --> q k : Space  ⊢ ‖gam u q k‖ ≤ (fun k => 2 * U k) k * (fun k => 2 * U k) (k - q)
  refine le_of_sq_le_sq ?_ (by positivity) |>.trans' (le_abs_self _)
  --> ⊢ |‖gam u q k‖| ^ 2 ≤ ((fun k => 2 * U k) k * (fun k => 2 * U k) (k - q)) ^ 2
  rw [abs_norm, PiLp.norm_sq_eq_of_L2]
  --> ⊢ ∑ i, ‖(gam u q k).ofLp i‖ ^ 2 ≤ ((fun k => 2 * U k) k * (fun k => 2 * U k) (k - q)) ^ 2
  calc ∑ σ, ‖gam u q k σ‖ ^ 2 ≤ ∑ σ : Fin 2 × Fin 2, (U k * U (k - q)) ^ 2 := by
        gcongr with σ
        --> σ : Fin 2 × Fin 2;  a✝ : σ ∈ Finset.univ  ⊢ ‖(gam u q k).ofLp σ‖ ≤ U k * U (k - q)
        simp only [gam]
        --> ⊢ ‖∑ a, u a σ.1 k * (starRingEnd ℂ) (u a σ.2 (k - q))‖ ≤ U k * U (k - q)
        refine (norm_sum_le _ _).trans (le_trans ?_ (mul_le_mul_of_nonneg_right (U1 σ.1 k) (U0 _)))
        --> ⊢ ∑ i, ‖u i σ.1 k * (starRingEnd ℂ) (u i σ.2 (k - q))‖ ≤ (∑ a, ‖u a σ.1 k‖) * U (k - q)
        rw [Finset.sum_mul]; gcongr; rw [norm_mul, Complex.norm_conj]; gcongr; /-> i : Fin N;  a✝ : i ∈ Finset.univ  ⊢ ‖u i σ.2 (k - q)‖ ≤ U (k - q) -/ apply U2
    _ ≤ _ := by simp; /-> ⊢ 4 * (U k * U (k - q)) ^ 2 ≤ (2 * U k * (2 * U (k - q))) ^ 2 -/ nlinarith [sq_nonneg (U k * U (k - q))]

lemma goodGam (q : Space) : Good (gam u q) := by
  obtain ⟨U, hU, U0, hl⟩ := h.dom
  --> U : Space → ℝ;  hU : Good U;  U0 : ∀ (k : Space), 0 ≤ U k
  --> hl : ∀ (q k : Space), ‖gam u q k‖ ≤ U k * U (k - q)
  exact (hU.mul (hU.shift q)).mono (h.meas.comp measurable_prodMk_left).stronglyMeasurable 1 fun k => by
    --> k : Space  ⊢ ‖gam u q k‖ ≤ 1 * ‖U k * U (k - q)‖
    rw [one_mul]; /-> ⊢ ‖gam u q k‖ ≤ ‖U k * U (k - q)‖ -/ exact (hl q k).trans (le_abs_self _)

lemma row (k : Space) : HasInt (fun q => ‖gam u q k‖ ^ 2) (density u k) := by
  have := HasInt.sum Finset.univ fun s _ => h.parseval fun a => conj (u a s k)
  --> this : HasInt (fun x => ∑ i, ∑ s, ‖∑ a, (starRingEnd ℂ) (u a i k) * u a s x‖ ^ 2) (∑ i, ∑ a, ‖(starRingEnd ℂ) (u a i k)‖ ^ 2)
  refine (HasInt.congr ⟨this.1.comp_sub_left k, (integral_sub_left_eq_self _ _ k).trans this.2⟩ fun q => ?_).cast ?_
  --> q : Space  ⊢ ∑ i, ∑ s, ‖∑ a, (starRingEnd ℂ) (u a i k) * u a s (k - q)‖ ^ 2 = ‖gam u q k‖ ^ 2
  · simp only [PiLp.norm_sq_eq_of_L2, gam, Fintype.sum_prod_type]
    --> ⊢ … = ∑ x, ∑ x_1, ‖∑ x_2, u x_2 x k * (starRingEnd ℂ) (u x_2 x_1 (k - q))‖ ^ 2
    refine Finset.sum_congr rfl fun a _ => Finset.sum_congr rfl fun b _ => ?_
    --> a : Fin 2;  x✝¹ : a ∈ Finset.univ;  b : Fin 2;  x✝ : b ∈ Finset.univ
    --> ⊢ ‖∑ a_1, (starRingEnd ℂ) (u a_1 a k) * u a_1 b (k - q)‖ ^ 2 = ‖∑ x, u x a k * (starRingEnd ℂ) (u x b (k - q))‖ ^ 2
    rw [← Complex.norm_conj]; /-> ⊢ ‖(starRingEnd ℂ) (∑ a_1, …)‖ ^ 2 = … -/ simp only [map_sum, map_mul, Complex.conj_conj]
  --> ⊢ ∑ i, ∑ a, ‖(starRingEnd ℂ) (u a i k)‖ ^ 2 = density u k
  · rw [density, Finset.sum_comm]; /-> ⊢ ∑ y, ∑ x, ‖(starRingEnd ℂ) (u y x k)‖ ^ 2 = ∑ a, ∑ s, ‖u a s k‖ ^ 2 -/ simp

lemma rows {w : Space → ℝ} (m : Measurable w) (i : Integrable fun k => w k * density u k) :
    HasInt (fun z : Space × Space => w z.1 * ‖gam u z.2 z.1‖ ^ 2) (∫ k, w k * density u k) := by
  have := h.meas
  --> this : Measurable fun z => gam u z.1 z.2
  have j : Integrable (fun z : Space × Space => w z.1 * ‖gam u z.2 z.1‖ ^ 2) (volume.prod volume) := by
    refine (integrable_prod_iff (Measurable.aestronglyMeasurable (by fun_prop))).2 ⟨.of_forall fun k => (h.row k).1.const_mul (w k), ?_⟩
    --> ⊢ Integrable (fun x => ∫ (y : Space), ‖w (x, y).1 * ‖gam u (x, y).2 (x, y).1‖ ^ 2‖) volume
    simpa only [norm_mul, norm_pow, norm_norm, integral_const_mul, (h.row _).2, norm_of_nonneg (density_nonneg _ _)] using i.norm
  exact ⟨j, (integral_prod _ j).trans (by simp only [integral_const_mul, (h.row _).2])⟩

lemma cols {w : Space → ℝ} (m : Measurable w) (i : Integrable fun k => w k * density u k) :
    HasInt (fun z : Space × Space => w (z.1 - z.2) * ‖gam u z.2 z.1‖ ^ 2) (∫ k, w k * density u k) := by
  refine ((h.rows m i).invol haar2 (fun z => (z.1 - z.2, -z.2)) ⟨fun x y => by simp; constructor <;> abel, fun r x => by simp [smul_sub]⟩
    (by simp)).congr fun z => ?_
  --> z : Space × Space
  --> ⊢ w (z.1 - z.2, -z.2).1 * ‖gam u (z.1 - z.2, -z.2).2 (z.1 - z.2, -z.2).1‖ ^ 2 = w (z.1 - z.2) * ‖gam u z.2 z.1‖ ^ 2
  simp only [PiLp.norm_sq_eq_of_L2, gam, Fintype.sum_prod_type, sub_neg_eq_add, sub_add_cancel]
  --> ⊢ w (z.1 - z.2) * ∑ x, ∑ x_1, ‖∑ x_2, u x_2 x (z.1 - z.2) * (starRingEnd ℂ) (u x_2 x_1 z.1)‖ ^ 2 = w (z.1 - z.2) * ∑ x, ∑ x_1, ‖∑ x_2, u x_2 x z.1 * (starRingEnd ℂ) (u x_2 x_1 (z.1 - z.2))‖ ^ 2
  rw [Finset.sum_comm]; congr 1
  --> ⊢ ∑ y, ∑ x, ‖∑ x_1, u x_1 x (z.1 - z.2) * (starRingEnd ℂ) (u x_1 y z.1)‖ ^ 2 = …
  refine Finset.sum_congr rfl fun a _ => Finset.sum_congr rfl fun b _ => ?_
  --> a : Fin 2;  x✝¹ : a ∈ Finset.univ;  b : Fin 2;  x✝ : b ∈ Finset.univ
  --> ⊢ ‖∑ x, u x b (z.1 - z.2) * (starRingEnd ℂ) (u x a z.1)‖ ^ 2 = ‖∑ x, u x a z.1 * (starRingEnd ℂ) (u x b (z.1 - z.2))‖ ^ 2
  rw [← Complex.norm_conj]; /-> ⊢ ‖(starRingEnd ℂ) (∑ x, …)‖ ^ 2 = … -/ simp only [map_sum, map_mul, Complex.conj_conj, mul_comm]

lemma mean (r : Rep u c) (k : Space) : HasInt (fun q => inner ℝ (gam u q k) (dia (c q))) (density u k) := by
  refine ((HasInt.sum Finset.univ fun a _ => HasInt.sum Finset.univ fun s _ =>
    hasInt_re ((r.good.mul ((h.good a s).flip k)).int.mul_const (conj (u a s k)))).congr fun q => ?_).cast ?_
  --> q : Space
  --> ⊢ ∑ i, ∑ i_1, (c q * u i i_1 (k - q) * (starRingEnd ℂ) (u i i_1 k)).re = inner ℝ (gam u q k) (dia (c q))
  · rw [real_inner_comm, PiLp.inner_apply, Fintype.sum_prod_type, Finset.sum_comm]
    --> ⊢ ∑ y, ∑ x, (c q * u x y (k - q) * (starRingEnd ℂ) (u x y k)).re = ∑ x, ∑ y, inner ℝ ((dia (c q)).ofLp (x, y)) ((gam u q k).ofLp (x, y))
    refine Finset.sum_congr rfl fun s _ => ?_
    --> s : Fin 2;  x✝ : s ∈ Finset.univ
    --> ⊢ ∑ x, (c q * u x s (k - q) * (starRingEnd ℂ) (u x s k)).re = ∑ y, inner ℝ ((dia (c q)).ofLp (s, y)) ((gam u q k).ofLp (s, y))
    simp only [dia, gam, inner_re, ← Complex.re_sum, ite_mul, zero_mul, Finset.sum_ite_eq, Finset.mem_univ, if_true]
    --> ⊢ (∑ i, c q * u i s (k - q) * (starRingEnd ℂ) (u i s k)).re = (c q * (starRingEnd ℂ) (∑ x, u x s k * (starRingEnd ℂ) (u x s (k - q)))).re
    simp only [map_sum, Finset.mul_sum, map_mul, Complex.conj_conj]
    --> ⊢ … = (∑ i, c q * ((starRingEnd ℂ) (u i s k) * u i s (k - q))).re
    congr 1; /-> ⊢ ∑ i, c q * u i s (k - q) * (starRingEnd ℂ) (u i s k) = ∑ i, c q * ((starRingEnd ℂ) (u i s k) * u i s (k - q)) -/ exact Finset.sum_congr rfl fun a _ => by ring
  --> ⊢ ∑ i, ∑ i_1, (∫ (x : Space), c x * u i i_1 (k - x) * (starRingEnd ℂ) (u i i_1 k)).re = density u k
  · simp only [integral_mul_const, r.rep, density, sq_re]

lemma pauli (r : Rep u c) (k : Space) : density u k ≤ 2 * ∫ q, ‖c q‖ ^ 2 := by
  have := ((h.mean r k).mul 2).le ((h.row k).add ((hasInt r.good.sq.int).mul 2)) fun q => by
    --> q : Space  ⊢ 2 * inner ℝ (gam u q k) (dia (c q)) ≤ ‖gam u q k‖ ^ 2 + 2 * ‖c q‖ ^ 2
    nlinarith [norm_sub_sq_real (gam u q k) (dia (c q)), norm_dia (c q)]
  --> this : 2 * density u k ≤ density u k + 2 * ∫ (x : Space), ‖c x‖ ^ 2
  linarith

lemma means (r : Rep u c) {β : Space → ℝ} (m : Measurable β) (b : ∃ C, ∀ k, |β k| ≤ C) :
    HasInt (fun q => ∫ k, β k * inner ℝ (gam u q k) (dia (c q))) (∫ k, β k * density u k) := by
  obtain ⟨U, hU, U0, hl⟩ := h.dom
  --> U : Space → ℝ;  hU : Good U;  U0 : ∀ (k : Space), 0 ≤ U k
  --> hl : ∀ (q k : Space), ‖gam u q k‖ ≤ U k * U (k - q)
  obtain ⟨C, hC⟩ := b
  --> C : ℝ;  hC : ∀ (k : Space), |β k| ≤ C
  obtain ⟨D, hD⟩ := hU.bdd
  --> D : ℝ;  hD : ∀ (x : Space), ‖U x‖ ≤ D
  have := h.meas; have := r.good.sm.measurable
  --> this✝ : Measurable fun z => gam u z.1 z.2;  this : Measurable c
  have j : Integrable fun z : Space × Space => β z.1 * inner ℝ (gam u z.2 z.1) (dia (c z.2)) := by
    refine Integrable.bdd_mul (c := C) ?_ (Measurable.aestronglyMeasurable (by fun_prop)) (.of_forall fun z => hC _)
    --> ⊢ Integrable (fun z => inner ℝ (gam u z.2 z.1) (dia (c z.2))) volume
    refine ((hU.int.mul_const D).mul_prod (r.good.int.norm.const_mul 2)).mono' (Measurable.aestronglyMeasurable (by fun_prop)) (.of_forall fun z => ?_)
    --> z : Space × Space  ⊢ ‖inner ℝ (gam u z.2 z.1) (dia (c z.2))‖ ≤ U z.1 * D * (2 * ‖c z.2‖)
    have h1 : ‖gam u z.2 z.1‖ ≤ U z.1 * D := (hl _ _).trans (mul_le_mul_of_nonneg_left ((le_abs_self _).trans (hD _)) (U0 _))
    exact (norm_inner_le_norm _ _).trans (mul_le_mul h1 (by nlinarith [norm_dia (c z.2), norm_nonneg (c z.2)]) (norm_nonneg _)
      ((norm_nonneg _).trans h1))
  refine (hasInt j).snd.cast ((hasInt j).fst.2.symm.trans ?_)
  --> ⊢ ∫ (x : Space), (fun x => ∫ (y : Space), β (x, y).1 * inner ℝ (gam u (x, y).2 (x, y).1) (dia (c (x, y).2))) x = ∫ (k : Space), β k * density u k
  simp only [integral_const_mul, (h.mean r _).2]

lemma goodMul {m : Space → Space → ℝ} (mm : Measurable fun z : Space × Space => m z.1 z.2) (b : ∀ k l, |m k l| ≤ 1) (p : Space) (a s) :
    Good fun k => m k (k - p) * u a s k := by
  have := (h.good a s).sm.measurable
  --> this : Measurable (u a s)
  exact (h.good a s).mono (Measurable.stronglyMeasurable (by fun_prop)) 1 fun k => by
    --> k : Space  ⊢ ‖↑(m k (k - p)) * u a s k‖ ≤ 1 * ‖u a s k‖
    rw [norm_mul, Complex.norm_real]; gcongr; /-> ⊢ ‖m k (k - p)‖ ≤ 1 -/ exact b _ _

lemma exchange {m : Space → Space → ℝ} (mm : Measurable fun z : Space × Space => m z.1 z.2) (b : ∀ k l, |m k l| ≤ 1) :
    Integrable (fun p => vv p * SS u m p) ∧
    HasInt (fun q => ∫ z : Space × Space, vv (z.1 - z.2) * (m z.1 z.2 * m (z.1 - q) (z.2 - q) * inner ℝ (gam u q z.1) (gam u q z.2)))
      (∫ p, vv p * SS u m p) := by
  obtain ⟨U, hU, U0, hl⟩ := h.dom
  --> U : Space → ℝ;  hU : Good U;  U0 : ∀ (k : Space), 0 ≤ U k
  --> hl : ∀ (q k : Space), ‖gam u q k‖ ≤ U k * U (k - q)
  obtain ⟨D, hD⟩ := hU.bdd
  --> D : ℝ;  hD : ∀ (x : Space), ‖U x‖ ≤ D
  have := h.meas
  --> this : Measurable fun z => gam u z.1 z.2
  have i0 := (hasInt (hU.int.mul_prod (ker_vv.int2' hU hU))).invol haar3 (fun w => (w.2.1 - w.1, w.2))
    ⟨fun x y => by simp; abel, fun r x => by simp [smul_sub]⟩ (by simp)
  --> i0 : HasInt (fun x => U (x.2.1 - x.1, x.2).1 * (vv ((x.2.1 - x.1, x.2).2.1 - (x.2.1 - x.1, x.2).2.2) * (U (x.2.1 - x.1, x.2).2.1 * U (x.2.1 - x.1, x.2).2.2))) (∫ (x : Space × Space × Space), U x.1 * (vv (x.2.1 - x.2.2) * (U x.2.1 * U x.2.2)))
  have i : Integrable fun w : Space × Space × Space =>
      vv (w.2.1 - w.2.2) * (m w.2.1 w.2.2 * m (w.2.1 - w.1) (w.2.2 - w.1) * inner ℝ (gam u w.1 w.2.1) (gam u w.1 w.2.2)) := by
    refine (i0.1.mul_const D).mono' (Measurable.aestronglyMeasurable (by fun_prop)) (.of_forall fun ⟨q, k, l⟩ => ?_)
    --> x✝ : Space × Space × Space;  q k l : Space  ⊢ (long)
    simp only [norm_mul, norm_of_nonneg (vv_nonneg _)]
    --> ⊢ vv (k - l) * (‖m k l‖ * ‖m (k - q) (l - q)‖ * ‖inner ℝ (gam u q k) (gam u q l)‖) ≤ U (k - q) * (vv (k - l) * (U k * U l)) * D
    have := vv_nonneg (k - l); have := U0 k; have := U0 l; have := U0 (k - q)
    --> this✝² : 0 ≤ vv (k - l);  this✝¹ : 0 ≤ U k;  this✝ : 0 ≤ U l;  this : 0 ≤ U (k - q)
    calc _ ≤ vv (k - l) * (1 * 1 * (U k * U (k - q) * (U l * D))) := by
          gcongr
          --> ⊢ ‖m k l‖ ≤ 1
          · exact b _ _
          --> ⊢ ‖m (k - q) (l - q)‖ ≤ 1
          · exact b _ _
          --> ⊢ ‖inner ℝ (gam u q k) (gam u q l)‖ ≤ U k * U (k - q) * (U l * D)
          refine (norm_inner_le_norm _ _).trans (mul_le_mul (hl _ _) ((hl _ _).trans ?_) (norm_nonneg _) (by positivity))
          --> ⊢ U l * U (l - q) ≤ U l * D
          gcongr; /-> ⊢ U (l - q) ≤ D -/ exact (le_abs_self _).trans (hD _)
      _ = _ := by ring
  have j := ((hasInt i).invol haar3 (fun w => (w.2.1 - w.2.2, w.2.1, w.2.1 - w.1))
    ⟨fun x y => by simp; constructor <;> abel, fun r x => by simp [smul_sub]⟩ (by simp)).fst
  suffices k : HasInt (fun p => vv p * SS u m p) _ from ⟨k.1, (hasInt i).fst.cast k.2.symm⟩
  --> ⊢ HasInt (fun p => vv p * SS u m p) (∫ (x : Space × Space × Space), vv (x.2.1 - x.2.2) * (m x.2.1 x.2.2 * m (x.2.1 - x.1) (x.2.2 - x.1) * inner ℝ (gam u x.1 x.2.1) (gam u x.1 x.2.2)))
  refine j.congr fun p => ?_
  --> p : Space  ⊢ (long)
  simp only [sub_sub_cancel, integral_const_mul]
  --> ⊢ vv p * ∫ (a : Space × Space), m a.1 (a.1 - p) * m a.2 (a.1 - p - (a.1 - a.2)) * inner ℝ (gam u (a.1 - a.2) a.1) (gam u (a.1 - a.2) (a.1 - p)) = vv p * SS u m p
  congr 1
  --> ⊢ … = SS u m p
  have g (a b' s) := (h.goodMul mm b p a s).mul ((h.good b' s).shift p).conj
  --> g : ∀ (a b' : Fin N) (s : Fin 2), Good fun x => ↑(m x (x - p)) * u a s x * (starRingEnd ℂ) (u b' s (x - p))
  have G (a b) := Good.sum Finset.univ (g a b)
  --> G : ∀ (a b : Fin N), Good fun x => ∑ i, ↑(m x (x - p)) * u a i x * (starRingEnd ℂ) (u b i (x - p))
  refine (((HasInt.sum Finset.univ fun a _ => HasInt.sum Finset.univ fun b _ =>
    hasInt_re ((G a b).int.mul_prod (G a b).conj.int)).congr fun z => ?_).cast ?_).2
  --> z : Space × Space
  --> ⊢ ∑ i, ∑ i_1, ((∑ i_2, ↑(m z.1 (z.1 - p)) * u i i_2 z.1 * (starRingEnd ℂ) (u i_1 i_2 (z.1 - p))) * (starRingEnd ℂ) (∑ i_2, ↑(m z.2 (z.2 - p)) * u i i_2 z.2 * (starRingEnd ℂ) (u i_1 i_2 (z.2 - p)))).re = m z.1 (z.1 - p) * m z.2 (z.1 - p - (z.1 - z.2)) * inner ℝ (gam u (z.1 - z.2) z.1) (gam u (z.1 - z.2) (z.1 - p))
  · rw [PiLp.inner_apply, Fintype.sum_prod_type]
    --> ⊢ … = … * ∑ x, ∑ y, inner ℝ ((gam u (z.1 - z.2) z.1).ofLp (x, y)) ((gam u (z.1 - z.2) (z.1 - p)).ofLp (x, y))
    simp only [gam, sub_sub_cancel, show z.1 - p - (z.1 - z.2) = z.2 - p by abel]
    --> ⊢ … = m z.1 (z.1 - p) * m z.2 (z.2 - p) * ∑ x, ∑ x_1, inner ℝ (∑ x_2, u x_2 x z.1 * (starRingEnd ℂ) (u x_2 x_1 z.2)) (∑ x_2, u x_2 x (z.1 - p) * (starRingEnd ℂ) (u x_2 x_1 (z.2 - p)))
    rw [crossing (fun a s => u a s z.1) (fun a s => u a s z.2) (fun a s => u a s (z.1 - p)) fun a s => u a s (z.2 - p), Finset.mul_sum]
    --> ⊢ … = ∑ i, m z.1 (z.1 - p) * m z.2 (z.2 - p) * ∑ b, inner ℝ (∑ s, u i s z.1 * (starRingEnd ℂ) (u b s (z.1 - p))) (∑ s, u i s z.2 * (starRingEnd ℂ) (u b s (z.2 - p)))
    refine Finset.sum_congr rfl fun a _ => ?_
    --> a : Fin N;  x✝ : a ∈ Finset.univ
    --> ⊢ ∑ i, ((∑ i_1, ↑(m z.1 (z.1 - p)) * u a i_1 z.1 * (starRingEnd ℂ) (u i i_1 (z.1 - p))) * (starRingEnd ℂ) (∑ i_1, ↑(m z.2 (z.2 - p)) * u a i_1 z.2 * (starRingEnd ℂ) (u i i_1 (z.2 - p)))).re = m z.1 (z.1 - p) * m z.2 (z.2 - p) * ∑ b, inner ℝ (∑ s, u a s z.1 * (starRingEnd ℂ) (u b s (z.1 - p))) (∑ s, u a s z.2 * (starRingEnd ℂ) (u b s (z.2 - p)))
    rw [Finset.mul_sum]
    --> ⊢ … = ∑ i, m z.1 (z.1 - p) * m z.2 (z.2 - p) * inner ℝ (∑ s, u a s z.1 * (starRingEnd ℂ) (u i s (z.1 - p))) (∑ s, u a s z.2 * (starRingEnd ℂ) (u i s (z.2 - p)))
    refine Finset.sum_congr rfl fun b _ => ?_
    --> b : Fin N;  x✝ : b ∈ Finset.univ
    --> ⊢ ((∑ i, ↑(m z.1 (z.1 - p)) * u a i z.1 * (starRingEnd ℂ) (u b i (z.1 - p))) * (starRingEnd ℂ) (∑ i, ↑(m z.2 (z.2 - p)) * u a i z.2 * (starRingEnd ℂ) (u b i (z.2 - p)))).re = m z.1 (z.1 - p) * m z.2 (z.2 - p) * inner ℝ (∑ s, u a s z.1 * (starRingEnd ℂ) (u b s (z.1 - p))) (∑ s, u a s z.2 * (starRingEnd ℂ) (u b s (z.2 - p)))
    rw [inner_re, ← Complex.re_ofReal_mul]; congr 1
    --> ⊢ … * … = ↑(m z.1 (z.1 - p) * m z.2 (z.2 - p)) * (… * (starRingEnd ℂ) …)
    simp only [Fin.sum_univ_two, map_add, map_mul, Complex.conj_ofReal]; push_cast; ring
  --> ⊢ ∑ i, ∑ i_1, (∫ (x : Space × Space), (∑ i_2, ↑(m x.1 (x.1 - p)) * u i i_2 x.1 * (starRingEnd ℂ) (u i_1 i_2 (x.1 - p))) * (starRingEnd ℂ) (∑ i_2, ↑(m x.2 (x.2 - p)) * u i i_2 x.2 * (starRingEnd ℂ) (u i_1 i_2 (x.2 - p)))).re = SS u m p
  · refine Finset.sum_congr rfl fun a _ => Finset.sum_congr rfl fun b _ => ?_
    --> a : Fin N;  x✝¹ : a ∈ Finset.univ;  b : Fin N;  x✝ : b ∈ Finset.univ
    --> ⊢ (∫ (x : Space × Space), (∑ i, ↑(m x.1 (x.1 - p)) * u a i x.1 * (starRingEnd ℂ) (u b i (x.1 - p))) * (starRingEnd ℂ) (∑ i, ↑(m x.2 (x.2 - p)) * u a i x.2 * (starRingEnd ℂ) (u b i (x.2 - p)))).re = ‖∑ s, ∫ (k : Space), ↑(m k (k - p)) * u a s k * (starRingEnd ℂ) (u b s (k - p))‖ ^ 2
    rw [sq_re, ← integral_finsetSum _ fun s _ => (g a b s).int, ← integral_conj, ← integral_prod_mul]; /-> ⊢ … = (∫ (z : Space × Space), (∑ i, ↑(m z.1 (z.1 - p)) * u a i z.1 * (starRingEnd ℂ) (u b i (z.1 - p))) * (starRingEnd ℂ) (∑ i, ↑(m z.2 (z.2 - p)) * u a i z.2 * (starRingEnd ℂ) (u b i (z.2 - p))) ∂volume.prod volume).re -/ rfl

lemma SS_le {m : Space → Space → ℝ} (mm : Measurable fun z : Space × Space => m z.1 z.2) (b : ∀ k l, |m k l| ≤ 1) (p : Space) :
    SS u m p ≤ ∫ k, m k (k - p) ^ 2 * density u k := by
  refine (Finset.sum_le_sum fun a _ => (h.shift p).bessel (h.goodMul mm b p a)).trans_eq ?_
  --> ⊢ ∑ i, ∫ (k : Space), ∑ s, ‖↑(m k (k - p)) * u i s k‖ ^ 2 = ∫ (k : Space), m k (k - p) ^ 2 * density u k
  rw [← integral_finsetSum _ fun a _ => (Good.sum _ fun s => (h.goodMul mm b p a s).sq).int]
  --> ⊢ ∫ (a : Space), ∑ i, ∑ i_1, ‖↑(m a (a - p)) * u i i_1 a‖ ^ 2 = ∫ (k : Space), m k (k - p) ^ 2 * density u k
  simp only [density, Finset.mul_sum, norm_mul, mul_pow, Complex.norm_real, norm_eq_abs, sq_abs]

end Fam
end HF
end

/-! ## From a certificate to a bound on the exchange energy -/
noncomputable section
namespace HF
open MeasureTheory Real Set Filter Topology

/-- The potential of `f` under the interaction weighted by `M`. -/
def pot (M : Space → Space → ℝ) (f : Space → ℝ) (k : Space) : ℝ := ∫ l, vv (k - l) * (M k l * f l)

structure Mask (M : Space → Space → ℝ) : Prop where
  m : Measurable fun z : Space × Space => M z.1 z.2
  b : ∀ k l, |M k l| ≤ 1

lemma mask_one : Mask fun _ _ => 1 := ⟨measurable_const, by simp⟩

lemma Good.inner {g : Space → Mat} (h : Good g) (z : Mat) : Good fun k => inner ℝ (g k) z :=
  h.mono (h.sm.inner stronglyMeasurable_const) ‖z‖ fun k => by rw [mul_comm]; /-> ⊢ ‖Inner.inner ℝ (g k) z‖ ≤ ‖g k‖ * ‖z‖ -/ exact norm_inner_le_norm _ _

namespace Mask
variable {M : Space → Space → ℝ} (h : Mask M) {n f : Space → ℝ}
include h

lemma int1 (hn : Good n) (k : Space) : Integrable fun l => vv (k - l) * (M k l * n l) := by
  have := h.m; have := hn.sm.measurable
  --> this✝ : Measurable fun z => M z.1 z.2;  this : Measurable n
  exact ker_vv.int1 (hn.mono (Measurable.stronglyMeasurable (by fun_prop)) 1 fun l => by rw [norm_mul]; gcongr; exact h.b _ _) k

lemma potMeas (hn : Good n) : Measurable (pot M n) := by
  have := h.m; have := hn.sm.measurable
  --> this✝ : Measurable fun z => M z.1 z.2;  this : Measurable n
  exact (StronglyMeasurable.integral_prod_right' (f := fun z : Space × Space => vv (z.1 - z.2) * (M z.1 z.2 * n z.2))
    (Measurable.stronglyMeasurable (by fun_prop))).measurable

lemma bil (hn : Good n) (hf : Good f) : Integrable (fun k => pot M n k * f k) ∧
    HasInt (fun z : Space × Space => vv (z.1 - z.2) * (M z.1 z.2 * n z.2) * f z.1) (∫ k, pot M n k * f k) := by
  have := h.m; have := hn.sm.measurable; have := hf.sm.measurable
  --> this✝¹ : Measurable fun z => M z.1 z.2;  this✝ : Measurable n;  this : Measurable f
  have i := ker_vv.int2 hf.norm hn.norm (F := fun z => M z.1 z.2 * n z.2 * f z.1) (by fun_prop) fun z => by
    --> z : Space × Space  ⊢ |M z.1 z.2 * n z.2 * f z.1| ≤ ‖f z.1‖ * ‖n z.2‖
    rw [abs_mul, abs_mul, mul_comm]
    --> ⊢ |f z.1| * (|M z.1 z.2| * |n z.2|) ≤ ‖f z.1‖ * ‖n z.2‖
    exact mul_le_mul_of_nonneg_left (mul_le_of_le_one_left (abs_nonneg _) (h.b _ _)) (abs_nonneg _)
  --> i : Integrable (fun z => vv (z.1 - z.2) * (M z.1 z.2 * n z.2 * f z.1)) volume
  simp only [← mul_assoc (vv _) (_ * _)] at i
  --> i : Integrable (fun z => vv (z.1 - z.2) * (M z.1 z.2 * n z.2) * f z.1) volume
  have j := (hasInt i).fst
  --> j : HasInt (fun x => ∫ (y : Space), vv ((x, y).1 - (x, y).2) * (M (x, y).1 (x, y).2 * n (x, y).2) * f (x, y).1) (∫ (x : Space × Space), vv (x.1 - x.2) * (M x.1 x.2 * n x.2) * f x.1)
  simp only [integral_mul_const] at j
  --> j : HasInt (fun x => (∫ (a : Space), vv (x - a) * (M x a * n a)) * f x) …
  exact ⟨j.1, i, j.2.symm⟩

lemma form {g : Space → Mat} (hg : Good g) :
    Integrable fun z : Space × Space => vv (z.1 - z.2) * (M z.1 z.2 * inner ℝ (g z.1) (g z.2)) :=
  ker_vv.intInner hg hg h.m fun _ => h.b _ _

lemma expand (s : ∀ k l, M k l = M l k) (hn : Good n) {g : Space → Mat} (hg : Good g) (y : Mat) :
    HasInt (fun z : Space × Space => vv (z.1 - z.2) * (M z.1 z.2 * inner ℝ (g z.1 - n z.1 • y) (g z.2 - n z.2 • y)))
      ((∫ z : Space × Space, vv (z.1 - z.2) * (M z.1 z.2 * inner ℝ (g z.1) (g z.2))) -
        2 * (∫ k, pot M n k * inner ℝ (g k) y) + ‖y‖ ^ 2 * ∫ k, pot M n k * n k) := by
  have a := (h.bil hn (hg.inner y)).2
  --> a : HasInt (fun z => vv (z.1 - z.2) * (M z.1 z.2 * n z.2) * inner ℝ (g z.1) y) (∫ (k : Space), pot M n k * inner ℝ (g k) y)
  refine (((((hasInt (h.form hg)).sub a).sub a.swap).add ((h.bil hn hn).2.mul (‖y‖ ^ 2))).congr fun z => ?_).cast (by ring)
  --> z : Space × Space
  --> ⊢ … - vv (z.1 - z.2) * (M z.1 z.2 * n z.2) * inner ℝ (g z.1) y - vv ((z.2, z.1).1 - (z.2, z.1).2) * (M (z.2, z.1).1 (z.2, z.1).2 * n (z.2, z.1).2) * inner ℝ (g (z.2, z.1).1) y + ‖y‖ ^ 2 * (vv (z.1 - z.2) * (M z.1 z.2 * n z.2) * n z.1) = vv (z.1 - z.2) * (M z.1 z.2 * inner ℝ (g z.1 - n z.1 • y) (g z.2 - n z.2 • y))
  simp only [inner_sub_left, inner_sub_right, real_inner_smul_left, real_inner_smul_right, s z.2 z.1, vv_comm z.2 z.1,
    real_inner_comm (g z.2) y, ← real_inner_self_eq_norm_sq]
  --> ⊢ … - vv (z.1 - z.2) * (M z.1 z.2 * n z.1) * inner ℝ (g z.2) y + inner ℝ y y * … = vv (z.1 - z.2) * (M z.1 z.2 * (inner ℝ (g z.1) (g z.2) - n z.1 * inner ℝ (g z.2) y - (n z.2 * inner ℝ (g z.1) y - n z.2 * (n z.1 * inner ℝ y y))))
  ring
end Mask

lemma pot_decay {R : ℝ} (hR : 0 < R) : ∃ C, ∀ k, ∫ l, vv (k - l) * bl R l ≤ C / (1 + ‖k‖ ^ 2) := by
  obtain ⟨C, hC⟩ := ker_vv.bdd (good_bl R)
  --> C : ℝ;  hC : ∀ (k : Space), |∫ (l : Space), vv (k - l) * bl R l| ≤ C
  have C0 : 0 ≤ C := (abs_nonneg _).trans (hC 0)
  refine ⟨max (C * (1 + (2 * R + 1) ^ 2)) (4 * π / 3 * R ^ 3), fun k => ?_⟩
  --> k : Space
  --> ⊢ ∫ (l : Space), vv (k - l) * bl R l ≤ max (C * (1 + (2 * R + 1) ^ 2)) (4 * π / 3 * R ^ 3) / (1 + ‖k‖ ^ 2)
  rcases le_total ‖k‖ (2 * R + 1) with h | h
  --> h : ‖k‖ ≤ 2 * R + 1
  · refine ((le_abs_self _).trans (hC k)).trans ((le_div_iff₀ (by positivity)).2 (le_max_of_le_left (by gcongr)))
  --> h : 2 * R + 1 ≤ ‖k‖
  refine ((hasInt (ker_vv.int1 (good_bl R) k)).le ((bl_int hR.le).mul (1 / (1 + ‖k‖ ^ 2))) fun l => ?_).trans ?_
  --> l : Space  ⊢ vv (k - l) * bl R l ≤ 1 / (1 + ‖k‖ ^ 2) * bl R l
  · unfold bl; split_ifs with hl
    --> hl : ‖l‖ < R  ⊢ vv (k - l) * 1 ≤ 1 / (1 + ‖k‖ ^ 2) * 1
    · have h1 : ‖k‖ + 1 ≤ 2 * ‖k - l‖ := by linarith [norm_sub_norm_le k l]
      have h2 : 4 ≤ 2 * π ^ 2 := by nlinarith [pi_gt_three]
      rw [vv]; gcongr 2
      --> ⊢ 1 + ‖k‖ ^ 2 ≤ 2 * π ^ 2 * ‖k - l‖ ^ 2
      nlinarith [norm_nonneg k, mul_le_mul_of_nonneg_right h2 (sq_nonneg ‖k - l‖)]
    --> hl : ¬‖l‖ < R  ⊢ vv (k - l) * 0 ≤ 1 / (1 + ‖k‖ ^ 2) * 0
    · simp
  --> ⊢ 1 / (1 + ‖k‖ ^ 2) * (4 * π / 3 * R ^ 3) ≤ max (C * (1 + (2 * R + 1) ^ 2)) (4 * π / 3 * R ^ 3) / (1 + ‖k‖ ^ 2)
  · rw [one_div_mul_eq_div]; gcongr; /-> ⊢ 4 * π / 3 * R ^ 3 ≤ max (C * (1 + (2 * R + 1) ^ 2)) (4 * π / 3 * R ^ 3) -/ exact le_max_right _ _

/-- Two amplitudes, each of which gives a Pauli inequality for every momentum transfer. -/
abbrev Amp := Fin 2 → Space → Space → ℝ

def AA (a : Amp) (q k l : Space) : ℝ := a 0 k l * a 0 (k - q) (l - q) + a 1 k l * a 1 (k - q) (l - q)

/-- The part of the exchange interaction at wave vector `q` that the Pauli inequalities leave. -/
def Mq (a : Amp) (q k l : Space) : ℝ := 1 - AA a q k l - AA a q l k

lemma Mq_symm (a : Amp) (q k l : Space) : Mq a q k l = Mq a q l k := by unfold Mq; /-> ⊢ 1 - AA a q k l - AA a q l k = 1 - AA a q l k - AA a q k l -/ ring

/-- The operator inequality: the interaction weighted by `M` is at most multiplication by `W`. -/
def OpLe (M : Space → Space → ℝ) (W : Space → ℝ) : Prop :=
  ∀ ψ : Space → ℝ, Measurable ψ → (∀ k, 0 ≤ ψ k) →
    ∫⁻ z : Space × Space, .ofReal (vv (z.1 - z.2) * (M z.1 z.2 * (ψ z.1 * ψ z.2))) ≤ ∫⁻ k, .ofReal (W k * ψ k ^ 2)

structure Cert (a : Amp) (w n : Space → ℝ) (R : ℝ) : Prop where
  ma : ∀ e, Mask (a e)
  mw : Measurable w
  mn : Measurable n
  R0 : 0 < R
  M01 : ∀ q k l, 0 ≤ Mq a q k l ∧ Mq a q k l ≤ 1
  aR : ∀ e k l, a e k l * bl R l = a e k l
  nb : ∃ C, 0 ≤ C ∧ ∀ k, |n k| ≤ C * bl R k
  w0 : ∀ k, 0 ≤ w k
  wb : ∃ C, 0 ≤ C ∧ ∀ k, w k ≤ C * (1 + ‖k‖ ^ 2)
  cont : ∀ᵐ k, ContinuousAt (fun q => w (k - q)) 0 ∧ ∀ᵐ l, ContinuousAt (fun q => Mq a q k l) 0
  op : ∀ q, OpLe (Mq a q) fun k => w k + w (k - q)

def beta (a : Amp) (w n : Space → ℝ) (q k : Space) : ℝ := (w k + w (k - q)) * n k - pot (Mq a q) n k

/-- The one-body potential that bounds the exchange energy. -/
def field (a : Amp) (w n : Space → ℝ) (R : ℝ) (k : Space) : ℝ :=
  pot (AA a 0) (bl R) k + w k - beta a w n 0 k

lemma int_decay (C : ℝ) : Integrable fun k : Space => (C / (1 + ‖k‖ ^ 2)) ^ 2 := by
  refine ((integrable_rpow_neg_one_add_norm_sq (E := Space) (μ := volume) (r := 4) (by simp; norm_num)).const_mul (C ^ 2)).congr (.of_forall fun k => ?_)
  --> k : Space  ⊢ (fun x => C ^ 2 * (1 + ‖x‖ ^ 2) ^ (-4 / 2)) k = (fun k => (C / (1 + ‖k‖ ^ 2)) ^ 2) k
  norm_num [div_pow]; /-> ⊢ C ^ 2 * ((1 + ‖k‖ ^ 2) ^ 2)⁻¹ = C ^ 2 / (1 + ‖k‖ ^ 2) ^ 2 -/ rfl

namespace Cert
variable {a : Amp} {w n : Space → ℝ} {R : ℝ} (h : Cert a w n R)
include h

lemma goodn : Good n := by
  obtain ⟨C, _, hC⟩ := h.nb
  --> C : ℝ;  left✝ : 0 ≤ C;  hC : ∀ (k : Space), |n k| ≤ C * bl R k
  exact (good_bl R).mono h.mn.stronglyMeasurable C fun k => by rw [norm_of_nonneg (bl_nonneg _ _)]; /-> k : Space  ⊢ ‖n k‖ ≤ C * bl R k -/ exact hC k

lemma mask (q : Space) : Mask (Mq a q) := by
  have := (h.ma 0).m; have := (h.ma 1).m
  --> this✝ : Measurable fun z => a 0 z.1 z.2;  this : Measurable fun z => a 1 z.1 z.2
  exact ⟨by unfold Mq AA; generalize a 0 = x, a 1 = y at *; fun_prop, fun k l => by rw [abs_of_nonneg (h.M01 q k l).1]; /-> k l : Space  ⊢ Mq a q k l ≤ 1 -/ exact (h.M01 q k l).2⟩

lemma maskSq : Mask (AA a 0) := by
  have p (k l) : 0 ≤ AA a 0 k l := by simp only [AA, sub_zero, ← sq]; /-> ⊢ 0 ≤ a 0 k l ^ 2 + a 1 k l ^ 2 -/ positivity
  refine ⟨by simp only [AA, sub_zero]; exact ((h.ma 0).m.mul (h.ma 0).m).add ((h.ma 1).m.mul (h.ma 1).m), fun k l => ?_⟩
  --> k l : Space  ⊢ |AA a 0 k l| ≤ 1
  have := (h.M01 0 k l).1
  --> this : 0 ≤ Mq a 0 k l
  rw [Mq] at this; rw [abs_of_nonneg (p k l)]; /-> this : 0 ≤ 1 - AA a 0 k l - AA a 0 l k  ⊢ AA a 0 k l ≤ 1 -/ linarith [p l k]

lemma betaMeas (q : Space) : Measurable (beta a w n q) := by
  have := h.mw; have := h.mn; have := (h.mask q).potMeas h.goodn
  --> this✝¹ : Measurable w;  this✝ : Measurable n;  this : Measurable (pot (Mq a q) n)
  unfold beta; /-> ⊢ Measurable fun k => (w k + w (k - q)) * n k - pot (Mq a q) n k -/ fun_prop

lemma potDom : ∃ C, 0 ≤ C ∧ ∀ q k l, ‖vv (k - l) * (Mq a q k l * n l)‖ ≤ C * (vv (k - l) * bl R l) := by
  obtain ⟨C, C0, hC⟩ := h.nb
  --> C : ℝ;  C0 : 0 ≤ C;  hC : ∀ (k : Space), |n k| ≤ C * bl R k
  refine ⟨C, C0, fun q k l => ?_⟩
  --> q k l : Space
  rw [norm_mul, norm_mul, norm_of_nonneg (vv_nonneg _), mul_left_comm C]
  --> ⊢ vv (k - l) * (‖Mq a q k l‖ * ‖n l‖) ≤ vv (k - l) * (C * bl R l)
  exact mul_le_mul_of_nonneg_left ((mul_le_of_le_one_left (norm_nonneg _) ((h.mask q).b k l)).trans (hC l)) (vv_nonneg _)

lemma betaLe : ∃ C, 0 ≤ C ∧ ∀ q, ‖q‖ < 1 → ∀ k, |beta a w n q k| ≤ C / (1 + ‖k‖ ^ 2) := by
  obtain ⟨C, C0, hC⟩ := h.nb
  --> C : ℝ;  C0 : 0 ≤ C;  hC : ∀ (k : Space), |n k| ≤ C * bl R k
  obtain ⟨D, D0, hD⟩ := h.wb
  --> D : ℝ;  D0 : 0 ≤ D;  hD : ∀ (k : Space), w k ≤ D * (1 + ‖k‖ ^ 2)
  obtain ⟨E, hE⟩ := pot_decay h.R0
  --> E : ℝ;  hE : ∀ (k : Space), ∫ (l : Space), vv (k - l) * bl R l ≤ E / (1 + ‖k‖ ^ 2)
  obtain ⟨F, F0, hF⟩ := h.potDom
  --> F : ℝ;  F0 : 0 ≤ F
  --> hF : ∀ (q k l : Space), ‖vv (k - l) * (Mq a q k l * n l)‖ ≤ F * (vv (k - l) * bl R l)
  have := h.R0
  --> this : 0 < R
  refine ⟨(D * (1 + R ^ 2) + D * (1 + (R + 1) ^ 2)) * C * (1 + R ^ 2) + F * |E|, by positivity, fun q hq k => ?_⟩
  --> q : Space;  hq : ‖q‖ < 1;  k : Space
  --> ⊢ |beta a w n q k| ≤ ((D * (1 + R ^ 2) + D * (1 + (R + 1) ^ 2)) * C * (1 + R ^ 2) + F * |E|) / (1 + ‖k‖ ^ 2)
  rw [add_div]
  --> ⊢ |beta a w n q k| ≤ … / (1 + ‖k‖ ^ 2) + F * |E| / (1 + ‖k‖ ^ 2)
  refine (abs_sub _ _).trans (add_le_add ?_ ?_)
  --> ⊢ |(w k + w (k - q)) * n k| ≤ (D * (1 + R ^ 2) + D * (1 + (R + 1) ^ 2)) * C * (1 + R ^ 2) / (1 + ‖k‖ ^ 2)
  · have hk := hC k
    --> hk : |n k| ≤ C * bl R k
    unfold bl at hk; split_ifs at hk with hl
    --> hl : ‖k‖ < R;  hk : |n k| ≤ C * 1
    · rw [le_div_iff₀ (by positivity), abs_mul, abs_of_nonneg (add_nonneg (h.w0 _) (h.w0 _))]
      --> ⊢ (w k + w (k - q)) * |n k| * (1 + ‖k‖ ^ 2) ≤ (D * (1 + R ^ 2) + D * (1 + (R + 1) ^ 2)) * C * (1 + R ^ 2)
      gcongr
      --> ⊢ w k ≤ D * (1 + R ^ 2)
      · exact (hD _).trans (by gcongr)
      --> ⊢ w (k - q) ≤ D * (1 + (R + 1) ^ 2)
      · refine (hD _).trans ?_; gcongr; /-> ⊢ ‖k - q‖ ≤ R + 1 -/ linarith [norm_sub_le k q]
      --> ⊢ |n k| ≤ C
      · linarith
    --> hl : ¬‖k‖ < R;  hk : |n k| ≤ C * 0
    · rw [show n k = 0 by simpa using hk, mul_zero, abs_zero]; /-> ⊢ 0 ≤ (D * (1 + R ^ 2) + D * (1 + (R + 1) ^ 2)) * C * (1 + R ^ 2) / (1 + ‖k‖ ^ 2) -/ positivity
  --> ⊢ |pot (Mq a q) n k| ≤ F * |E| / (1 + ‖k‖ ^ 2)
  · refine (norm_integral_le_of_norm_le ((ker_vv.int1 (good_bl R) k).const_mul F) (.of_forall (hF q k))).trans ?_
    --> ⊢ ∫ (x : Space), F * (vv (k - x) * bl R x) ≤ F * |E| / (1 + ‖k‖ ^ 2)
    rw [integral_const_mul, mul_div_assoc]; gcongr
    --> ⊢ ∫ (a : Space), vv (k - a) * bl R a ≤ |E| / (1 + ‖k‖ ^ 2)
    refine (hE k).trans ?_; gcongr; /-> ⊢ E ≤ |E| -/ exact le_abs_self E

lemma betaBdd {q : Space} (hq : ‖q‖ < 1) : ∃ C, ∀ k, |beta a w n q k| ≤ C := by
  obtain ⟨C, C0, hC⟩ := h.betaLe
  --> C : ℝ;  C0 : 0 ≤ C;  hC : ∀ (q : Space), ‖q‖ < 1 → ∀ (k : Space), |beta a w n q k| ≤ C / (1 + ‖k‖ ^ 2)
  exact ⟨C, fun k => (hC q hq k).trans (div_le_self C0 (by nlinarith))⟩

lemma betaInt {q : Space} (hq : ‖q‖ < 1) {f : Space → ℝ} (hf : Good f) : Integrable fun k => beta a w n q k * f k := by
  obtain ⟨C, hC⟩ := h.betaBdd hq
  --> C : ℝ;  hC : ∀ (k : Space), |beta a w n q k| ≤ C
  exact hf.int.bdd_mul (h.betaMeas q).aestronglyMeasurable (.of_forall hC)

lemma betaCont : ∀ᵐ k, ContinuousAt (fun q => beta a w n q k) 0 := by
  obtain ⟨F, F0, hF⟩ := h.potDom
  --> F : ℝ;  F0 : 0 ≤ F
  --> hF : ∀ (q k l : Space), ‖vv (k - l) * (Mq a q k l * n l)‖ ≤ F * (vv (k - l) * bl R l)
  filter_upwards [h.cont] with k hk
  --> k : Space
  --> hk : ContinuousAt (fun q => w (k - q)) 0 ∧ ∀ᵐ (l : Space), ContinuousAt (fun q => Mq a q k l) 0
  refine ((continuousAt_const.add hk.1).mul continuousAt_const).sub ?_
  --> ⊢ ContinuousAt (fun q => pot (Mq a q) n k) 0
  exact continuousAt_of_dominated (.of_forall fun q => ((h.mask q).int1 h.goodn k).1) (.of_forall fun q => .of_forall (hF q k))
    ((ker_vv.int1 (good_bl R) k).const_mul F) (hk.2.mono fun l hl => continuousAt_const.mul (hl.mul continuousAt_const))

lemma goodWn (q : Space) : Good fun k => (w k + w (k - q)) * n k := by
  obtain ⟨C, C0, hC⟩ := h.nb
  --> C : ℝ;  C0 : 0 ≤ C;  hC : ∀ (k : Space), |n k| ≤ C * bl R k
  obtain ⟨D, D0, hD⟩ := h.wb
  --> D : ℝ;  D0 : 0 ≤ D;  hD : ∀ (k : Space), w k ≤ D * (1 + ‖k‖ ^ 2)
  have := h.mw; have := h.mn
  --> this✝ : Measurable w;  this : Measurable n
  refine h.goodn.mono (Measurable.stronglyMeasurable (by fun_prop)) (D * (1 + R ^ 2) + D * (1 + (R + ‖q‖) ^ 2)) fun k => ?_
  --> k : Space  ⊢ ‖(w k + w (k - q)) * n k‖ ≤ (D * (1 + R ^ 2) + D * (1 + (R + ‖q‖) ^ 2)) * ‖n k‖
  have hk := hC k
  --> hk : |n k| ≤ C * bl R k
  unfold bl at hk; split_ifs at hk with hl
  --> hl : ‖k‖ < R;  hk : |n k| ≤ C * 1
  · rw [norm_mul, norm_of_nonneg (add_nonneg (h.w0 _) (h.w0 _))]
    --> ⊢ (w k + w (k - q)) * ‖n k‖ ≤ (D * (1 + R ^ 2) + D * (1 + (R + ‖q‖) ^ 2)) * ‖n k‖
    gcongr
    --> ⊢ w k ≤ D * (1 + R ^ 2)
    · exact (hD _).trans (by gcongr)
    --> ⊢ w (k - q) ≤ D * (1 + (R + ‖q‖) ^ 2)
    · refine (hD _).trans ?_; gcongr; /-> ⊢ ‖k - q‖ ≤ R + ‖q‖ -/ linarith [norm_sub_le k q]
  --> hl : ¬‖k‖ < R;  hk : |n k| ≤ C * 0
  · simp [show n k = 0 by simpa using hk]

/-- The operator inequality, applied to the difference from the reference state. -/
lemma shifted (q : Space) {g : Space → Mat} (hg : Good g) (i : Integrable fun k => (w k + w (k - q)) * ‖g k‖ ^ 2) (y : Mat) :
    ∫ z : Space × Space, vv (z.1 - z.2) * (Mq a q z.1 z.2 * inner ℝ (g z.1) (g z.2)) ≤
      (∫ k, (w k + w (k - q)) * ‖g k‖ ^ 2) - 2 * (∫ k, beta a w n q k * inner ℝ (g k) y) + ‖y‖ ^ 2 * ∫ k, beta a w n q k * n k := by
  have e := (h.mask q).expand (Mq_symm a q) h.goodn hg y
  --> e : HasInt (fun z => vv (z.1 - z.2) * (Mq a q z.1 z.2 * inner ℝ (g z.1 - n z.1 • y) (g z.2 - n z.2 • y))) (((∫ (z : Space × Space), vv (z.1 - z.2) * (Mq a q z.1 z.2 * inner ℝ (g z.1) (g z.2))) - 2 * ∫ (k : Space), pot (Mq a q) n k * inner ℝ (g k) y) + ‖y‖ ^ 2 * ∫ (k : Space), pot (Mq a q) n k * n k)
  have Q := hg.sub (h.goodn.smul y)
  --> Q : Good fun x => g x - n x • y
  have i1 := hasInt ((h.goodWn q).mul (hg.inner y)).int
  --> i1 : HasInt (fun x => (w x + w (x - q)) * n x * inner ℝ (g x) y) (∫ (x : Space), (w x + w (x - q)) * n x * inner ℝ (g x) y)
  have i2 := hasInt ((h.goodWn q).mul h.goodn).int
  --> i2 : HasInt (fun x => (w x + w (x - q)) * n x * n x) (∫ (x : Space), (w x + w (x - q)) * n x * n x)
  have d : HasInt (fun k => (w k + w (k - q)) * ‖g k - n k • y‖ ^ 2) _ := (((hasInt i).sub (i1.mul 2)).add (i2.mul (‖y‖ ^ 2))).congr fun k => by
    --> k : Space
    --> ⊢ (w k + w (k - q)) * ‖g k‖ ^ 2 - 2 * ((w k + w (k - q)) * n k * inner ℝ (g k) y) + ‖y‖ ^ 2 * ((w k + w (k - q)) * n k * n k) = (w k + w (k - q)) * ‖g k - n k • y‖ ^ 2
    simp only [norm_sub_sq_real, real_inner_smul_right, norm_smul, mul_pow, norm_eq_abs, sq_abs]; /-> ⊢ … = (w k + w (k - q)) * (‖g k‖ ^ 2 - 2 * (n k * inner ℝ (g k) y) + n k ^ 2 * ‖y‖ ^ 2) -/ ring
  --> d : HasInt (fun k => (w k + w (k - q)) * ‖g k - n k • y‖ ^ 2) (((∫ (x : Space), (w x + w (x - q)) * ‖g x‖ ^ 2) - 2 * ∫ (x : Space), (w x + w (x - q)) * n x * inner ℝ (g x) y) + ‖y‖ ^ 2 * ∫ (x : Space), (w x + w (x - q)) * n x * n x)
  have d0 (k) : 0 ≤ (w k + w (k - q)) * ‖g k - n k • y‖ ^ 2 := mul_nonneg (add_nonneg (h.w0 _) (h.w0 _)) (sq_nonneg _)
  have f : HasInt (fun z : Space × Space => vv (z.1 - z.2) * (Mq a q z.1 z.2 * (‖g z.1 - n z.1 • y‖ * ‖g z.2 - n z.2 • y‖))) _ :=
    ((h.mask q).bil Q.norm Q.norm).2.congr fun z => by ring
  --> f : HasInt (fun z => vv (z.1 - z.2) * (Mq a q z.1 z.2 * (‖g z.1 - n z.1 • y‖ * ‖g z.2 - n z.2 • y‖))) (∫ (k : Space), pot (Mq a q) (fun x => ‖g x - n x • y‖) k * ‖g k - n k • y‖)
  have o := h.op q _ Q.norm.sm.measurable fun k => norm_nonneg _
  --> o : ∫⁻ (z : Space × Space), ENNReal.ofReal (vv (z.1 - z.2) * (Mq a q z.1 z.2 * (‖g z.1 - n z.1 • y‖ * ‖g z.2 - n z.2 • y‖))) ≤ ∫⁻ (k : Space), ENNReal.ofReal ((fun k => w k + w (k - q)) k * ‖g k - n k • y‖ ^ 2)
  rw [← ofReal_integral_eq_lintegral_ofReal d.1 (.of_forall d0), ← ofReal_integral_eq_lintegral_ofReal f.1
    (.of_forall fun z => mul_nonneg (vv_nonneg _) (mul_nonneg (h.M01 _ _ _).1 (by positivity))),
    ENNReal.ofReal_le_ofReal_iff (integral_nonneg d0), d.2, f.2] at o
  --> o : ∫ (k : Space), pot (Mq a q) (fun x => ‖g x - n x • y‖) k * ‖g k - n k • y‖ ≤ ((∫ (x : Space), (w x + w (x - q)) * ‖g x‖ ^ 2) - 2 * ∫ (x : Space), (w x + w (x - q)) * n x * inner ℝ (g x) y) + ‖y‖ ^ 2 * ∫ (x : Space), (w x + w (x - q)) * n x * n x
  have l := e.le f fun z => mul_le_mul_of_nonneg_left (mul_le_mul_of_nonneg_left (real_inner_le_norm _ _) (h.M01 _ _ _).1) (vv_nonneg _)
  --> l : ((∫ (z : Space × Space), vv (z.1 - z.2) * (Mq a q z.1 z.2 * inner ℝ (g z.1) (g z.2))) - 2 * ∫ (k : Space), pot (Mq a q) n k * inner ℝ (g k) y) + ‖y‖ ^ 2 * ∫ (k : Space), pot (Mq a q) n k * n k ≤ ∫ (k : Space), pot (Mq a q) (fun x => ‖g x - n x • y‖) k * ‖g k - n k • y‖
  simp only [beta, sub_mul]
  --> ⊢ … ≤ (… - 2 * ∫ (k : Space), (w k + w (k - q)) * n k * inner ℝ (g k) y - pot (Mq a q) n k * inner ℝ (g k) y) + ‖y‖ ^ 2 * ∫ (k : Space), (w k + w (k - q)) * n k * n k - pot (Mq a q) n k * n k
  rw [integral_sub i1.1 ((h.mask q).bil h.goodn (hg.inner y)).1, integral_sub i2.1 ((h.mask q).bil h.goodn h.goodn).1]
  --> ⊢ … ≤ … - 2 * ((∫ (a : Space), (w a + w (a - q)) * n a * inner ℝ (g a) y) - ∫ (a_1 : Space), pot (Mq a q) n a_1 * inner ℝ (g a_1) y) + ‖y‖ ^ 2 * ((∫ (a : Space), (w a + w (a - q)) * n a * n a) - ∫ (a_1 : Space), pot (Mq a q) n a_1 * n a_1)
  linarith

/-- Up to errors that vanish for a large box, the reference state matters only at `q = 0`. -/
lemma uniform {ε : ℝ} (hε : 0 < ε) : ∃ δ, 0 < δ ∧ ∃ C, ∀ (q : Space) (g : Space → Mat), Good g →
    (Integrable fun k => (w k + w (k - q)) * ‖g k‖ ^ 2) → ∀ y : Mat,
    ∫ z : Space × Space, vv (z.1 - z.2) * (Mq a q z.1 z.2 * inner ℝ (g z.1) (g z.2)) ≤
      (∫ k, (w k + w (k - q)) * ‖g k‖ ^ 2) + (∫ k, ε * ‖g k‖ ^ 2) - 2 * (∫ k, beta a w n 0 k * inner ℝ (g k) y) +
        ‖y‖ ^ 2 * ((∫ k, beta a w n 0 k * n k) + ε + C * (1 - bl δ q)) := by
  obtain ⟨C, C0, hC⟩ := h.betaLe
  --> C : ℝ;  C0 : 0 ≤ C;  hC : ∀ (q : Space), ‖q‖ < 1 → ∀ (k : Space), |beta a w n q k| ≤ C / (1 + ‖k‖ ^ 2)
  have z1 : ‖(0 : Space)‖ < 1 := by simp
  set J := fun q k => (beta a w n q k - beta a w n 0 k) ^ 2 / ε + beta a w n q k * n k with hJ
  have mJ (q) : AEStronglyMeasurable (J q) volume := by
    have := h.betaMeas q; have := h.betaMeas 0; have := h.mn
    --> this✝¹ : Measurable (beta a w n q);  this✝ : Measurable (beta a w n 0);  this : Measurable n
    exact Measurable.aestronglyMeasurable (by fun_prop)
  have bJ (q) (hq : ‖q‖ < 1) (k) : ‖J q k‖ ≤ ((C + C) / (1 + ‖k‖ ^ 2)) ^ 2 / ε + C * ‖n k‖ := by
    refine norm_add_le_of_le ?_ ?_
    --> ⊢ ‖(beta a w n q k - beta a w n 0 k) ^ 2 / ε‖ ≤ ((C + C) / (1 + ‖k‖ ^ 2)) ^ 2 / ε
    · rw [norm_div, norm_pow, norm_of_nonneg hε.le, add_div]; gcongr
      --> ⊢ ‖beta a w n q k - beta a w n 0 k‖ ≤ C / (1 + ‖k‖ ^ 2) + C / (1 + ‖k‖ ^ 2)
      exact norm_sub_le_of_le (hC q hq k) (hC 0 z1 k)
    --> ⊢ ‖beta a w n q k * n k‖ ≤ C * ‖n k‖
    · rw [norm_mul]; gcongr; /-> ⊢ ‖beta a w n q k‖ ≤ C -/ exact (hC q hq k).trans (div_le_self C0 (by nlinarith))
  have iJ := ((int_decay (C + C)).div_const ε).add (h.goodn.int.norm.const_mul C)
  --> iJ : Integrable ((fun x => ((C + C) / (1 + ‖x‖ ^ 2)) ^ 2 / ε) + fun x => C * ‖n x‖) volume
  have ev : ∀ᶠ q : Space in 𝓝 0, ‖q‖ < 1 := (continuous_norm.tendsto 0).eventually_lt_const z1
  have cJ : ContinuousAt (fun q => ∫ k, J q k) 0 := continuousAt_of_dominated (.of_forall mJ) (ev.mono fun q hq => .of_forall (bJ q hq)) iJ
    (h.betaCont.mono fun k hk => (((hk.sub continuousAt_const).pow 2).div_const ε).add (hk.mul continuousAt_const))
  obtain ⟨δ, hδ, H⟩ := Metric.eventually_nhds_iff.1 (ev.and (cJ.tendsto.eventually_lt_const (lt_add_of_pos_right _ hε)))
  --> δ : ℝ;  hδ : δ > 0
  --> H : ∀ ⦃y : Space⦄, dist y 0 < δ → ‖y‖ < 1 ∧ ∫ (k : Space), J y k < (∫ (k : Space), J 0 k) + ε
  have i2 : Integrable fun k => beta a w n 0 k ^ 2 / ε :=
    ((int_decay C).mono' ((h.betaMeas 0).pow_const 2).aestronglyMeasurable (.of_forall fun k => by
      --> k : Space  ⊢ ‖beta a w n 0 k ^ 2‖ ≤ (C / (1 + ‖k‖ ^ 2)) ^ 2
      rw [norm_pow]; gcongr; exact hC 0 z1 k)).div_const ε
  refine ⟨δ, hδ, (∫ k, beta a w n 0 k ^ 2 / ε) - (∫ k, beta a w n 0 k * n k) - ε, fun q g hg i y => ?_⟩
  --> q : Space;  g : Space → Mat;  hg : Good g
  --> i : Integrable (fun k => (w k + w (k - q)) * ‖g k‖ ^ 2) volume;  y : Mat
  --> ⊢ … ≤ … + ‖y‖ ^ 2 * (… + (((∫ (k : Space), beta a w n 0 k ^ 2 / ε) - ∫ (k : Space), beta a w n 0 k * n k) - ε) * (1 - bl δ q))
  have am (b : ℝ) (k) : 2 * (b * inner ℝ (g k) y) ≤ ε * ‖g k‖ ^ 2 + ‖y‖ ^ 2 * (b ^ 2 / ε) := by
    have := div_nonneg (sq_nonneg ‖ε • g k - b • y‖) hε.le
    --> this : 0 ≤ ‖ε • g k - b • y‖ ^ 2 / ε
    simp only [norm_sub_sq_real, real_inner_smul_right, real_inner_smul_left, norm_smul, mul_pow, norm_eq_abs, sq_abs] at this
    --> this : 0 ≤ (ε ^ 2 * ‖g k‖ ^ 2 - 2 * (b * (ε * inner ℝ (g k) y)) + b ^ 2 * ‖y‖ ^ 2) / ε
    rw [← sub_nonneg]; refine this.trans_eq ?_; field_simp; /-> ⊢ ε * (ε * ‖g k‖ ^ 2 - 2 * b * inner ℝ (g k) y) + b ^ 2 * ‖y‖ ^ 2 = ε ^ 2 * ‖g k‖ ^ 2 + b ^ 2 * ‖y‖ ^ 2 - ε * 2 * b * inner ℝ (g k) y -/ ring
  have j0 := (hasInt (h.betaInt z1 (hg.inner y))).mul 2
  --> j0 : HasInt (fun x => 2 * (beta a w n 0 x * inner ℝ (g x) y)) (2 * ∫ (x : Space), beta a w n 0 x * inner ℝ (g x) y)
  have j1 := hasInt (hg.sq.int.const_mul ε)
  --> j1 : HasInt (fun x => ε * ‖g x‖ ^ 2) (∫ (x : Space), ε * ‖g x‖ ^ 2)
  unfold bl; split_ifs with hq
  --> hq : ‖q‖ < δ  ⊢ … ≤ … + ‖y‖ ^ 2 * (… + … * (1 - 1))
  · obtain ⟨q1, q2⟩ := H (y := q) (by simpa using hq)
    --> q1 : ‖q‖ < 1;  q2 : ∫ (k : Space), J q k < (∫ (k : Space), J 0 k) + ε
    have l := (j0.sub ((hasInt (h.betaInt q1 (hg.inner y))).mul 2) |>.add ((hasInt (h.betaInt q1 h.goodn)).mul (‖y‖ ^ 2))).le
      (j1.add ((hasInt (iJ.mono' (mJ q) (.of_forall (bJ q q1)))).mul (‖y‖ ^ 2))) fun k => by
        --> k : Space
        --> ⊢ 2 * (beta a w n 0 k * inner ℝ (g k) y) - 2 * (beta a w n q k * inner ℝ (g k) y) + ‖y‖ ^ 2 * (beta a w n q k * n k) ≤ ε * ‖g k‖ ^ 2 + ‖y‖ ^ 2 * J q k
        have := am (beta a w n 0 k - beta a w n q k) k
        --> this : 2 * ((beta a w n 0 k - beta a w n q k) * inner ℝ (g k) y) ≤ ε * ‖g k‖ ^ 2 + ‖y‖ ^ 2 * ((beta a w n 0 k - beta a w n q k) ^ 2 / ε)
        simp only [hJ]; rw [sub_sq_comm]; /-> ⊢ … ≤ ε * ‖g k‖ ^ 2 + ‖y‖ ^ 2 * ((beta a w n 0 k - beta a w n q k) ^ 2 / ε + beta a w n q k * n k) -/ linarith
    --> l : ((2 * ∫ (x : Space), beta a w n 0 x * inner ℝ (g x) y) - 2 * ∫ (x : Space), beta a w n q x * inner ℝ (g x) y) + ‖y‖ ^ 2 * ∫ (x : Space), beta a w n q x * n x ≤ (∫ (x : Space), ε * ‖g x‖ ^ 2) + ‖y‖ ^ 2 * ∫ (x : Space), J q x
    rw [show ∫ k, J 0 k = ∫ k, beta a w n 0 k * n k by simp [hJ]] at q2
    --> q2 : ∫ (k : Space), J q k < (∫ (k : Space), beta a w n 0 k * n k) + ε
    linarith [h.shifted q hg i y, mul_le_mul_of_nonneg_left q2.le (sq_nonneg ‖y‖)]
  --> hq : ¬‖q‖ < δ  ⊢ … ≤ … + ‖y‖ ^ 2 * (… + … * (1 - 0))
  · have l := j0.le (j1.add ((hasInt i2).mul (‖y‖ ^ 2))) fun k => am _ k
    --> l : 2 * ∫ (x : Space), beta a w n 0 x * inner ℝ (g x) y ≤ (∫ (x : Space), ε * ‖g x‖ ^ 2) + ‖y‖ ^ 2 * ∫ (x : Space), beta a w n 0 x ^ 2 / ε
    have s := h.shifted q hg i 0
    --> s : ∫ (z : Space × Space), vv (z.1 - z.2) * (Mq a q z.1 z.2 * inner ℝ (g z.1) (g z.2)) ≤ ((∫ (k : Space), (w k + w (k - q)) * ‖g k‖ ^ 2) - 2 * ∫ (k : Space), beta a w n q k * inner ℝ (g k) 0) + ‖0‖ ^ 2 * ∫ (k : Space), beta a w n q k * n k
    simp only [inner_zero_right, mul_zero, integral_zero, norm_zero] at s
    --> s : … ≤ … - 0 + 0 ^ 2 * ∫ (k : Space), beta a w n q k * n k
    linarith

lemma intW {f : Space → ℝ} (hf : Good f) (i : Integrable fun k => ‖k‖ ^ 2 * f k) : Integrable fun k => w k * f k := by
  obtain ⟨D, D0, hD⟩ := h.wb
  --> D : ℝ;  D0 : 0 ≤ D;  hD : ∀ (k : Space), w k ≤ D * (1 + ‖k‖ ^ 2)
  refine ((hf.int.norm.add i.norm).const_mul D).mono' (h.mw.mul hf.sm.measurable).aestronglyMeasurable (.of_forall fun k => ?_)
  --> k : Space  ⊢ ‖w k * f k‖ ≤ D * ((fun a => ‖f a‖) + fun a => ‖‖a‖ ^ 2 * f a‖) k
  simp only [norm_mul, norm_of_nonneg (h.w0 k), Pi.add_apply, norm_pow, norm_norm]
  --> ⊢ w k * ‖f k‖ ≤ D * (‖f k‖ + ‖k‖ ^ 2 * ‖f k‖)
  nlinarith [hD k, norm_nonneg (f k)]

lemma intField {f : Space → ℝ} (hf : Good f) (i : Integrable fun k => ‖k‖ ^ 2 * f k) : HasInt (fun k => field a w n R k * f k)
    ((∫ k, pot (AA a 0) (bl R) k * f k) + (∫ k, w k * f k) - ∫ k, beta a w n 0 k * f k) :=
  (((hasInt (h.maskSq.bil (good_bl R) hf).1).add (hasInt (h.intW hf i))).sub (hasInt (h.betaInt (q := 0) (by simp) hf))).congr
    fun k => by unfold field; /-> ⊢ pot (AA a 0) (bl R) k * f k + w k * f k - beta a w n 0 k * f k = (pot (AA a 0) (bl R) k + w k - beta a w n 0 k) * f k -/ ring

theorem exchange_le {ε : ℝ} (hε : 0 < ε) : ∃ δ, 0 < δ ∧ ∃ C, ∀ (N : ℕ) (u : Fin N → Orbital) (c : Space → ℂ), Fam u → Rep u c →
    (Integrable fun k => ‖k‖ ^ 2 * density u k) →
    XX u ≤ 2 * (∫ k, field a w n R k * density u k) + ε * N + 2 * ((∫ k, beta a w n 0 k * n k) + ε) * (∫ q, ‖c q‖ ^ 2) +
      C * ∫ q, (1 - bl δ q) * ‖c q‖ ^ 2 := by
  obtain ⟨δ, hδ, C, H⟩ := h.uniform hε
  --> δ : ℝ;  hδ : 0 < δ;  C : ℝ
  --> H : ∀ (q : Space) (g : Space → Mat), Good g → Integrable (fun k => (w k + w (k - q)) * ‖g k‖ ^ 2) volume → ∀ (y : Mat), ∫ (z : Space × Space), vv (z.1 - z.2) * (Mq a q z.1 z.2 * inner ℝ (g z.1) (g z.2)) ≤ (((∫ (k : Space), (w k + w (k - q)) * ‖g k‖ ^ 2) + ∫ (k : Space), ε * ‖g k‖ ^ 2) - 2 * ∫ (k : Space), beta a w n 0 k * inner ℝ (g k) y) + ‖y‖ ^ 2 * ((∫ (k : Space), beta a w n 0 k * n k) + ε + C * (1 - bl δ q))
  refine ⟨δ, hδ, 2 * C, fun N u c hu r i => ?_⟩
  --> N : ℕ;  u : Fin N → Orbital;  c : Space → ℂ;  hu : Fam u;  r : Rep u c
  --> i : Integrable (fun k => ‖k‖ ^ 2 * density u k) volume  ⊢ XX u ≤ … + 2 * C * …
  have gd := good_density hu.good
  --> gd : Good (density u)
  have x1 := (hu.exchange mask_one.m mask_one.b).2
  --> x1 : HasInt (fun q => ∫ (z : Space × Space), vv (z.1 - z.2) * (1 * 1 * inner ℝ (gam u q z.1) (gam u q z.2))) (∫ (p : Space), vv p * SS u (fun k l => 1) p)
  have xa (e) := hu.exchange (h.ma e).m (h.ma e).b
  --> xa : ∀ (e : Fin 2), Integrable (fun p => vv p * SS u (a e) p) volume ∧ HasInt (fun q => ∫ (z : Space × Space), vv (z.1 - z.2) * (a e z.1 z.2 * a e (z.1 - q) (z.2 - q) * inner ℝ (gam u q z.1) (gam u q z.2))) (∫ (p : Space), vv p * SS u (a e) p)
  have pa := (((h.maskSq.bil (good_bl R) gd).2.invol haar2 (fun z => (z.1, z.1 - z.2))
    ⟨fun x y => by simp; abel, fun r x => by simp [smul_sub]⟩ (by simp)).snd)
  --> pa : HasInt (fun y => ∫ (x : Space), vv (((x, y).1, (x, y).1 - (x, y).2).1 - ((x, y).1, (x, y).1 - (x, y).2).2) * (AA a 0 ((x, y).1, (x, y).1 - (x, y).2).1 ((x, y).1, (x, y).1 - (x, y).2).2 * bl R ((x, y).1, (x, y).1 - (x, y).2).2) * density u ((x, y).1, (x, y).1 - (x, y).2).1) (∫ (k : Space), pot (AA a 0) (bl R) k * density u k)
  have l1 := ((hasInt (xa 0).1).add (hasInt (xa 1).1)).le pa fun p => by
    --> p : Space
    --> ⊢ vv p * SS u (a 0) p + vv p * SS u (a 1) p ≤ ∫ (x : Space), vv (((x, p).1, (x, p).1 - (x, p).2).1 - ((x, p).1, (x, p).1 - (x, p).2).2) * (AA a 0 ((x, p).1, (x, p).1 - (x, p).2).1 ((x, p).1, (x, p).1 - (x, p).2).2 * bl R ((x, p).1, (x, p).1 - (x, p).2).2) * density u ((x, p).1, (x, p).1 - (x, p).2).1
    have s (e) := mul_le_mul_of_nonneg_left (hu.SS_le (h.ma e).m (h.ma e).b p) (vv_nonneg p)
    --> s : ∀ (e : Fin 2), vv p * SS u (a e) p ≤ vv p * ∫ (k : Space), a e k (k - p) ^ 2 * density u k
    have j (e) : Integrable fun k => a e k (k - p) ^ 2 * density u k :=
      gd.int.bdd_mul (c := 1) (((h.ma e).m.comp (f := fun k => (k, k - p)) (by fun_prop)).pow_const 2).aestronglyMeasurable
        (.of_forall fun k => by rw [norm_pow]; /-> e : Fin 2;  k : Space  ⊢ ‖a e k (k - p)‖ ^ 2 ≤ 1 -/ exact pow_le_one₀ (norm_nonneg _) ((h.ma e).b _ _))
    refine (add_le_add (s 0) (s 1)).trans_eq ((((hasInt (j 0)).mul _).add ((hasInt (j 1)).mul _)).congr fun k => ?_).2.symm
    --> k : Space
    --> ⊢ vv p * (a 0 k (k - p) ^ 2 * density u k) + vv p * (a 1 k (k - p) ^ 2 * density u k) = vv (((k, p).1, (k, p).1 - (k, p).2).1 - ((k, p).1, (k, p).1 - (k, p).2).2) * (AA a 0 ((k, p).1, (k, p).1 - (k, p).2).1 ((k, p).1, (k, p).1 - (k, p).2).2 * bl R ((k, p).1, (k, p).1 - (k, p).2).2) * density u ((k, p).1, (k, p).1 - (k, p).2).1
    simp only [sub_sub_cancel, AA, sub_zero]
    --> ⊢ … = vv p * ((a 0 k (k - p) * a 0 k (k - p) + a 1 k (k - p) * a 1 k (k - p)) * bl R (k - p)) * density u k
    linear_combination -(vv p * a 0 k (k - p) * density u k) * h.aR 0 k (k - p) - (vv p * a 1 k (k - p) * density u k) * h.aR 1 k (k - p)
  --> l1 : (∫ (x : Space), vv x * SS u (a 0) x) + ∫ (x : Space), vv x * SS u (a 1) x ≤ ∫ (k : Space), pot (AA a 0) (bl R) k * density u k
  have ww := ((hu.rows h.mw (h.intW gd i)).add (hu.cols h.mw (h.intW gd i))).congr fun z => (add_mul _ _ _).symm
  --> ww : HasInt (fun z => (w z.1 + w (z.1 - z.2)) * ‖gam u z.2 z.1‖ ^ 2) ((∫ (k : Space), w k * density u k) + ∫ (k : Space), w k * density u k)
  have ee := (hu.rows (w := fun _ => ε) measurable_const (gd.int.const_mul ε)).snd
  --> ee : HasInt (fun y => ∫ (x : Space), ε * ‖gam u (x, y).2 (x, y).1‖ ^ 2) (∫ (k : Space), ε * density u k)
  have tl : Integrable fun q => (1 - bl δ q) * ‖c q‖ ^ 2 := by
    simpa only [sub_mul, one_mul] using (r.good.sq.sub ((good_bl δ).mul r.good.sq)).int
  have l2 := (x1.sub (((xa 0).2.add (xa 1).2).mul 2)).le_ae ((((ww.snd.add ee).sub ((hu.means r (h.betaMeas 0) (h.betaBdd (by simp))).mul 2)).add
    ((hasInt r.good.sq.int).mul (2 * ((∫ k, beta a w n 0 k * n k) + ε)))).add ((hasInt tl).mul (2 * C))) (by
    filter_upwards [ww.1.prod_left_ae] with q hq
    --> q : Space;  hq : Integrable (fun x => (w x + w (x - q)) * ‖gam u q x‖ ^ 2) volume  ⊢ (long)
    have g := hu.goodGam q
    --> g : Good (gam u q)  ⊢ (long)
    have b := H q _ g hq (dia (c q))
    --> b : ∫ (z : Space × Space), vv (z.1 - z.2) * (Mq a q z.1 z.2 * inner ℝ (gam u q z.1) (gam u q z.2)) ≤ (((∫ (k : Space), (w k + w (k - q)) * ‖gam u q k‖ ^ 2) + ∫ (k : Space), ε * ‖gam u q k‖ ^ 2) - 2 * ∫ (k : Space), beta a w n 0 k * inner ℝ (gam u q k) (dia (c q))) + ‖dia (c q)‖ ^ 2 * ((∫ (k : Space), beta a w n 0 k * n k) + ε + C * (1 - bl δ q))
    --> ⊢ (long)
    have A' {a : Space → Space → ℝ} (ha : Mask a) := hasInt (Mask.form (M := fun k l => a k l * a (k - q) (l - q)) ⟨by have := ha.m; fun_prop, fun k l => by
      --> h : Cert a✝ w n R
      --> H : ∀ (q : Space) (g : Space → Mat), Good g → … → ∀ (y : Mat), ∫ (z : Space × Space), vv (z.1 - z.2) * (Mq a✝ q z.1 z.2 * inner ℝ (g z.1) (g z.2)) ≤ (… - 2 * ∫ (k : Space), beta a✝ w n 0 k * inner ℝ (g k) y) + ‖y‖ ^ 2 * ((∫ (k : Space), beta a✝ w n 0 k * n k) + ε + C * (1 - bl δ q))
      --> xa : ∀ (e : Fin 2), Integrable (fun p => vv p * SS u (a✝ e) p) volume ∧ HasInt (fun q => ∫ (z : Space × Space), vv (z.1 - z.2) * (a✝ e z.1 z.2 * a✝ e (z.1 - q) (z.2 - q) * inner ℝ (gam u q z.1) (gam u q z.2))) (∫ (p : Space), vv p * SS u (a✝ e) p)
      --> pa : HasInt (fun y => ∫ (x : Space), … * (AA a✝ 0 ((x, y).1, (x, y).1 - (x, y).2).1 ((x, y).1, (x, y).1 - (x, y).2).2 * …) * …) (∫ (k : Space), pot (AA a✝ 0) (bl R) k * density u k)
      --> l1 : (∫ (x : Space), vv x * SS u (a✝ 0) x) + ∫ (x : Space), vv x * SS u (a✝ 1) x ≤ ∫ (k : Space), pot (AA a✝ 0) (bl R) k * density u k
      --> b : ∫ (z : Space × Space), vv (z.1 - z.2) * (Mq a✝ q z.1 z.2 * inner ℝ (gam u q z.1) (gam u q z.2)) ≤ (… - 2 * ∫ (k : Space), beta a✝ w n 0 k * inner ℝ (gam u q k) (dia (c q))) + ‖dia (c q)‖ ^ 2 * ((∫ (k : Space), beta a✝ w n 0 k * n k) + ε + C * (1 - bl δ q))
      --> a : Space → Space → ℝ;  ha : Mask a;  k l : Space  ⊢ |a k l * a (k - q) (l - q)| ≤ 1
      rw [abs_mul]; exact mul_le_one₀ (ha.b _ _) (abs_nonneg _) (ha.b _ _)⟩ g)
    --> A' : ∀ {a : Space → Space → ℝ}, Mask a → HasInt (fun z => vv (z.1 - z.2) * (a z.1 z.2 * a (z.1 - q) (z.2 - q) * inner ℝ (gam u q z.1) (gam u q z.2))) (∫ (x : Space × Space), vv (x.1 - x.2) * (a x.1 x.2 * a (x.1 - q) (x.2 - q) * inner ℝ (gam u q x.1) (gam u q x.2)))
    --> ⊢ (long)
    have A := (A' (h.ma 0)).add (A' (h.ma 1))
    have s := (((hasInt (mask_one.form g)).sub A).sub A.swap).eq (hasInt ((h.mask q).form g)) fun z => by
      --> z : Space × Space  ⊢ (long)
      simp only [Mq, AA, vv_comm z.2 z.1, real_inner_comm (gam u q z.1) (gam u q z.2)]; ring
    rw [norm_dia] at b
    --> b : … ≤ … + 2 * ‖c q‖ ^ 2 * …  ⊢ (long)
    simp only [mul_one] at s ⊢
    linarith)
  --> l2 : (∫ (p : Space), vv p * SS u (fun k l => 1) p) - 2 * ((∫ (p : Space), vv p * SS u (a 0) p) + ∫ (p : Space), vv p * SS u (a 1) p) ≤ (((((∫ (k : Space), w k * density u k) + ∫ (k : Space), w k * density u k) + ∫ (k : Space), ε * density u k) - 2 * ∫ (k : Space), beta a w n 0 k * density u k) + 2 * ((∫ (k : Space), beta a w n 0 k * n k) + ε) * ∫ (x : Space), ‖c x‖ ^ 2) + 2 * C * ∫ (x : Space), (1 - bl δ x) * ‖c x‖ ^ 2
  rw [(hu.total.mul ε).2] at l2
  --> l2 : … ≤ ((… + ε * ↑N - …) + …) + …
  rw [(h.intField gd i).2, XX]
  --> ⊢ ∫ (p : Space), vv p * SS u (fun x x_1 => 1) p ≤ (2 * (((∫ (k : Space), pot (AA a 0) (bl R) k * density u k) + ∫ (k : Space), w k * density u k) - ∫ (k : Space), beta a w n 0 k * density u k) + ε * ↑N + …) + …
  linarith

/-- The lower bound in momentum space. -/
theorem lower {κ μ e : ℝ} (sign : ∀ᵐ k, 0 ≤ (1 - 2 * bl 1 k) * (κ / 2 * ‖k‖ ^ 2 - μ - field a w n R k))
    (val : 4 * π / 3 * e ≤ κ / 2 * (∫ k, ‖k‖ ^ 2 * bl 1 k) - (∫ k, field a w n R k * bl 1 k) - (∫ k, beta a w n 0 k * n k) / 2)
    {ε : ℝ} (hε : 0 < ε) : ∃ δ, 0 < δ ∧ ∃ C, ∀ (N : ℕ) (u : Fin N → Orbital) (c : Space → ℂ), Fam u → Rep u c →
    (Integrable fun k => ‖k‖ ^ 2 * density u k) →
    (μ - ε / 2) * N + (8 * π / 3 * (e - μ) - ε) * (∫ q, ‖c q‖ ^ 2) - C * ∫ q, (1 - bl δ q) * ‖c q‖ ^ 2 ≤
      κ / 2 * (∫ k, ‖k‖ ^ 2 * density u k) - XX u / 2 := by
  obtain ⟨δ, hδ, C, H⟩ := h.exchange_le hε
  --> δ : ℝ;  hδ : 0 < δ;  C : ℝ
  --> H : ∀ (N : ℕ) (u : Fin N → Orbital) (c : Space → ℂ), Fam u → Rep u c → Integrable (fun k => ‖k‖ ^ 2 * density u k) volume → XX u ≤ ((2 * ∫ (k : Space), field a w n R k * density u k) + ε * ↑N + 2 * ((∫ (k : Space), beta a w n 0 k * n k) + ε) * ∫ (q : Space), ‖c q‖ ^ 2) + C * ∫ (q : Space), (1 - bl δ q) * ‖c q‖ ^ 2
  refine ⟨δ, hδ, C / 2, fun N u c hu r i => ?_⟩
  --> N : ℕ;  u : Fin N → Orbital;  c : Space → ℂ;  hu : Fam u;  r : Rep u c
  --> i : Integrable (fun k => ‖k‖ ^ 2 * density u k) volume  ⊢ … - C / 2 * … ≤ …
  have x := H N u c hu r i
  --> x : XX u ≤ ((2 * ∫ (k : Space), field a w n R k * density u k) + ε * ↑N + 2 * ((∫ (k : Space), beta a w n 0 k * n k) + ε) * ∫ (q : Space), ‖c q‖ ^ 2) + C * ∫ (q : Space), (1 - bl δ q) * ‖c q‖ ^ 2
  have V0 : 0 ≤ ∫ q, ‖c q‖ ^ 2 := integral_nonneg fun _ => sq_nonneg _
  have j : Integrable fun k : Space => ‖k‖ ^ 2 * bl 1 k := (good_bl 1).int.mono' (Measurable.aestronglyMeasurable (by fun_prop))
    (.of_forall fun k => by unfold bl; split_ifs with hk <;> simp; /-> k : Space;  hk : ‖k‖ < 1  ⊢ ‖k‖ ≤ 1 -/ exact hk.le)
  have l := (((((hasInt j).mul (κ / 2)).sub ((bl_int zero_le_one).mul μ)).sub (hasInt (h.intField (good_bl 1) j).1)).mul
    (2 * ∫ q, ‖c q‖ ^ 2)).le_ae ((((hasInt i).mul (κ / 2)).sub (hu.total.mul μ)).sub (hasInt (h.intField (good_density hu.good) i).1)) (by
    --> ⊢ ∀ᵐ (x : Space), (2 * ∫ (q : Space), ‖c q‖ ^ 2) * (κ / 2 * (‖x‖ ^ 2 * bl 1 x) - μ * bl 1 x - field a w n R x * bl 1 x) ≤ κ / 2 * (‖x‖ ^ 2 * density u x) - μ * density u x - field a w n R x * density u x
    filter_upwards [sign] with k hk
    --> k : Space;  hk : 0 ≤ (1 - 2 * bl 1 k) * (κ / 2 * ‖k‖ ^ 2 - μ - field a w n R k)
    --> ⊢ (2 * ∫ (q : Space), ‖c q‖ ^ 2) * (κ / 2 * (‖k‖ ^ 2 * bl 1 k) - μ * bl 1 k - field a w n R k * bl 1 k) ≤ κ / 2 * (‖k‖ ^ 2 * density u k) - μ * density u k - field a w n R k * density u k
    have p := hu.pauli r k
    --> p : density u k ≤ 2 * ∫ (q : Space), ‖c q‖ ^ 2
    have p0 := density_nonneg u k
    --> p0 : 0 ≤ density u k
    unfold bl at hk ⊢; /-> hk : 0 ≤ (1 - 2 * if ‖k‖ < 1 then 1 else 0) * (κ / 2 * ‖k‖ ^ 2 - μ - field a w n R k)  ⊢ (2 * ∫ (q : Space), ‖c q‖ ^ 2) * ((κ / 2 * (‖k‖ ^ 2 * if ‖k‖ < 1 then 1 else 0) - μ * if ‖k‖ < 1 then 1 else 0) - field a w n R k * if ‖k‖ < 1 then 1 else 0) ≤ … -/ split_ifs at hk ⊢ <;> nlinarith)
  --> l : (2 * ∫ (q : Space), ‖c q‖ ^ 2) * ((κ / 2 * ∫ (x : Space), ‖x‖ ^ 2 * bl 1 x) - μ * (4 * π / 3 * 1 ^ 3) - ∫ (x : Space), field a w n R x * bl 1 x) ≤ (κ / 2 * ∫ (x : Space), ‖x‖ ^ 2 * density u x) - μ * ↑N - ∫ (x : Space), field a w n R x * density u x
  nlinarith [mul_le_mul_of_nonneg_left val V0]
end Cert

/-- The exchange energy is convex, so it lies above its tangent at the Fermi sea. -/
theorem exchange_ge {N : ℕ} {u : Fin N → Orbital} {c : Space → ℂ} (hu : Fam u) (r : Rep u c) :
    2 * (∫ k, pot (fun _ _ => 1) (bl 1) k * density u k) - 2 * (∫ k, pot (fun _ _ => 1) (bl 1) k * bl 1 k) * ∫ q, ‖c q‖ ^ 2 ≤ XX u := by
  refine (((hu.means r (mask_one.potMeas (good_bl 1)) (by simpa [pot] using ker_vv.bdd (good_bl 1))).mul 2).sub
    ((hasInt r.good.sq.int).mul _)).le (hu.exchange mask_one.m mask_one.b).2 fun q => ?_
  --> q : Space
  --> ⊢ (2 * ∫ (k : Space), pot (fun x x_1 => 1) (bl 1) k * inner ℝ (gam u q k) (dia (c q))) - … * ‖c q‖ ^ 2 ≤ ∫ (z : Space × Space), vv (z.1 - z.2) * (1 * 1 * inner ℝ (gam u q z.1) (gam u q z.2))
  have e := mask_one.expand (fun _ _ => rfl) (good_bl 1) (hu.goodGam q) (dia (c q))
  --> e : HasInt (fun z => vv (z.1 - z.2) * (1 * inner ℝ (gam u q z.1 - bl 1 z.1 • dia (c q)) (gam u q z.2 - bl 1 z.2 • dia (c q)))) (((∫ (z : Space × Space), vv (z.1 - z.2) * (1 * inner ℝ (gam u q z.1) (gam u q z.2))) - 2 * ∫ (k : Space), pot (fun x x_1 => 1) (bl 1) k * inner ℝ (gam u q k) (dia (c q))) + ‖dia (c q)‖ ^ 2 * ∫ (k : Space), pot (fun x x_1 => 1) (bl 1) k * bl 1 k)
  have Q := (hu.goodGam q).sub ((good_bl 1).smul (dia (c q)))
  --> Q : Good fun x => gam u q x - bl 1 x • dia (c q)
  have Qs (σ : Fin 2 × Fin 2) : Good fun k => (gam u q k - bl 1 k • dia (c q)) σ :=
    Q.mono ((PiLp.continuous_apply _ _ σ).comp_stronglyMeasurable Q.sm) 1 fun k => by rw [one_mul]; /-> σ : Fin 2 × Fin 2;  k : Space  ⊢ ‖(gam u q k - bl 1 k • dia (c q)).ofLp σ‖ ≤ ‖gam u q k - bl 1 k • dia (c q)‖ -/ exact PiLp.norm_apply_le _ _
  have s := (HasInt.sum Finset.univ fun σ _ => hasInt (ker_vv.intInner (Qs σ) (Qs σ) (M := fun _ => 1) measurable_const (by simp))).eq e
    fun z => by simp only [PiLp.inner_apply, Finset.mul_sum]
  --> s : ∑ i, ∫ (x : Space × Space), vv (x.1 - x.2) * (1 * inner ℝ ((gam u q x.1 - bl 1 x.1 • dia (c q)).ofLp i) ((gam u q x.2 - bl 1 x.2 • dia (c q)).ofLp i)) = ((∫ (z : Space × Space), vv (z.1 - z.2) * (1 * inner ℝ (gam u q z.1) (gam u q z.2))) - 2 * ∫ (k : Space), pot (fun x x_1 => 1) (bl 1) k * inner ℝ (gam u q k) (dia (c q))) + ‖dia (c q)‖ ^ 2 * ∫ (k : Space), pot (fun x x_1 => 1) (bl 1) k * bl 1 k
  have p := Finset.sum_nonneg (s := Finset.univ) fun σ _ => vv_positive (Qs σ)
  --> p : 0 ≤ ∑ i, ∫ (z : Space × Space), vv (z.1 - z.2) * inner ℝ ((gam u q z.1 - bl 1 z.1 • dia (c q)).ofLp i) ((gam u q z.2 - bl 1 z.2 • dia (c q)).ofLp i)
  simp only [one_mul, norm_dia] at s ⊢
  --> s : ∑ x, ∫ (x_1 : Space × Space), vv (x_1.1 - x_1.2) * inner ℝ ((gam u q x_1.1 - bl 1 x_1.1 • dia (c q)).ofLp x) ((gam u q x_1.2 - bl 1 x_1.2 • dia (c q)).ofLp x) = ((∫ (z : Space × Space), vv (z.1 - z.2) * inner ℝ (gam u q z.1) (gam u q z.2)) - …) + 2 * ‖c q‖ ^ 2 * …
  --> ⊢ … ≤ ∫ (z : Space × Space), vv (z.1 - z.2) * inner ℝ (gam u q z.1) (gam u q z.2)
  linarith

end HF
end

/-! ## The energy of a determinant in momentum space -/
noncomputable section
namespace HF
open MeasureTheory Real Set Filter Topology
open scoped FourierTransform ComplexConjugate SchwartzMap

def Sch (f : Space → ℂ) : Prop := ∃ g : 𝓢(Space, ℂ), ⇑g = f

lemma Sch.good {f : Space → ℂ} (h : Sch f) : Good f := by
  obtain ⟨g, rfl⟩ := h
  --> g : 𝓢(Space, ℂ)  ⊢ Good ⇑g
  exact ⟨g.continuous.stronglyMeasurable, g.integrable, _, g.norm_le_seminorm ℝ⟩

lemma Sch.ft {f : Space → ℂ} (h : Sch f) : Sch (𝓕 f) := by
  obtain ⟨g, rfl⟩ := h
  --> g : 𝓢(Space, ℂ)  ⊢ Sch (𝓕 ⇑g)
  exact ⟨𝓕 g, rfl⟩

lemma Good.scale {f : Space → ℂ} (h : Good f) {l : ℝ} (hl : l ≠ 0) : Good fun x => f (l • x) :=
  ⟨h.sm.comp_measurable (by fun_prop), h.int.comp_smul hl, h.bdd.imp fun _ hC _ => hC _⟩

lemma HasInt.scale {f : Space → ℝ} {I l : ℝ} (h : HasInt f I) (hl : 0 < l) : HasInt (fun x => f (l • x)) (I / l ^ 3) :=
  ⟨h.1.comp_smul hl.ne', by rw [Measure.integral_comp_smul_of_nonneg volume f l (hR := hl.le), h.2]; /-> ⊢ (l ^ Module.finrank ℝ Space)⁻¹ • I = I / l ^ 3 -/ simp [div_eq_inv_mul]⟩

lemma ft_prod {f g : Space → ℂ} (hf : Good f) (hg : Sch g) (p : Space) :
    ∫ k, 𝓕 f k * conj (𝓕 g (k - p)) = 𝓕 (fun x => f x * conj (g x)) p := by
  have inv (x) : ∫ k, ee k x * conj (𝓕 g k) = conj (g x) := by
    have c : Continuous g := by obtain ⟨g, rfl⟩ := hg; /-> g : 𝓢(Space, ℂ)  ⊢ Continuous ⇑g -/ exact g.continuous
    conv_rhs => rw [← c.fourierInv_fourier_eq hg.good.int hg.ft.good.int, Real.fourierInv_eq', ← integral_conj]
    --> ⊢ … = ∫ (x_1 : Space), (starRingEnd ℂ) (Complex.exp (↑(2 * π * inner ℝ x_1 x) * Complex.I) • 𝓕 g x_1)
    congr 1; ext k
    --> k : Space
    --> ⊢ ee k x * (starRingEnd ℂ) (𝓕 g k) = (starRingEnd ℂ) (Complex.exp (↑(2 * π * inner ℝ k x) * Complex.I) • 𝓕 g k)
    simp only [ee, smul_eq_mul, map_mul, ← Complex.exp_conj, Complex.conj_ofReal, Complex.conj_I]
    --> ⊢ Complex.exp (↑(-2 * π * inner ℝ k x) * Complex.I) * (starRingEnd ℂ) (𝓕 g k) = Complex.exp (↑(2 * π * inner ℝ k x) * -Complex.I) * (starRingEnd ℂ) (𝓕 g k)
    congr 2; push_cast; /-> ⊢ -2 * ↑π * ↑(inner ℝ k x) * Complex.I = 2 * ↑π * ↑(inner ℝ k x) * -Complex.I -/ ring
  have i : Integrable (fun z : Space × Space => ee z.2 z.1 * (conj (𝓕 g (z.1 - p)) * f z.2)) (volume.prod volume) :=
    ((hg.ft.good.shift p).conj.int.mul_prod hf.int).bdd_mul (c := 1) (Continuous.aestronglyMeasurable (by fun_prop)) (by simp)
  refine Eq.trans ?_ (((integral_prod _ i).symm.trans (integral_prod_symm _ i)).trans ?_)
  --> ⊢ … = ∫ (x : Space) (y : Space), ee (x, y).2 (x, y).1 * ((starRingEnd ℂ) (𝓕 g ((x, y).1 - p)) * f (x, y).2)
  · congr 1; ext k; rw [ft_eq f, ← integral_mul_const]; congr 1; ext x; /-> k x : Space  ⊢ ee x k * f x * (starRingEnd ℂ) (𝓕 g (k - p)) = ee (k, x).2 (k, x).1 * ((starRingEnd ℂ) (𝓕 g ((k, x).1 - p)) * f (k, x).2) -/ ring
  --> ⊢ ∫ (y : Space) (x : Space), ee (x, y).2 (x, y).1 * ((starRingEnd ℂ) (𝓕 g ((x, y).1 - p)) * f (x, y).2) = …
  · rw [ft_eq _ p]; congr 1; ext x
    --> x : Space
    --> ⊢ ∫ (x_1 : Space), ee (x_1, x).2 (x_1, x).1 * ((starRingEnd ℂ) (𝓕 g ((x_1, x).1 - p)) * f (x_1, x).2) = ee x p * (f x * (starRingEnd ℂ) (g x))
    rw [← inv, ← integral_sub_right_eq_self (fun k => ee k x * conj (𝓕 g k)) p, ← integral_const_mul, ← integral_const_mul]
    --> ⊢ … = ∫ (a : Space), ee x p * (f x * (ee (a - p) x * (starRingEnd ℂ) (𝓕 g (a - p)))) ∂volume
    congr 1; ext k
    --> k : Space
    --> ⊢ ee (k, x).2 (k, x).1 * ((starRingEnd ℂ) (𝓕 g ((k, x).1 - p)) * f (k, x).2) = ee x p * (f x * (ee (k - p) x * (starRingEnd ℂ) (𝓕 g (k - p))))
    have : ee x p * conj (ee x p) = 1 := by rw [Complex.mul_conj']; /-> ⊢ ↑‖ee x p‖ ^ 2 = 1 -/ simp
    rw [ee_sub, ee_comm k, ee_comm p]
    --> ⊢ … = ee x p * (f x * (ee x k * (starRingEnd ℂ) (ee x p) * (starRingEnd ℂ) (𝓕 g (k - p))))
    linear_combination -(ee x k * conj (𝓕 g (k - p)) * f x) * this

/-- The unitary Fourier transform, with frequencies in units of `l`. -/
def FT (l : ℝ) (f : Space → ℂ) (k : Space) : ℂ := (√(l ^ 3) : ℝ) * 𝓕 f (l • k)

lemma good_FT {f : Space → ℂ} (h : Sch f) {l : ℝ} (hl : 0 < l) : Good (FT l f) :=
  (h.ft.good.scale hl.ne').mono ((h.ft.good.scale hl.ne').sm.const_mul _) _ fun _ => (norm_mul _ _).le

lemma norm_FT (f : Space → ℂ) {l : ℝ} (hl : 0 < l) (k : Space) : ‖FT l f k‖ ^ 2 = l ^ 3 * ‖𝓕 f (l • k)‖ ^ 2 := by
  rw [FT, norm_mul, mul_pow, Complex.norm_real, norm_eq_abs, sq_abs, sq_sqrt (by positivity)]

lemma FT_prod {f g : Space → ℂ} (hf : Sch f) (hg : Sch g) {l : ℝ} (hl : 0 < l) (p : Space) :
    ∫ k, FT l f k * conj (FT l g (k - p)) = 𝓕 (fun x => f x * conj (g x)) (l • p) := by
  have s : ((√(l ^ 3) : ℝ) : ℂ) * (√(l ^ 3) : ℝ) = l ^ 3 := by norm_cast; /-> ⊢ √(l ^ 3) * √(l ^ 3) = l ^ 3 -/ exact mul_self_sqrt (by positivity)
  have l0 : (l : ℂ) ≠ 0 := by exact_mod_cast hl.ne'
  simp only [FT, map_mul, Complex.conj_ofReal, mul_mul_mul_comm _ (𝓕 f _), s, integral_const_mul, smul_sub]
  --> ⊢ ↑l ^ 3 * ∫ (a : Space), 𝓕 f (l • a) * (starRingEnd ℂ) (𝓕 g (l • a - l • p)) = …
  rw [Measure.integral_comp_smul_of_nonneg volume (fun k => 𝓕 f k * conj (𝓕 g (k - l • p))) l (hR := hl.le), ft_prod hf.good hg]
  --> ⊢ ↑l ^ 3 * (l ^ Module.finrank ℝ Space)⁻¹ • … = 𝓕 (fun x => f x * (starRingEnd ℂ) (g x)) (l • p)
  simp [l0]

lemma ft_grad {f : Space → ℂ} (h : Sch f) {l : ℝ} (hl : 0 < l) : ∃ I, HasInt (fun k => ‖k‖ ^ 2 * ‖FT l f k‖ ^ 2) I ∧
    HasInt (fun r => ∑ i, ‖fderiv ℝ f r (EuclideanSpace.single i 1)‖ ^ 2) ((2 * π * l) ^ 2 * I) := by
  obtain ⟨g, rfl⟩ := h
  --> g : 𝓢(Space, ℂ)
  --> ⊢ ∃ I, HasInt (fun k => ‖k‖ ^ 2 * ‖FT l (⇑g) k‖ ^ 2) I ∧ HasInt (fun r => ∑ i, ‖(fderiv ℝ (⇑g) r) (EuclideanSpace.single i 1)‖ ^ 2) ((2 * π * l) ^ 2 * I)
  set d : Fin 3 → 𝓢(Space, ℂ) := fun i => LineDeriv.lineDerivOp (EuclideanSpace.single i (1 : ℝ) : Space) g with hd
  have a := HasInt.sum Finset.univ fun i _ => hasInt (Sch.good ⟨d i, rfl⟩).sq.int
  --> a : HasInt (fun x => ∑ i, ‖(d i) x‖ ^ 2) (∑ i, ∫ (x : Space), ‖(d i) x‖ ^ 2)
  have b := ((HasInt.sum Finset.univ fun i _ => hasInt (Sch.good ⟨𝓕 (d i), rfl⟩).sq.int).scale hl).mul (l ^ 3 / (2 * π * l) ^ 2)
  --> b : HasInt (fun x => l ^ 3 / (2 * π * l) ^ 2 * ∑ i, ‖(𝓕 (d i)) (l • x)‖ ^ 2) (l ^ 3 / (2 * π * l) ^ 2 * ((∑ i, ∫ (x : Space), ‖(𝓕 (d i)) x‖ ^ 2) / l ^ 3))
  refine ⟨_, b.congr fun k => ?_, (a.congr fun r => rfl).cast ?_⟩
  --> k : Space  ⊢ l ^ 3 / (2 * π * l) ^ 2 * ∑ i, ‖(𝓕 (d i)) (l • k)‖ ^ 2 = ‖k‖ ^ 2 * ‖FT l (⇑g) k‖ ^ 2
  · have t (m : Space) : (fun x : Space => inner ℝ x m).HasTemperateGrowth := by fun_prop
    rw [norm_FT _ hl, norm_sq3 k]
    --> ⊢ … = (k.ofLp 0 ^ 2 + k.ofLp 1 ^ 2 + k.ofLp 2 ^ 2) * (l ^ 3 * ‖𝓕 (⇑g) (l • k)‖ ^ 2)
    simp only [hd, SchwartzMap.fourier_lineDerivOp_eq, smul_apply, SchwartzMap.smulLeftCLM_apply_apply (t _)]
    --> ⊢ l ^ 3 / (2 * π * l) ^ 2 * ∑ x, ‖(2 * ↑π * Complex.I) • inner ℝ (l • k) (EuclideanSpace.single x 1) • (𝓕 g) (l • k)‖ ^ 2 = …
    simp [EuclideanSpace.inner_single_right, mul_pow, Fin.sum_univ_three, SchwartzMap.fourier_coe]
    --> ⊢ l ^ 3 / (2 ^ 2 * π ^ 2 * l ^ 2) * (2 ^ 2 * π ^ 2 * (l ^ 2 * k.ofLp 0 ^ 2 * ‖𝓕 (⇑g) (l • k)‖ ^ 2) + 2 ^ 2 * π ^ 2 * (l ^ 2 * k.ofLp 1 ^ 2 * ‖𝓕 (⇑g) (l • k)‖ ^ 2) + 2 ^ 2 * π ^ 2 * (l ^ 2 * k.ofLp 2 ^ 2 * ‖𝓕 (⇑g) (l • k)‖ ^ 2)) = …
    field_simp
  --> ⊢ ∑ i, ∫ (x : Space), ‖(d i) x‖ ^ 2 = (2 * π * l) ^ 2 * (l ^ 3 / (2 * π * l) ^ 2 * ((∑ i, ∫ (x : Space), ‖(𝓕 (d i)) x‖ ^ 2) / l ^ 3))
  · simp only [SchwartzMap.integral_norm_sq_fourier]; /-> ⊢ ∑ i, ∫ (x : Space), ‖(d i) x‖ ^ 2 = (2 * π * l) ^ 2 * (l ^ 3 / (2 * π * l) ^ 2 * ((∑ x, ∫ (x_1 : Space), ‖(d x) x_1‖ ^ 2) / l ^ 3)) -/ field_simp

def Box (a b : ℝ) : Set Space := {r | ∀ k, r k ∈ Icc a b}

lemma box_eq (a b : ℝ) : Box a b = WithLp.ofLp ⁻¹' Icc (fun _ => a) fun _ => b := by
  ext r; simp [Box, Pi.le_def, forall_and]
lemma box_compact (a b : ℝ) : IsCompact (Box a b) :=
  box_eq a b ▸ (PiLp.homeomorph 2 fun _ : Fin 3 => ℝ).isCompact_preimage.2 isCompact_Icc
def box (a b : ℝ) : Space → ℝ := (Box a b).indicator fun _ => 1
lemma good_box (a b : ℝ) : Good (box a b) := good_ind (box_compact a b).measurableSet (box_compact a b).measure_lt_top
lemma box_int {a b : ℝ} (h : a ≤ b) : HasInt (box a b) ((b - a) ^ 3) := by
  refine ⟨(good_box a b).int, ?_⟩
  --> ⊢ ∫ (x : Space), box a b x = (b - a) ^ 3
  rw [box, integral_indicator_const _ (box_compact a b).measurableSet, measureReal_def, box_eq,
    (PiLp.volume_preserving_ofLp (Fin 3)).measure_preimage measurableSet_Icc.nullMeasurableSet, volume_Icc_pi_toReal fun _ => h]
  --> ⊢ (∏ i, (b - a)) • 1 = (b - a) ^ 3
  simp

lemma rs_pos : 0 < rs := by unfold rs; norm_num
lemma side_pos : 0 < side := by have := rs_pos; unfold side; positivity

/-- The density of the background. -/
def jel (n : ℕ) (r : Space) : ℝ := (side ^ 3)⁻¹ * box 0 (side * n) r
lemma good_jel (n : ℕ) : Good (jel n) := (good_box _ _).const_mul _

lemma cell_int (n : ℕ) (f : Space → ℝ) : ∫ t in Icc (0 : Fin 3 → ℝ) (fun _ => n), f (∑ k, t k • edge k) = ∫ r, f r * jel n r := by
  have s := side_pos
  --> s : 0 < side
  have := Measure.integral_comp_smul_of_nonneg volume (fun r => f r * box 0 (side * n) r) side (hR := s.le)
  --> this : ∫ (x : Space), f (side • x) * box 0 (side * ↑n) (side • x) = (side ^ Module.finrank ℝ Space)⁻¹ • ∫ (x : Space), f x * box 0 (side * ↑n) x
  simp only [finrank_euclideanSpace_fin, smul_eq_mul] at this
  --> this : … = (side ^ 3)⁻¹ * …
  simp only [jel, mul_left_comm (f _), integral_const_mul]
  --> ⊢ … = (side ^ 3)⁻¹ * ∫ (a : Space), f a * box 0 (side * ↑n) a
  rw [← this, ← (PiLp.volume_preserving_toLp (Fin 3)).integral_comp (MeasurableEquiv.toLp 2 _).measurableEmbedding,
    ← integral_indicator measurableSet_Icc]
  --> ⊢ ∫ (x : Fin 3 → ℝ), (Icc 0 fun x => ↑n).indicator (fun t => f (∑ k, t k • edge k)) x = ∫ (x : Fin 3 → ℝ), f (side • WithLp.toLp 2 x) * box 0 (side * ↑n) (side • WithLp.toLp 2 x) ∂volume
  congr 1; ext t
  --> t : Fin 3 → ℝ
  --> ⊢ (Icc 0 fun x => ↑n).indicator (fun t => f (∑ k, t k • edge k)) t = f (side • WithLp.toLp 2 t) * box 0 (side * ↑n) (side • WithLp.toLp 2 t)
  have e : ∑ k, t k • edge k = side • WithLp.toLp 2 t := by
    ext i; /-> i : Fin 3  ⊢ (∑ k, t k • edge k).ofLp i = (side • WithLp.toLp 2 t).ofLp i -/ fin_cases i <;> simp [edge, Fin.sum_univ_three, mul_comm]
  have m : side • WithLp.toLp 2 t ∈ Box 0 (side * n) ↔ t ∈ Icc (0 : Fin 3 → ℝ) (fun _ => n) := by
    simp [Box, Pi.le_def, forall_and, s]
  --> m : side • WithLp.toLp 2 t ∈ Box 0 (side * ↑n) ↔ t ∈ Icc 0 fun x => ↑n
  by_cases h : t ∈ Icc (0 : Fin 3 → ℝ) (fun _ => n)
  --> h : t ∈ Icc 0 fun x => ↑n
  · rw [box, indicator_of_mem h, indicator_of_mem (m.2 h), e, mul_one]
  --> h : t ∉ Icc 0 fun x => ↑n
  · rw [box, indicator_of_notMem h, indicator_of_notMem (mt m.1 h), mul_zero]

/-- Twice the Coulomb energy of a charge density. -/
def CC (f : Space → ℝ) : ℝ := ∫ z : Space × Space, 1 / ‖z.1 - z.2‖ * (f z.1 * f z.2)

lemma CC_nonneg {f : Space → ℝ} (h : Good f) : 0 ≤ CC f := by
  have := (coulomb h.ofReal).2
  --> this : ∫ (x : Space), (fun ξ => 2 * π * vv ξ * ‖𝓕 (fun x => ↑(f x)) ξ‖ ^ 2) x = ∫ (z : Space × Space), 1 / ‖z.1 - z.2‖ * inner ℝ ↑(f z.1) ↑(f z.2)
  simp only [inner_re, Complex.conj_ofReal, ← Complex.ofReal_mul, Complex.ofReal_re] at this
  --> this : ∫ (x : Space), 2 * π * vv x * ‖𝓕 (fun x => ↑(f x)) x‖ ^ 2 = ∫ (z : Space × Space), 1 / ‖z.1 - z.2‖ * (f z.1 * f z.2)
  rw [CC, ← this]
  --> ⊢ 0 ≤ ∫ (x : Space), 2 * π * vv x * ‖𝓕 (fun x => ↑(f x)) x‖ ^ 2
  exact integral_nonneg fun ξ => by have := vv_nonneg ξ; /-> ξ : Space;  this : 0 ≤ vv ξ  ⊢ 0 ξ ≤ 2 * π * vv ξ * ‖𝓕 (fun x => ↑(f x)) ξ‖ ^ 2 -/ positivity

def mom {N : ℕ} (l : ℝ) (φ : Fin N → Orbital) : Fin N → Orbital := fun a s => FT l (φ a s)

section
variable {n : ℕ} {φ : Fin (n ^ 3) → Orbital} (h : AreOrbitals n φ) {l : ℝ} (hl : 0 < l)
include h

lemma orb_sch (a s) : Sch (φ a s) :=
  ⟨(HasCompactSupport.of_support_subset_isCompact (box_compact 0 (side * n)) (h.2.1 a s)).toSchwartzMap (h.1 a s), rfl⟩

include hl
lemma orb_fam : Fam (mom l φ) := by
  refine ⟨fun a s => good_FT (orb_sch h a s) hl, fun a b => ?_⟩
  --> a b : Fin (n ^ 3)
  --> ⊢ ∑ s, ∫ (k : Space), mom l φ a s k * (starRingEnd ℂ) (mom l φ b s k) = if a = b then 1 else 0
  simp only [eq_comm (a := a), ← h.2.2]
  --> ⊢ … = ∑ s, ∫ (r : Space), star (φ b s r) * φ a s r
  refine Finset.sum_congr rfl fun s _ => ?_
  --> s : Fin 2;  x✝ : s ∈ Finset.univ
  --> ⊢ ∫ (k : Space), mom l φ a s k * (starRingEnd ℂ) (mom l φ b s k) = ∫ (r : Space), star (φ b s r) * φ a s r
  simpa [mom, ft_eq, ee, mul_comm] using FT_prod (orb_sch h a s) (orb_sch h b s) hl 0

lemma orb_kin : HasInt (fun k => ‖k‖ ^ 2 * density (mom l φ) k) (2 * kinetic φ / (2 * π * l) ^ 2) := by
  choose I h1 h2 using fun a s => ft_grad (orb_sch h a s) hl
  --> I : Fin (n ^ 3) → Fin 2 → ℝ
  --> h1 : ∀ (a : Fin (n ^ 3)) (s : Fin 2), HasInt (fun k => ‖k‖ ^ 2 * ‖FT l (φ a s) k‖ ^ 2) (I a s)
  --> h2 : ∀ (a : Fin (n ^ 3)) (s : Fin 2), HasInt (fun r => ∑ i, ‖(fderiv ℝ (φ a s) r) (EuclideanSpace.single i 1)‖ ^ 2) ((2 * π * l) ^ 2 * I a s)
  refine ((HasInt.sum Finset.univ fun a _ => HasInt.sum Finset.univ fun s _ => h1 a s).congr fun k => ?_).cast ?_
  --> k : Space  ⊢ ∑ i, ∑ i_1, ‖k‖ ^ 2 * ‖FT l (φ i i_1) k‖ ^ 2 = ‖k‖ ^ 2 * density (mom l φ) k
  · simp only [density, mom, Finset.mul_sum]
  --> ⊢ ∑ i, ∑ i_1, I i i_1 = 2 * kinetic φ / (2 * π * l) ^ 2
  · rw [kinetic, (HasInt.sum Finset.univ fun a _ => HasInt.sum Finset.univ fun s _ => h2 a s).2]
    --> ⊢ ∑ i, ∑ i_1, I i i_1 = 2 * (1 / 2 * ∑ i, ∑ i_1, (2 * π * l) ^ 2 * I i i_1) / (2 * π * l) ^ 2
    simp only [← Finset.mul_sum]; /-> ⊢ ∑ i, ∑ i_1, I i i_1 = 2 * (1 / 2 * ((2 * π * l) ^ 2 * ∑ i, ∑ i_1, I i i_1)) / (2 * π * l) ^ 2 -/ field_simp

lemma orb_exchange : HasInt (fun z : Space × Space => 1 / ‖z.1 - z.2‖ * ∑ s, ∑ s', ‖∑ a, φ a s z.1 * star (φ a s' z.2)‖ ^ 2)
    (2 * π * l * XX (mom l φ)) := by
  have g (a b s) := (orb_sch h a s).good.mul (orb_sch h b s).good.conj
  --> g : ∀ (a b : Fin (n ^ 3)) (s : Fin 2), Good fun x => φ a s x * (starRingEnd ℂ) (φ b s x)
  have G (a b) := Good.sum Finset.univ (g a b)
  --> G : ∀ (a b : Fin (n ^ 3)), Good fun x => ∑ i, φ a i x * (starRingEnd ℂ) (φ b i x)
  refine ((HasInt.sum Finset.univ fun a _ => HasInt.sum Finset.univ fun b _ =>
    hasInt (ker_coul.intInner (G a b) (G a b) (M := fun _ => 1) measurable_const (by simp))).congr fun z => ?_).cast ?_
  --> z : Space × Space
  --> ⊢ ∑ i, ∑ i_1, 1 / ‖z.1 - z.2‖ * (1 * inner ℝ (∑ i_2, φ i i_2 z.1 * (starRingEnd ℂ) (φ i_1 i_2 z.1)) (∑ i_2, φ i i_2 z.2 * (starRingEnd ℂ) (φ i_1 i_2 z.2))) = …
  · simp only [one_mul, ← Finset.mul_sum, ← real_inner_self_eq_norm_sq]
    --> ⊢ 1 / ‖z.1 - z.2‖ * ∑ i, ∑ i_1, … = 1 / ‖z.1 - z.2‖ * ∑ x, ∑ x_1, inner ℝ (∑ a, φ a x z.1 * star (φ a x_1 z.2)) (∑ a, φ a x z.1 * star (φ a x_1 z.2))
    congr 1
    --> ⊢ ∑ i, ∑ i_1, inner ℝ (∑ i_2, φ i i_2 z.1 * (starRingEnd ℂ) (φ i_1 i_2 z.1)) (∑ i_2, φ i i_2 z.2 * (starRingEnd ℂ) (φ i_1 i_2 z.2)) = ∑ x, ∑ x_1, inner ℝ (∑ a, φ a x z.1 * star (φ a x_1 z.2)) (∑ a, φ a x z.1 * star (φ a x_1 z.2))
    exact (crossing (fun a s => φ a s z.1) (fun a s => φ a s z.2) (fun a s => φ a s z.1) fun a s => φ a s z.2).symm
  --> ⊢ ∑ i, ∑ i_1, ∫ (x : Space × Space), 1 / ‖x.1 - x.2‖ * (1 * inner ℝ (∑ i_2, φ i i_2 x.1 * (starRingEnd ℂ) (φ i_1 i_2 x.1)) (∑ i_2, φ i i_2 x.2 * (starRingEnd ℂ) (φ i_1 i_2 x.2))) = 2 * π * l * XX (mom l φ)
  have c := ((HasInt.sum Finset.univ fun a _ => HasInt.sum Finset.univ fun b _ => coulomb (G a b)).scale hl).mul (l ^ 2 / (2 * π))
  --> c : HasInt (fun x => l ^ 2 / (2 * π) * ∑ i, ∑ i_1, 2 * π * vv (l • x) * ‖𝓕 (fun x => ∑ i_2, φ i i_2 x * (starRingEnd ℂ) (φ i_1 i_2 x)) (l • x)‖ ^ 2) (l ^ 2 / (2 * π) * ((∑ i, ∑ i_1, ∫ (z : Space × Space), 1 / ‖z.1 - z.2‖ * inner ℝ (∑ i_2, φ i i_2 z.1 * (starRingEnd ℂ) (φ i_1 i_2 z.1)) (∑ i_2, φ i i_2 z.2 * (starRingEnd ℂ) (φ i_1 i_2 z.2))) / l ^ 3))
  rw [XX, (c.congr (g := fun p => vv p * SS (mom l φ) (fun _ _ => 1) p) fun p => ?_).2]
  --> ⊢ … = 2 * π * l * (l ^ 2 / (2 * π) * ((∑ i, ∑ i_1, ∫ (z : Space × Space), 1 / ‖z.1 - z.2‖ * inner ℝ (∑ i_2, φ i i_2 z.1 * (starRingEnd ℂ) (φ i_1 i_2 z.1)) (∑ i_2, φ i i_2 z.2 * (starRingEnd ℂ) (φ i_1 i_2 z.2))) / l ^ 3))
  · simp only [one_mul]; /-> ⊢ ∑ x, ∑ x_1, ∫ (x_2 : Space × Space), 1 / ‖x_2.1 - x_2.2‖ * inner ℝ (∑ i, φ x i x_2.1 * (starRingEnd ℂ) (φ x_1 i x_2.1)) (∑ i, φ x i x_2.2 * (starRingEnd ℂ) (φ x_1 i x_2.2)) = … -/ field_simp
  --> p : Space
  --> ⊢ l ^ 2 / (2 * π) * ∑ i, ∑ i_1, 2 * π * vv (l • p) * ‖𝓕 (fun x => ∑ i_2, φ i i_2 x * (starRingEnd ℂ) (φ i_1 i_2 x)) (l • p)‖ ^ 2 = vv p * SS (mom l φ) (fun x x_1 => 1) p
  simp only [SS, mom, Complex.ofReal_one, one_mul, FT_prod (orb_sch h _ _) (orb_sch h _ _) hl, Finset.mul_sum]
  --> ⊢ ∑ x, ∑ i, l ^ 2 / (2 * π) * (2 * π * vv (l • p) * ‖𝓕 (fun x_1 => ∑ i_1, φ x i_1 x_1 * (starRingEnd ℂ) (φ i i_1 x_1)) (l • p)‖ ^ 2) = ∑ x, ∑ i, vv p * ‖∑ x_1, 𝓕 (fun x_2 => φ x x_1 x_2 * (starRingEnd ℂ) (φ i x_1 x_2)) (l • p)‖ ^ 2
  refine Finset.sum_congr rfl fun a _ => Finset.sum_congr rfl fun b _ => ?_
  --> a : Fin (n ^ 3);  x✝¹ : a ∈ Finset.univ;  b : Fin (n ^ 3);  x✝ : b ∈ Finset.univ
  --> ⊢ l ^ 2 / (2 * π) * (2 * π * vv (l • p) * ‖𝓕 (fun x => ∑ i, φ a i x * (starRingEnd ℂ) (φ b i x)) (l • p)‖ ^ 2) = vv p * ‖∑ x, 𝓕 (fun x_1 => φ a x x_1 * (starRingEnd ℂ) (φ b x x_1)) (l • p)‖ ^ 2
  rw [← mul_assoc]; congr 1
  --> ⊢ l ^ 2 / (2 * π) * (2 * π * vv (l • p)) = vv p
  · simp only [vv, norm_smul, norm_of_nonneg hl.le]; /-> ⊢ l ^ 2 / (2 * π) * (2 * π * (1 / (2 * π ^ 2 * (l * ‖p‖) ^ 2))) = 1 / (2 * π ^ 2 * ‖p‖ ^ 2) -/ field_simp
  --> ⊢ ‖𝓕 (fun x => ∑ i, φ a i x * (starRingEnd ℂ) (φ b i x)) (l • p)‖ ^ 2 = ‖∑ x, 𝓕 (fun x_1 => φ a x x_1 * (starRingEnd ℂ) (φ b x x_1)) (l • p)‖ ^ 2
  simp only [ft_eq, Finset.mul_sum]
  --> ⊢ ‖∫ (x : Space), ∑ i, ee x (l • p) * (φ a i x * (starRingEnd ℂ) (φ b i x))‖ ^ 2 = ‖∑ x, ∫ (x_1 : Space), ee x_1 (l • p) * (φ a x x_1 * (starRingEnd ℂ) (φ b x x_1))‖ ^ 2
  rw [integral_finsetSum]
  --> ⊢ ∀ i ∈ Finset.univ, Integrable (fun x => ee x (l • p) * (φ a i x * (starRingEnd ℂ) (φ b i x))) volume
  exact fun s _ => (g a b s).int.bdd_mul (c := 1) (Continuous.aestronglyMeasurable (by fun_prop)) (by simp)

lemma energy_eq : energy n φ = kinetic φ - π * l * XX (mom l φ) + CC (fun r => density φ r - jel n r) / 2 := by
  have gd := good_density fun a s => (orb_sch h a s).good
  --> gd : Good (density φ)
  have dd := hasInt (ker_coul.int2' gd gd)
  --> dd : HasInt (fun z => 1 / ‖z.1 - z.2‖ * (density φ z.1 * density φ z.2)) (∫ (x : Space × Space), 1 / ‖x.1 - x.2‖ * (density φ x.1 * density φ x.2))
  have dj := hasInt (ker_coul.int2' gd (good_jel n))
  --> dj : HasInt (fun z => 1 / ‖z.1 - z.2‖ * (density φ z.1 * jel n z.2)) (∫ (x : Space × Space), 1 / ‖x.1 - x.2‖ * (density φ x.1 * jel n x.2))
  have jj := hasInt (ker_coul.int2' (good_jel n) (good_jel n))
  --> jj : HasInt (fun z => 1 / ‖z.1 - z.2‖ * (jel n z.1 * jel n z.2)) (∫ (x : Space × Space), 1 / ‖x.1 - x.2‖ * (jel n x.1 * jel n x.2))
  have e1 := ((dd.sub (orb_exchange h hl)).congr (g := fun z => pairDensity φ z.1 z.2 / ‖z.1 - z.2‖) fun z => by
    --> z : Space × Space
    --> ⊢ 1 / ‖z.1 - z.2‖ * (density φ z.1 * density φ z.2) - 1 / ‖z.1 - z.2‖ * ∑ s, ∑ s', ‖∑ a, φ a s z.1 * star (φ a s' z.2)‖ ^ 2 = pairDensity φ z.1 z.2 / ‖z.1 - z.2‖
    unfold pairDensity; ring).fst.2
  --> e1 : ∫ (x : Space), (fun x => ∫ (y : Space), pairDensity φ (x, y).1 (x, y).2 / ‖(x, y).1 - (x, y).2‖) x = (∫ (x : Space × Space), 1 / ‖x.1 - x.2‖ * (density φ x.1 * density φ x.2)) - 2 * π * l * XX (mom l φ)
  have e2 : CC (fun r => density φ r - jel n r) = _ := ((((dd.sub dj).sub dj.swap).add jj).congr fun z => by
    --> z : Space × Space
    --> ⊢ 1 / ‖z.1 - z.2‖ * (density φ z.1 * density φ z.2) - 1 / ‖z.1 - z.2‖ * (density φ z.1 * jel n z.2) - 1 / ‖(z.2, z.1).1 - (z.2, z.1).2‖ * (density φ (z.2, z.1).1 * jel n (z.2, z.1).2) + 1 / ‖z.1 - z.2‖ * (jel n z.1 * jel n z.2) = 1 / ‖z.1 - z.2‖ * ((fun r => density φ r - jel n r) z.1 * (fun r => density φ r - jel n r) z.2)
    simp only [norm_sub_rev z.2 z.1]; ring).2
  --> e2 : (CC fun r => density φ r - jel n r) = (((∫ (x : Space × Space), 1 / ‖x.1 - x.2‖ * (density φ x.1 * density φ x.2)) - ∫ (x : Space × Space), 1 / ‖x.1 - x.2‖ * (density φ x.1 * jel n x.2)) - ∫ (x : Space × Space), 1 / ‖x.1 - x.2‖ * (density φ x.1 * jel n x.2)) + ∫ (x : Space × Space), 1 / ‖x.1 - x.2‖ * (jel n x.1 * jel n x.2)
  have b (f : Space → ℝ) (r) : background n r * f r = ∫ y, 1 / ‖r - y‖ * (f r * jel n y) := by
    rw [background, cell_int n fun y => 1 / ‖r - y‖, ← integral_mul_const]; congr 1; ext; /-> ⊢ 1 / ‖r - x✝‖ * jel n x✝ * f r = 1 / ‖r - x✝‖ * (f r * jel n x✝) -/ ring
  have e3 := dj.fst.2
  --> e3 : ∫ (x : Space), (fun x => ∫ (y : Space), 1 / ‖(x, y).1 - (x, y).2‖ * (density φ (x, y).1 * jel n (x, y).2)) x = ∫ (x : Space × Space), 1 / ‖x.1 - x.2‖ * (density φ x.1 * jel n x.2)
  have e4 := jj.fst.2
  --> e4 : ∫ (x : Space), (fun x => ∫ (y : Space), 1 / ‖(x, y).1 - (x, y).2‖ * (jel n (x, y).1 * jel n (x, y).2)) x = ∫ (x : Space × Space), 1 / ‖x.1 - x.2‖ * (jel n x.1 * jel n x.2)
  dsimp only at e1 e3 e4
  --> e1 : ∫ (x : Space) (y : Space), pairDensity φ x y / ‖x - y‖ = …
  --> e3 : ∫ (x : Space) (y : Space), 1 / ‖x - y‖ * (density φ x * jel n y) = …
  --> e4 : ∫ (x : Space) (y : Space), 1 / ‖x - y‖ * (jel n x * jel n y) = …
  rw [energy, cell_int]; simp only [b]
  --> ⊢ (kinetic φ + (∫ (r : Space) (r' : Space), pairDensity φ r r' / ‖r - r'‖) / 2 - ∫ (r : Space) (y : Space), 1 / ‖r - y‖ * (density φ r * jel n y)) + (∫ (r : Space) (y : Space), 1 / ‖r - y‖ * (jel n r * jel n y)) / 2 = …
  rw [e1, e2, e3, e4]; ring
end

lemma exists_cutoff {η : ℝ} (hη : 0 < η) : ∃ χ : Space → ℂ, ContDiff ℝ (⊤ : ℕ∞) χ ∧ HasCompactSupport χ ∧
    (∀ x ∈ Box 0 1, χ x = 1) ∧ |(∫ x, ‖χ x‖ ^ 2) - 1| ≤ η := by
  obtain ⟨t, t1, t0⟩ : ∃ t : ℝ, (1 + t - -t) ^ 3 < 1 + η ∧ t ∈ Ioi 0 :=
    ((((by fun_prop : Continuous fun t : ℝ => (1 + t - -t) ^ 3).tendsto 0).mono_left (nhdsWithin_le_nhds (s := Ioi 0))).eventually_lt_const
      (by simpa) |>.and self_mem_nhdsWithin).exists
  have t0 : 0 < t := t0
  let b : ContDiffBump (1 / 2 : ℝ) := ⟨1 / 2, 1 / 2 + t, by norm_num, by linarith⟩
  set χ : Space → ℝ := fun x => ∏ i, b (x i)
  have one (x) (hx : x ∈ Box 0 1) : χ x = 1 := Finset.prod_eq_one fun i _ => b.one_of_mem_closedBall (by
    --> x : Space;  hx : x ∈ Box 0 1;  i : Fin 3;  x✝ : i ∈ Finset.univ
    --> ⊢ x.ofLp i ∈ Metric.closedBall (1 / 2) b.rIn
    rw [Metric.mem_closedBall, Real.dist_eq, abs_le]; simp only [b]; /-> ⊢ -(1 / 2) ≤ x.ofLp i - 1 / 2 ∧ x.ofLp i - 1 / 2 ≤ 1 / 2 -/ constructor <;> linarith [(hx i).1, (hx i).2])
  have zero (x) (hx : x ∉ Box (-t) (1 + t)) : χ x = 0 := by
    obtain ⟨i, hi⟩ := not_forall.1 hx
    --> i : Fin 3;  hi : x.ofLp i ∉ Icc (-t) (1 + t)
    refine Finset.prod_eq_zero (Finset.mem_univ i) (b.zero_of_le_dist (not_lt.1 fun h => hi ?_))
    --> h : dist (x.ofLp i) (1 / 2) < b.rOut  ⊢ x.ofLp i ∈ Icc (-t) (1 + t)
    rw [Real.dist_eq, abs_lt] at h; simp only [b] at h; /-> h : -(1 / 2 + t) < x.ofLp i - 1 / 2 ∧ x.ofLp i - 1 / 2 < 1 / 2 + t -/ constructor <;> linarith [h.1, h.2]
  have sm : ContDiff ℝ (⊤ : ℕ∞) fun x => (χ x : ℂ) :=
    Complex.ofRealCLM.contDiff.comp (f := χ) (contDiff_prod (f := fun i (x : Space) => b (x i)) fun i _ =>
      b.contDiff.comp (f := fun x : Space => x i) (by fun_prop))
  have cs : HasCompactSupport fun x => (χ x : ℂ) := .intro (box_compact (-t) (1 + t)) fun x hx => by simp [zero x hx]
  have i := hasInt (Sch.good (f := fun x => (χ x : ℂ)) ⟨cs.toSchwartzMap sm, rfl⟩).sq.int
  --> i : HasInt (fun x => ‖↑(χ x)‖ ^ 2) (∫ (x : Space), ‖↑(χ x)‖ ^ 2)
  refine ⟨_, sm, cs, fun x hx => by simp [one x hx], ?_⟩
  --> ⊢ |(∫ (x : Space), ‖↑(χ x)‖ ^ 2) - 1| ≤ η
  have l1 := (box_int zero_le_one).le i fun x => by
    --> x : Space  ⊢ box 0 1 x ≤ ‖↑(χ x)‖ ^ 2
    by_cases hx : x ∈ Box 0 1 <;> simp [box, hx, one, sq_nonneg]
  --> l1 : (1 - 0) ^ 3 ≤ ∫ (x : Space), ‖↑(χ x)‖ ^ 2
  have l2 := i.le (box_int (by linarith : -t ≤ 1 + t)) fun x => by
    --> x : Space  ⊢ ‖↑(χ x)‖ ^ 2 ≤ box (-t) (1 + t) x
    by_cases hx : x ∈ Box (-t) (1 + t) <;> simp [box, hx, zero]
    --> hx : x ∈ Box (-t) (1 + t)  ⊢ |χ x| ≤ 1
    rw [abs_of_nonneg (Finset.prod_nonneg fun _ _ => b.nonneg)]
    --> ⊢ ∏ i, ↑b (x.ofLp i) ≤ 1
    exact Finset.prod_le_one (fun _ _ => b.nonneg) fun _ _ => b.le_one
  --> l2 : ∫ (x : Space), ‖↑(χ x)‖ ^ 2 ≤ (1 + t - -t) ^ 3
  rw [abs_le]; /-> ⊢ -η ≤ (∫ (x : Space), ‖↑(χ x)‖ ^ 2) - 1 ∧ (∫ (x : Space), ‖↑(χ x)‖ ^ 2) - 1 ≤ η -/ constructor <;> linarith

lemma exists_rep {l η δ : ℝ} (hl : 0 < l) (e : (l * side) ^ 3 = 3 / (8 * π)) (hη : 0 < η) (hδ : 0 < δ) :
    ∀ᶠ n : ℕ in atTop, ∀ φ, AreOrbitals n φ → ∃ c, Rep (mom l φ) c ∧ ∃ x y, |x| ≤ η ∧ |y| ≤ η ∧
      ∫ q, ‖c q‖ ^ 2 = 3 / (8 * π) * n ^ 3 * (1 + x) ∧ ∫ q, (1 - bl δ q) * ‖c q‖ ^ 2 = 3 / (8 * π) * n ^ 3 * y := by
  obtain ⟨χ, sm, cs, one, hx⟩ := exists_cutoff hη
  --> χ : Space → ℂ;  sm : ContDiff ℝ (↑⊤) χ;  cs : HasCompactSupport χ;  one : ∀ x ∈ Box 0 1, χ x = 1
  --> hx : |(∫ (x : Space), ‖χ x‖ ^ 2) - 1| ≤ η
  have s := side_pos
  --> s : 0 < side
  have g : Good (𝓕 χ) := (Sch.ft ⟨cs.toSchwartzMap sm, rfl⟩).good
  have := g.sm.measurable
  --> this : Measurable (𝓕 χ)
  have t : Tendsto (fun n : ℕ => ∫ ξ, (1 - bl (l * (side * n) * δ) ξ) * ‖𝓕 χ ξ‖ ^ 2) atTop (𝓝 (∫ _ : Space, (0 : ℝ))) := by
    refine tendsto_integral_of_dominated_convergence _ (fun n => Measurable.aestronglyMeasurable (by fun_prop)) g.sq.int
      (fun n => .of_forall fun ξ => by unfold bl; split_ifs <;> simp) (.of_forall fun ξ => tendsto_const_nhds.congr' ?_)
    --> ξ : Space  ⊢ (fun x => 0) =ᶠ[atTop] fun n => (1 - bl (l * (side * ↑n) * δ) ξ) * ‖𝓕 χ ξ‖ ^ 2
    filter_upwards [(((tendsto_natCast_atTop_atTop.const_mul_atTop s).const_mul_atTop hl).atTop_mul_const hδ).eventually_gt_atTop ‖ξ‖] with n hn
    --> n : ℕ;  hn : ‖ξ‖ < l * (side * ↑n) * δ  ⊢ 0 = (1 - bl (l * (side * ↑n) * δ) ξ) * ‖𝓕 χ ξ‖ ^ 2
    simp [bl, hn]
  --> t : Tendsto (fun n => ∫ (ξ : Space), (1 - bl (l * (side * ↑n) * δ) ξ) * ‖𝓕 χ ξ‖ ^ 2) atTop (𝓝 (∫ (x : Space), 0))
  filter_upwards [t.abs.eventually_le_const (by simpa using hη : |∫ _ : Space, (0 : ℝ)| < η), eventually_gt_atTop 0] with n hy n0 φ h
  --> n : ℕ;  hy : |∫ (ξ : Space), (1 - bl (l * (side * ↑n) * δ) ξ) * ‖𝓕 χ ξ‖ ^ 2| ≤ η;  n0 : 0 < n
  --> φ : Fin (n ^ 3) → Orbital;  h : AreOrbitals n φ
  have L0 : 0 < side * n := by positivity
  have V : 3 / (8 * π) * n ^ 3 = (l * (side * n)) ^ 3 := by rw [← e]; /-> ⊢ (l * side) ^ 3 * ↑n ^ 3 = (l * (side * ↑n)) ^ 3 -/ ring
  have supp := h.2.1
  --> supp : ∀ (a : Fin (n ^ 3)) (s : Fin 2) (r : Space), φ a s r ≠ 0 → ∀ (k : Fin 3), r.ofLp k ∈ Icc 0 (side * ↑n)
  generalize side * n = L at *
  --> L : ℝ;  hy : |∫ (ξ : Space), (1 - bl (l * L * δ) ξ) * ‖𝓕 χ ξ‖ ^ 2| ≤ η;  L0 : 0 < L
  --> V : 3 / (8 * π) * ↑n ^ 3 = (l * L) ^ 3
  --> supp : ∀ (a : Fin (n ^ 3)) (s : Fin 2) (r : Space), φ a s r ≠ 0 → ∀ (k : Fin 3), r.ofLp k ∈ Icc 0 L
  have S : Sch fun x => χ (L⁻¹ • x) := ⟨(cs.comp_smul (inv_ne_zero L0.ne')).toSchwartzMap (sm.comp (by fun_prop)), rfl⟩
  have sc (ξ) : 𝓕 (fun x => χ (L⁻¹ • x)) ξ = L ^ 3 • 𝓕 χ (L • ξ) := by
    have := Measure.integral_comp_inv_smul_of_nonneg volume (fun x => ee x (L • ξ) * χ x) L0.le
    --> this : ∫ (x : Space), ee (L⁻¹ • x) (L • ξ) * χ (L⁻¹ • x) = L ^ Module.finrank ℝ Space • ∫ (x : Space), ee x (L • ξ) * χ x
    simp only [finrank_euclideanSpace_fin] at this
    --> this : ∫ (x : Space), ee (L⁻¹ • x) (L • ξ) * χ (L⁻¹ • x) = L ^ 3 • ∫ (x : Space), ee x (L • ξ) * χ x
    rw [ft_eq, ft_eq, ← this]; /-> ⊢ ∫ (x : Space), ee x ξ * χ (L⁻¹ • x) = ∫ (x : Space), ee (L⁻¹ • x) (L • ξ) * χ (L⁻¹ • x) -/ simp only [ee, real_inner_smul_left, real_inner_smul_right, mul_inv_cancel_left₀ L0.ne']
  set c := fun q => (√(l ^ 3) : ℝ) * conj (FT l (fun x => χ (L⁻¹ • x)) (0 - q)) with hc
  have G := ((good_FT S hl).flip 0).conj
  --> G : Good fun x => (starRingEnd ℂ) (FT l (fun x => χ (L⁻¹ • x)) (0 - x))
  have key (f : ℝ → ℝ) : ∫ q, f (l * L * ‖q‖) * ‖c q‖ ^ 2 = (l * L) ^ 3 * ∫ ξ, f ‖ξ‖ * ‖𝓕 χ ξ‖ ^ 2 := by
    have := Measure.integral_comp_smul_of_nonneg volume (fun ξ => f ‖ξ‖ * ‖𝓕 χ ξ‖ ^ 2) (l * L) (hR := by positivity)
    --> this : ∫ (x : Space), f ‖(l * L) • x‖ * ‖𝓕 χ ((l * L) • x)‖ ^ 2 = ((l * L) ^ Module.finrank ℝ Space)⁻¹ • ∫ (x : Space), f ‖x‖ * ‖𝓕 χ x‖ ^ 2
    rw [← integral_neg_eq_self]
    --> ⊢ ∫ (x : Space), f (l * L * ‖-x‖) * ‖c (-x)‖ ^ 2 = (l * L) ^ 3 * ∫ (ξ : Space), f ‖ξ‖ * ‖𝓕 χ ξ‖ ^ 2
    refine Eq.trans ?_ ((congrArg ((l * L) ^ 6 * ·) this).trans (by simp; /-> ⊢ (l * L) ^ 6 * (((l * L) ^ 3)⁻¹ * ∫ (x : Space), f ‖x‖ * ‖𝓕 χ x‖ ^ 2) = (l * L) ^ 3 * ∫ (x : Space), f ‖x‖ * ‖𝓕 χ x‖ ^ 2 -/ field_simp))
    --> ⊢ … = (l * L) ^ 6 * ∫ (x : Space), f ‖(l * L) • x‖ * ‖𝓕 χ ((l * L) • x)‖ ^ 2
    rw [← integral_const_mul]; congr 1; ext q
    --> q : Space
    --> ⊢ f (l * L * ‖-q‖) * ‖c (-q)‖ ^ 2 = (l * L) ^ 6 * (f ‖(l * L) • q‖ * ‖𝓕 χ ((l * L) • q)‖ ^ 2)
    simp only [hc, norm_mul, mul_pow _ _ 2, Complex.norm_conj, norm_FT _ hl, sc, Complex.norm_real, norm_eq_abs, sq_abs, norm_smul, norm_neg,
      zero_sub, neg_neg, smul_smul, mul_comm L l, abs_of_pos hl, abs_of_pos L0, sq_sqrt (pow_pos hl 3).le]
    --> ⊢ f (l * L * ‖q‖) * (l ^ 3 * (l ^ 3 * ((L ^ 3) ^ 2 * ‖𝓕 χ ((l * L) • q)‖ ^ 2))) = (l * L) ^ 6 * (f (l * L * ‖q‖) * ‖𝓕 χ ((l * L) • q)‖ ^ 2)
    ring
  refine ⟨c, ⟨G.mono (G.sm.const_mul _) _ fun _ => (norm_mul _ _).le, fun a s k => ?_⟩, _, _, hx, hy, ?_, ?_⟩
  --> a : Fin (n ^ 3);  s : Fin 2;  k : Space  ⊢ ∫ (q : Space), c q * mom l φ a s (k - q) = mom l φ a s k
  · rw [← integral_sub_left_eq_self _ _ k]
    --> ⊢ ∫ (x : Space), c (k - x) * mom l φ a s (k - (k - x)) ∂volume = mom l φ a s k
    simp only [hc, sub_sub_cancel, zero_sub, neg_sub, mul_assoc, integral_const_mul, mul_comm (conj _), mom]
    --> ⊢ ↑√(l ^ 3) * ∫ (a_1 : Space), FT l (φ a s) a_1 * (starRingEnd ℂ) (FT l (fun x => χ (L⁻¹ • x)) (a_1 - k)) ∂volume = FT l (φ a s) k
    rw [FT_prod (orb_sch h a s) S hl, FT]; congr 1
    --> ⊢ 𝓕 (fun x => φ a s x * (starRingEnd ℂ) (χ (L⁻¹ • x))) (l • k) = 𝓕 (φ a s) (l • k)
    refine congrArg (fun f : Space → ℂ => 𝓕 f (l • k)) (funext fun x => ?_)
    --> x : Space  ⊢ φ a s x * (starRingEnd ℂ) (χ (L⁻¹ • x)) = φ a s x
    by_cases z : φ a s x = 0
    --> z : φ a s x = 0
    · simp [z]
    --> z : ¬φ a s x = 0
    rw [one _ fun i => ?_]; /-> ⊢ φ a s x * (starRingEnd ℂ) 1 = φ a s x -/ simp
    --> i : Fin 3  ⊢ (L⁻¹ • x).ofLp i ∈ Icc 0 1
    have := supp a s x z i
    --> this : x.ofLp i ∈ Icc 0 L
    exact ⟨mul_nonneg (inv_pos.2 L0).le this.1, (inv_mul_le_one₀ L0).2 this.2⟩
  --> ⊢ ∫ (q : Space), ‖c q‖ ^ 2 = 3 / (8 * π) * ↑n ^ 3 * (1 + ((∫ (x : Space), ‖χ x‖ ^ 2) - 1))
  · have p : ∫ ξ, ‖𝓕 χ ξ‖ ^ 2 = ∫ x, ‖χ x‖ ^ 2 := (cs.toSchwartzMap sm).integral_norm_sq_fourier
    simpa [V, p] using key fun _ => 1
  --> ⊢ … = 3 / (8 * π) * ↑n ^ 3 * ∫ (ξ : Space), (1 - bl (l * L * δ) ξ) * ‖𝓕 χ ξ‖ ^ 2
  · have := key fun r => 1 - if r < l * L * δ then 1 else 0
    --> this : ∫ (q : Space), (1 - if l * L * ‖q‖ < l * L * δ then 1 else 0) * ‖c q‖ ^ 2 = (l * L) ^ 3 * ∫ (ξ : Space), (1 - if ‖ξ‖ < l * L * δ then 1 else 0) * ‖𝓕 χ ξ‖ ^ 2
    simpa only [V, bl, mul_lt_mul_iff_right₀ (mul_pos hl L0)] using this

/-- A certificate gives the claim. -/
theorem claim_of_cert {a : Amp} {w n₀ : Space → ℝ} {R κ μ e b : ℝ} (h : Cert a w n₀ R) (κ0 : 0 < κ)
    (hκ : (κ * side) ^ 3 = 3 * π ^ 2) (sign : ∀ᵐ k, 0 ≤ (1 - 2 * bl 1 k) * (κ / 2 * ‖k‖ ^ 2 - μ - field a w n₀ R k))
    (val : 4 * π / 3 * e ≤ κ / 2 * (∫ k, ‖k‖ ^ 2 * bl 1 k) - (∫ k, field a w n₀ R k * bl 1 k) - (∫ k, beta a w n₀ 0 k * n₀ k) / 2)
    (hb : b < κ * e) : Claim b := by
  obtain ⟨ε, ε0, hε⟩ := exists_pos_mul_lt (sub_pos.2 ((div_lt_iff₀' κ0).2 hb)) (1 / 2 + 3 / (8 * π) + 1)
  --> ε : ℝ;  ε0 : 0 < ε;  hε : (1 / 2 + 3 / (8 * π) + 1) * ε < e - b / κ
  obtain ⟨δ, hδ, C, H⟩ := h.lower sign val ε0
  --> δ : ℝ;  hδ : 0 < δ;  C : ℝ
  --> H : ∀ (N : ℕ) (u : Fin N → Orbital) (c : Space → ℂ), Fam u → Rep u c → Integrable (fun k => ‖k‖ ^ 2 * density u k) volume → ((μ - ε / 2) * ↑N + (8 * π / 3 * (e - μ) - ε) * ∫ (q : Space), ‖c q‖ ^ 2) - C * ∫ (q : Space), (1 - bl δ q) * ‖c q‖ ^ 2 ≤ (κ / 2 * ∫ (k : Space), ‖k‖ ^ 2 * density u k) - XX u / 2
  obtain ⟨η, η0, hη⟩ := exists_pos_mul_lt ε0 (|e - μ - ε * (3 / (8 * π))| + |C * (3 / (8 * π))|)
  --> η : ℝ;  η0 : 0 < η;  hη : (|e - μ - ε * (3 / (8 * π))| + |C * (3 / (8 * π))|) * η < ε
  have hl : 0 < κ / (2 * π) := by positivity
  filter_upwards [exists_rep hl (by rw [div_mul_eq_mul_div, div_pow, hκ]; field_simp; norm_num) η0 hδ] with n hn φ hφ
  --> n : ℕ
  --> hn : ∀ (φ : Fin (n ^ 3) → Orbital), AreOrbitals n φ → ∃ c, Rep (mom (κ / (2 * π)) φ) c ∧ ∃ x y, |x| ≤ η ∧ |y| ≤ η ∧ ∫ (q : Space), ‖c q‖ ^ 2 = 3 / (8 * π) * ↑n ^ 3 * (1 + x) ∧ ∫ (q : Space), (1 - bl δ q) * ‖c q‖ ^ 2 = 3 / (8 * π) * ↑n ^ 3 * y
  --> φ : Fin (n ^ 3) → Orbital;  hφ : AreOrbitals n φ  ⊢ ↑n ^ 3 * b ≤ energy n φ
  obtain ⟨c, r, x, y, hx, hy, e1, e2⟩ := hn φ hφ
  --> c : Space → ℂ;  r : Rep (mom (κ / (2 * π)) φ) c;  x y : ℝ;  hx : |x| ≤ η;  hy : |y| ≤ η
  --> e1 : ∫ (q : Space), ‖c q‖ ^ 2 = 3 / (8 * π) * ↑n ^ 3 * (1 + x)
  --> e2 : ∫ (q : Space), (1 - bl δ q) * ‖c q‖ ^ 2 = 3 / (8 * π) * ↑n ^ 3 * y
  have k := orb_kin hφ hl
  --> k : HasInt (fun k => ‖k‖ ^ 2 * density (mom (κ / (2 * π)) φ) k) (2 * kinetic φ / (2 * π * (κ / (2 * π))) ^ 2)
  have l := H _ _ c (orb_fam hφ hl) r k.1
  --> l : ((μ - ε / 2) * ↑(n ^ 3) + (8 * π / 3 * (e - μ) - ε) * ∫ (q : Space), ‖c q‖ ^ 2) - C * ∫ (q : Space), (1 - bl δ q) * ‖c q‖ ^ 2 ≤ (κ / 2 * ∫ (k : Space), ‖k‖ ^ 2 * density (mom (κ / (2 * π)) φ) k) - XX (mom (κ / (2 * π)) φ) / 2
  rw [e1, e2, k.2] at l
  --> l : (μ - ε / 2) * ↑(n ^ 3) + (8 * π / 3 * (e - μ) - ε) * (3 / (8 * π) * ↑n ^ 3 * (1 + x)) - C * (3 / (8 * π) * ↑n ^ 3 * y) ≤ κ / 2 * (2 * kinetic φ / (2 * π * (κ / (2 * π))) ^ 2) - XX (mom (κ / (2 * π)) φ) / 2
  have d := CC_nonneg ((good_density fun a s => (orb_sch hφ a s).good).sub (good_jel n))
  --> d : 0 ≤ CC fun x => density φ x - jel n x
  have sm (A : ℝ) {z : ℝ} (hz : |z| ≤ η) := abs_le.1 ((abs_mul A z).trans_le (mul_le_mul_of_nonneg_left hz (abs_nonneg A)))
  --> sm : ∀ (A : ℝ) {z : ℝ}, |z| ≤ η → -(|A| * η) ≤ A * z ∧ A * z ≤ |A| * η
  have m : b / κ ≤ e - ε * (1 / 2 + 3 / (8 * π)) + (e - μ - ε * (3 / (8 * π))) * x - C * (3 / (8 * π)) * y := by
    linarith [(sm (e - μ - ε * (3 / (8 * π))) hx).1, (sm (C * (3 / (8 * π))) hy).2]
  rw [energy_eq hφ hl]
  --> ⊢ ↑n ^ 3 * b ≤ kinetic φ - π * (κ / (2 * π)) * XX (mom (κ / (2 * π)) φ) + (CC fun r => density φ r - jel n r) / 2
  refine le_add_of_le_of_nonneg ?_ (by linarith)
  --> ⊢ ↑n ^ 3 * b ≤ kinetic φ - π * (κ / (2 * π)) * XX (mom (κ / (2 * π)) φ)
  refine (mul_le_mul_of_nonneg_left ((div_le_iff₀' κ0).1 m) (by positivity)).trans ?_
  --> ⊢ ↑n ^ 3 * (κ * (e - ε * (1 / 2 + 3 / (8 * π)) + (e - μ - ε * (3 / (8 * π))) * x - C * (3 / (8 * π)) * y)) ≤ …
  refine Eq.trans_le ?_ ((mul_le_mul_of_nonneg_left l κ0.le).trans_eq ?_)
  --> ⊢ … = κ * ((μ - ε / 2) * ↑(n ^ 3) + (8 * π / 3 * (e - μ) - ε) * (3 / (8 * π) * ↑n ^ 3 * (1 + x)) - C * (3 / (8 * π) * ↑n ^ 3 * y))
  · push_cast; field_simp; /-> ⊢ ↑n ^ 3 * (e * 2 * 8 * π - ε * (8 * π + 2 * 3) + 2 * (8 * π * (e - μ) - ε * 3) * x - 2 * 3 * C * y) = ↑n ^ 3 * (8 * π * (2 * μ - ε) + 2 * (8 * π * (e - μ) - ε * 3) * (1 + x) - 2 * 3 * C * y) -/ ring
  --> ⊢ κ * (κ / 2 * (2 * kinetic φ / (2 * π * (κ / (2 * π))) ^ 2) - XX (mom (κ / (2 * π)) φ) / 2) = …
  · field_simp

end HF
end

/-! ## The potential of a uniform ball -/
noncomputable section
namespace HF
open MeasureTheory Real Set Filter Topology

lemma radial {f F : ℝ → ℝ} {R : ℝ} (hR : 0 ≤ R) (c : ContinuousOn F (Icc 0 R)) (d : ∀ x ∈ Ioo 0 R, HasDerivAt F (x ^ 2 * f x) x)
    (p : ∀ x ∈ Ioo 0 R, 0 ≤ f x) : ∫ k : Space, f ‖k‖ * bl R k = 4 * π * (F R - F 0) := by
  have i := intervalIntegral.integrableOn_deriv_of_nonneg c d fun x hx => mul_nonneg (sq_nonneg x) (p x hx)
  --> i : IntegrableOn (fun x => x ^ 2 * f x) (Ioc 0 R) volume
  rw [← intervalIntegral.integral_eq_sub_of_hasDerivAt_of_le hR c d ((intervalIntegrable_iff_integrableOn_Ioc_of_le hR).2 i),
    intervalIntegral.integral_of_le hR, integral_Ioc_eq_integral_Ioo, ← Ioi_inter_Iio, ← setIntegral_indicator measurableSet_Iio]
  --> ⊢ ∫ (k : Space), f ‖k‖ * bl R k = 4 * π * ∫ (x : ℝ) in Ioi 0, (Iio R).indicator (fun t => t ^ 2 * f t) x ∂volume
  refine (integral_fun_norm_addHaar (volume : Measure Space) fun r => f r * if r < R then 1 else 0).trans ?_
  --> ⊢ Module.finrank ℝ Space • volume.real (Metric.ball 0 1) • ∫ (y : ℝ) in Ioi 0, y ^ (Module.finrank ℝ Space - 1) • (f y * if y < R then 1 else 0) = …
  simp [measureReal_def, indicator, ENNReal.toReal_ofReal (by positivity : 0 ≤ π * 4 / 3)]; /-> ⊢ 3 * (π * 4 / 3 * ∫ (y : ℝ) in Ioi 0, if y < R then y ^ 2 * f y else 0) = 4 * π * ∫ (x : ℝ) in Ioi 0, if x < R then x ^ 2 * f x else 0 ∂volume -/ ring

lemma sq_bl_int {R : ℝ} (hR : 0 < R) : HasInt (fun k : Space => ‖k‖ ^ 2 * bl R k) (4 * π / 5 * R ^ 5) := by
  have := radial (f := fun r => r ^ 2) (F := fun r => r ^ 5 / 5) hR.le (by fun_prop)
    (fun x _ => ((hasDerivAt_pow 5 x).div_const 5).congr_deriv (by simp; ring)) fun x _ => sq_nonneg x
  --> this : ∫ (k : Space), ‖k‖ ^ 2 * bl R k = 4 * π * (R ^ 5 / 5 - 0 ^ 5 / 5)
  have e : ∫ k : Space, ‖k‖ ^ 2 * bl R k = 4 * π / 5 * R ^ 5 := by rw [this]; /-> ⊢ 4 * π * (R ^ 5 / 5 - 0 ^ 5 / 5) = 4 * π / 5 * R ^ 5 -/ ring
  exact ⟨.of_integral_ne_zero (by rw [e]; positivity), e⟩

lemma inv_bl_int {R : ℝ} (hR : 0 < R) : HasInt (fun k : Space => 1 / ‖k‖ * bl R k) (2 * π * R ^ 2) := by
  have := radial (f := fun r => 1 / r) (F := fun r => r ^ 2 / 2) hR.le (by fun_prop)
    (fun x hx => ((hasDerivAt_pow 2 x).div_const 2).congr_deriv (by have := hx.1; simp; field_simp)) fun x hx => by have := hx.1; /-> x : ℝ;  hx : x ∈ Ioo 0 R;  this : 0 < x  ⊢ 0 ≤ 1 / x -/ positivity
  --> this : ∫ (k : Space), 1 / ‖k‖ * bl R k = 4 * π * (R ^ 2 / 2 - 0 ^ 2 / 2)
  have e : ∫ k : Space, 1 / ‖k‖ * bl R k = 2 * π * R ^ 2 := by rw [this]; /-> ⊢ 4 * π * (R ^ 2 / 2 - 0 ^ 2 / 2) = 2 * π * R ^ 2 -/ ring
  exact ⟨.of_integral_ne_zero (by rw [e]; positivity), e⟩

lemma ftc_except {F f : ℝ → ℝ} {a b : ℝ} (r : ℝ) (hab : a ≤ b) (c : ContinuousOn F (Icc a b))
    (d : ∀ x ∈ Ioo a b, x ≠ r → HasDerivAt F (f x) x ∧ 0 ≤ f x) : ∫⁻ x in Ioo a b, .ofReal (f x) = .ofReal (F b - F a) ∧ 0 ≤ F b - F a := by
  have k {x y : ℝ} (h1 : a ≤ x) (h2 : x ≤ y) (h3 : y ≤ b) (h : r ∉ Ioo x y) := ftc h2 (c.mono (Icc_subset_Icc h1 h3))
    (fun z hz => (d z (Ioo_subset_Ioo h1 h3 hz) fun e => h (e ▸ hz)).1) fun z hz => (d z (Ioo_subset_Ioo h1 h3 hz) fun e => h (e ▸ hz)).2
  --> k : ∀ {x y : ℝ}, a ≤ x → x ≤ y → y ≤ b → r ∉ Ioo x y → ∫⁻ (x : ℝ) in Ioo x y, ENNReal.ofReal (f x) = ENNReal.ofReal (F y - F x) ∧ 0 ≤ F y - F x
  by_cases h : r ∈ Ioo a b
  --> h : r ∈ Ioo a b
  · have k1 := k le_rfl h.1.le h.2.le (by simp)
    --> k1 : ∫⁻ (x : ℝ) in Ioo a r, ENNReal.ofReal (f x) = ENNReal.ofReal (F r - F a) ∧ 0 ≤ F r - F a
    have k2 := k h.1.le h.2.le le_rfl (by simp)
    --> k2 : ∫⁻ (x : ℝ) in Ioo r b, ENNReal.ofReal (f x) = ENNReal.ofReal (F b - F r) ∧ 0 ≤ F b - F r
    refine ⟨?_, by linarith [k1.2, k2.2]⟩
    --> ⊢ ∫⁻ (x : ℝ) in Ioo a b, ENNReal.ofReal (f x) = ENNReal.ofReal (F b - F a)
    rw [← Ioc_union_Ioo_eq_Ioo h.1.le h.2, lintegral_union measurableSet_Ioo (disjoint_left.2 fun x h1 h2 => h1.2.not_gt h2.1),
      ← setLIntegral_congr Ioo_ae_eq_Ioc, k1.1, k2.1, ← ENNReal.ofReal_add k1.2 k2.2]
    --> ⊢ ENNReal.ofReal (F r - F a + (F b - F r)) = ENNReal.ofReal (F b - F a)
    congr 1; /-> ⊢ F r - F a + (F b - F r) = F b - F a -/ ring
  --> h : r ∉ Ioo a b
  · exact k le_rfl hab le_rfl h

/-- `π` times the potential at radius `r` of the ball of radius `R`. -/
def bp (r R : ℝ) : ℝ := R + (R + r) / (2 * r) * ((R - r) * log (R + r) - (R - r) * log (R - r))

lemma log_gap {r R : ℝ} (hr : 0 < r) (hR : 0 < R) (h : R ≠ r) : 0 ≤ log (R + r) - log (R - r) := by
  rw [sub_nonneg, ← log_abs (R - r)]
  --> ⊢ log |R - r| ≤ log (R + r)
  exact log_le_log (abs_pos.2 (sub_ne_zero.2 h)) (abs_le.2 ⟨by linarith, by linarith⟩)

lemma ball_pot {k : Space} (hr : 0 < ‖k‖) {R : ℝ} (hR : 0 ≤ R) : ∫ l, vv (k - l) * bl R l = bp ‖k‖ R / π := by
  have b := bipolar (fun x d => .ofReal (1 / (2 * π ^ 2 * d) * if x < R then 1 else 0))
    (ENNReal.measurable_ofReal.comp (Measurable.mul (by fun_prop) (.ite (measurableSet_lt measurable_fst measurable_const) measurable_const measurable_const))) k
  --> b : ∫⁻ (l : Space), ENNReal.ofReal (1 / (2 * π ^ 2 * ‖k - l‖ ^ 2) * if ‖l‖ < R then 1 else 0) = ∫⁻ (R_1 : ℝ) in Ioi 0, ENNReal.ofReal (2 * π * R_1 ^ 2) * ∫⁻ (c : ℝ) in Ioo (-1) 1, ENNReal.ofReal (1 / (2 * π ^ 2 * (R_1 ^ 2 + ‖k‖ ^ 2 - 2 * ‖k‖ * (R_1 * c))) * if R_1 < R then 1 else 0)
  generalize ‖k‖ = r at *
  --> r : ℝ;  hr : 0 < r
  --> b : … = ∫⁻ (R_1 : ℝ) in Ioi 0, ENNReal.ofReal (2 * π * R_1 ^ 2) * ∫⁻ (c : ℝ) in Ioo (-1) 1, ENNReal.ofReal (1 / (2 * π ^ 2 * (R_1 ^ 2 + r ^ 2 - 2 * r * (R_1 * c))) * if R_1 < R then 1 else 0)
  --> ⊢ ∫ (l : Space), vv (k - l) * bl R l = bp r R / π
  have f := ftc_except (F := fun x => bp r x / π) (f := fun x => x / (π * r) * (log (x + r) - log (x - r))) r hR
    (by
      --> ⊢ ContinuousOn (fun x => bp r x / π) (Icc 0 R)
      refine (continuousOn_id.add (ContinuousOn.mul (by fun_prop) (ContinuousOn.sub ?_ ?_))).div_const π
      --> ⊢ ContinuousOn (fun x => (x - r) * log (x + r)) (Icc 0 R)
      · exact ContinuousOn.mul (by fun_prop) (ContinuousOn.log (by fun_prop) fun x hx => by have := hx.1; /-> x : ℝ;  hx : x ∈ Icc 0 R;  this : 0 ≤ x  ⊢ x + r ≠ 0 -/ positivity)
      --> ⊢ ContinuousOn (fun x => (x - r) * log (x - r)) (Icc 0 R)
      · exact (continuous_mul_log.comp (continuous_sub_right r)).continuousOn) fun x hx ne => by
    --> x : ℝ;  hx : x ∈ Ioo 0 R;  ne : x ≠ r
    --> ⊢ HasDerivAt (fun x => bp r x / π) (x / (π * r) * (log (x + r) - log (x - r))) x ∧ 0 ≤ x / (π * r) * (log (x + r) - log (x - r))
    have := hx.1
    --> this : 0 < x
    have n := sub_ne_zero.2 ne
    --> n : x - r ≠ 0
    have p := (hasDerivAt_id' x).add_const r
    --> p : HasDerivAt (fun x => x + r) 1 x
    have m := (hasDerivAt_id' x).sub_const r
    --> m : HasDerivAt (fun x => x - r) 1 x
    refine ⟨(((hasDerivAt_id' x).add ((p.div_const (2 * r)).mul ((m.mul (p.log (by positivity))).sub (m.mul (m.log n))))).div_const π).congr_deriv ?_,
      mul_nonneg (by positivity) (log_gap hr this ne)⟩
    --> ⊢ (1 + (1 / (2 * r) * (((fun x => x - r) * fun y => log (y + r)) - (fun x => x - r) * fun y => log (y - r)) x + (x + r) / (2 * r) * (1 * log (x + r) + (x - r) * (1 / (x + r)) - (1 * log (x - r) + (x - r) * (1 / (x - r)))))) / π = …
    simp only [Pi.sub_apply, Pi.mul_apply]; field_simp; /-> ⊢ 2 * r + ((x - r) * (log (x + r) - log (x - r)) + ((x + r) * log (x + r) + (x - r) - (x + r) * (log (x - r) + 1))) = 2 * x * (log (x + r) - log (x - r)) -/ ring
  --> f : ∫⁻ (x : ℝ) in Ioo 0 R, ENNReal.ofReal (x / (π * r) * (log (x + r) - log (x - r))) = ENNReal.ofReal (bp r R / π - bp r 0 / π) ∧ 0 ≤ bp r R / π - bp r 0 / π
  rw [show bp r 0 = 0 by simp [bp], zero_div, sub_zero] at f
  --> f : … = ENNReal.ofReal (bp r R / π) ∧ 0 ≤ bp r R / π
  rw [integral_eq_lintegral_of_nonneg_ae (.of_forall fun l => mul_nonneg (vv_nonneg _) (bl_nonneg _ _)) (ker_vv.int1 (good_bl R) k).1,
    ← ENNReal.toReal_ofReal f.2, ← f.1, ← Iio_inter_Ioi, ← setLIntegral_indicator measurableSet_Iio]
  --> ⊢ (∫⁻ (a : Space), ENNReal.ofReal (vv (k - a) * bl R a)).toReal = (∫⁻ (a : ℝ) in Ioi 0, (Iio R).indicator (fun x => ENNReal.ofReal (x / (π * r) * (log (x + r) - log (x - r)))) a).toReal
  congr 1
  --> ⊢ ∫⁻ (a : Space), … = ∫⁻ (a : ℝ) in Ioi 0, …
  refine b.trans (setLIntegral_congr_fun_ae measurableSet_Ioi ?_)
  --> ⊢ ∀ᵐ (x : ℝ), x ∈ Ioi 0 → ENNReal.ofReal (2 * π * x ^ 2) * ∫⁻ (c : ℝ) in Ioo (-1) 1, ENNReal.ofReal (1 / (2 * π ^ 2 * (x ^ 2 + r ^ 2 - 2 * r * (x * c))) * if x < R then 1 else 0) = (Iio R).indicator … x
  filter_upwards [Measure.ae_ne volume r] with x ne (x0 : 0 < x)
  --> x : ℝ;  ne : x ≠ r;  x0 : 0 < x
  by_cases h : x < R
  swap; /-> h : ¬x < R -/ simp [h]
  --> h : x < R
  have pos (c) (hc : c ∈ Icc (-1 : ℝ) 1) : 0 < x ^ 2 + r ^ 2 - 2 * r * (x * c) := by
    nlinarith [sq_pos_of_ne_zero (sub_ne_zero.2 ne), hc.2, mul_pos hr x0]
  rw [indicator_of_mem (show x ∈ Iio R from h), if_pos h, ftc' (F := fun c => log (x ^ 2 + r ^ 2 - 2 * r * (x * c)) / (-(4 * π ^ 2 * r * x)))
    (by norm_num) (fun c hc => ?_) (fun c hc => by have := pos c hc; positivity), ← ENNReal.ofReal_mul (by positivity)]
  --> ⊢ ENNReal.ofReal (2 * π * x ^ 2 * (log (x ^ 2 + r ^ 2 - 2 * r * (x * 1)) / -(4 * π ^ 2 * r * x) - log (x ^ 2 + r ^ 2 - 2 * r * (x * -1)) / -(4 * π ^ 2 * r * x))) = …
  · rw [show x ^ 2 + r ^ 2 - 2 * r * (x * 1) = (x - r) ^ 2 by ring, show x ^ 2 + r ^ 2 - 2 * r * (x * -1) = (x + r) ^ 2 by ring, log_pow, log_pow]
    --> ⊢ ENNReal.ofReal (2 * π * x ^ 2 * (↑2 * log (x - r) / -(4 * π ^ 2 * r * x) - ↑2 * log (x + r) / -(4 * π ^ 2 * r * x))) = …
    congr 1; push_cast; field_simp; /-> ⊢ 2 ^ 2 * (-log (x - r) - -log (x + r)) = 4 * (log (x + r) - log (x - r)) -/ ring
  --> c : ℝ;  hc : c ∈ Icc (-1) 1
  --> ⊢ HasDerivAt (fun c => log (x ^ 2 + r ^ 2 - 2 * r * (x * c)) / -(4 * π ^ 2 * r * x)) (… * 1) c
  · refine ((((((hasDerivAt_id' c).const_mul x).const_mul (2 * r)).const_sub (x ^ 2 + r ^ 2)).log (pos c hc).ne').div_const _).congr_deriv ?_
    --> ⊢ -(2 * r * (x * 1)) / (x ^ 2 + r ^ 2 - 2 * r * (x * c)) / -(4 * π ^ 2 * r * x) = … * 1
    have := pos c hc
    --> this : 0 < x ^ 2 + r ^ 2 - 2 * r * (x * c)
    generalize x ^ 2 + r ^ 2 - 2 * r * (x * c) = D at *
    --> D : ℝ;  this : 0 < D  ⊢ -(2 * r * (x * 1)) / D / -(4 * π ^ 2 * r * x) = 1 / (2 * π ^ 2 * D) * 1
    field_simp; /-> ⊢ 2 ^ 2 = 4 -/ norm_num

lemma ball_ball : ∫ k, pot (fun _ _ => 1) (bl 1) k * bl 1 k = 2 := by
  have := radial (f := fun r => bp r 1 / π) (F := fun r => (r ^ 3 / 4 + r / 4 - (1 + r) ^ 2 * (1 - r) / 8 * ((1 - r) * log (1 + r) - (1 - r) * log (1 - r))) / π)
    zero_le_one (by
      --> ⊢ ContinuousOn (fun r => (r ^ 3 / 4 + r / 4 - (1 + r) ^ 2 * (1 - r) / 8 * ((1 - r) * log (1 + r) - (1 - r) * log (1 - r))) / π) (Icc 0 1)
      refine (ContinuousOn.sub (by fun_prop) (ContinuousOn.mul (by fun_prop) (ContinuousOn.sub ?_ ?_))).div_const π
      --> ⊢ ContinuousOn (fun r => (1 - r) * log (1 + r)) (Icc 0 1)
      · exact ContinuousOn.mul (by fun_prop) (ContinuousOn.log (by fun_prop) fun x hx => by have := hx.1; /-> x : ℝ;  hx : x ∈ Icc 0 1;  this : 0 ≤ x  ⊢ 1 + x ≠ 0 -/ positivity)
      --> ⊢ ContinuousOn (fun r => (1 - r) * log (1 - r)) (Icc 0 1)
      · exact (continuous_mul_log.comp (continuous_sub_left 1)).continuousOn) (fun x ⟨x0, x1⟩ => by
      --> x : ℝ;  x✝ : x ∈ Ioo 0 1;  x0 : 0 < x;  x1 : x < 1
      --> ⊢ HasDerivAt (fun r => (r ^ 3 / 4 + r / 4 - (1 + r) ^ 2 * (1 - r) / 8 * ((1 - r) * log (1 + r) - (1 - r) * log (1 - r))) / π) (x ^ 2 * (bp x 1 / π)) x
      have n := sub_pos.2 x1
      --> n : 0 < 1 - x
      have p := (hasDerivAt_id' x).const_add 1
      --> p : HasDerivAt (fun x => 1 + x) 1 x
      have m := (hasDerivAt_id' x).const_sub 1
      --> m : HasDerivAt (fun x => 1 - x) (-1) x
      refine (((((hasDerivAt_pow 3 x).div_const 4).add ((hasDerivAt_id' x).div_const 4)).sub ((((p.pow 2).mul m).div_const 8).mul
        ((m.mul (p.log (by positivity))).sub (m.mul (m.log n.ne'))))).div_const π).congr_deriv ?_
      --> ⊢ (↑3 * x ^ (3 - 1) / 4 + 1 / 4 - ((↑2 * (1 + x) ^ (2 - 1) * 1 * (1 - x) + ((fun x => 1 + x) ^ 2) x * -1) / 8 * (((fun x => 1 - x) * fun y => log (1 + y)) - (fun x => 1 - x) * fun y => log (1 - y)) x + ((fun x => 1 + x) ^ 2 * fun x => 1 - x) x / 8 * (-1 * log (1 + x) + (1 - x) * (1 / (1 + x)) - (-1 * log (1 - x) + (1 - x) * (-1 / (1 - x)))))) / π = x ^ 2 * (bp x 1 / π)
      simp only [Pi.sub_apply, Pi.mul_apply, Pi.pow_apply, bp]; push_cast; field_simp; ring) fun x ⟨x0, x1⟩ => by
      --> x : ℝ;  x✝ : x ∈ Ioo 0 1;  x0 : 0 < x;  x1 : x < 1  ⊢ 0 ≤ bp x 1 / π
      have := ball_pot (k := ax x) (by rwa [norm_ax x0.le]) zero_le_one
      --> this : ∫ (l : Space), vv (ax x - l) * bl 1 l = bp ‖ax x‖ 1 / π
      rw [norm_ax x0.le] at this
      --> this : ∫ (l : Space), vv (ax x - l) * bl 1 l = bp x 1 / π
      exact this ▸ integral_nonneg fun l => mul_nonneg (vv_nonneg _) (bl_nonneg _ _)
  --> this : ∫ (k : Space), bp ‖k‖ 1 / π * bl 1 k = 4 * π * ((1 ^ 3 / 4 + 1 / 4 - (1 + 1) ^ 2 * (1 - 1) / 8 * ((1 - 1) * log (1 + 1) - (1 - 1) * log (1 - 1))) / π - (0 ^ 3 / 4 + 0 / 4 - (1 + 0) ^ 2 * (1 - 0) / 8 * ((1 - 0) * log (1 + 0) - (1 - 0) * log (1 - 0))) / π)
  refine Eq.trans (integral_congr_ae ?_) (this.trans (by norm_num; field_simp; /-> ⊢ 4 = 2 ^ 2 -/ norm_num))
  --> ⊢ (fun k => pot (fun x x_1 => 1) (bl 1) k * bl 1 k) =ᵐ[volume] fun a => bp ‖a‖ 1 / π * bl 1 a
  filter_upwards [ae_norm_ne 0] with k hk
  --> k : Space;  hk : ‖k‖ ≠ 0  ⊢ pot (fun x x_1 => 1) (bl 1) k * bl 1 k = bp ‖k‖ 1 / π * bl 1 k
  simp only [pot, one_mul, ball_pot ((norm_nonneg k).lt_of_ne' hk) zero_le_one]

/-- The share of the interaction that belongs to momentum transfers above `y`. -/
def share (y : ℝ) (p : Space) : ℝ := ‖p‖ ^ 2 / (‖p‖ ^ 2 + y ^ 2)

lemma share_nonneg (y : ℝ) (p : Space) : 0 ≤ share y p := by unfold share; /-> ⊢ 0 ≤ ‖p‖ ^ 2 / (‖p‖ ^ 2 + y ^ 2) -/ positivity
lemma share_le (y : ℝ) (p : Space) : share y p ≤ 1 := div_le_one_of_le₀ (by nlinarith) (by positivity)
@[fun_prop] lemma share_meas (y : ℝ) : Measurable (share y) := by unfold share; /-> ⊢ Measurable fun p => ‖p‖ ^ 2 / (‖p‖ ^ 2 + y ^ 2) -/ fun_prop
lemma share_comm (y : ℝ) (k l : Space) : share y (k - l) = share y (l - k) := by simp [share, norm_sub_rev]

lemma ker_yuk (y : ℝ) : Ker fun p => vv p * share y p :=
  ⟨by fun_prop, fun p => mul_nonneg (vv_nonneg p) (share_nonneg y p),
    ker_vv.le.imp fun _ h => ⟨h.1, h.2.1, fun p => (mul_le_of_le_one_right (vv_nonneg p) (share_le y p)).trans (h.2.2 p)⟩⟩

def bpY (y r R : ℝ) : ℝ := R + (R ^ 2 - r ^ 2 + y ^ 2) / (4 * r) * (log ((R + r) ^ 2 + y ^ 2) - log ((R - r) ^ 2 + y ^ 2)) -
  y * (arctan ((R + r) / y) + arctan ((R - r) / y))

lemma ball_yuk {y : ℝ} (hy : 0 < y) {k : Space} (hr : 0 < ‖k‖) {R : ℝ} (hR : 0 ≤ R) :
    ∫ l, vv (k - l) * share y (k - l) * bl R l = bpY y ‖k‖ R / π := by
  have b := bipolar (fun x d => .ofReal (1 / (2 * π ^ 2 * d) * (d / (d + y ^ 2)) * if x < R then 1 else 0))
    (ENNReal.measurable_ofReal.comp (Measurable.mul (by fun_prop) (.ite (measurableSet_lt measurable_fst measurable_const) measurable_const measurable_const))) k
  --> b : ∫⁻ (l : Space), ENNReal.ofReal (1 / (2 * π ^ 2 * ‖k - l‖ ^ 2) * (‖k - l‖ ^ 2 / (‖k - l‖ ^ 2 + y ^ 2)) * if ‖l‖ < R then 1 else 0) = ∫⁻ (R_1 : ℝ) in Ioi 0, ENNReal.ofReal (2 * π * R_1 ^ 2) * ∫⁻ (c : ℝ) in Ioo (-1) 1, ENNReal.ofReal (1 / (2 * π ^ 2 * (R_1 ^ 2 + ‖k‖ ^ 2 - 2 * ‖k‖ * (R_1 * c))) * ((R_1 ^ 2 + ‖k‖ ^ 2 - 2 * ‖k‖ * (R_1 * c)) / (R_1 ^ 2 + ‖k‖ ^ 2 - 2 * ‖k‖ * (R_1 * c) + y ^ 2)) * if R_1 < R then 1 else 0)
  generalize ‖k‖ = r at *
  --> r : ℝ;  hr : 0 < r
  --> b : … = ∫⁻ (R_1 : ℝ) in Ioi 0, ENNReal.ofReal (2 * π * R_1 ^ 2) * ∫⁻ (c : ℝ) in Ioo (-1) 1, ENNReal.ofReal (1 / (2 * π ^ 2 * (R_1 ^ 2 + r ^ 2 - 2 * r * (R_1 * c))) * ((R_1 ^ 2 + r ^ 2 - 2 * r * (R_1 * c)) / (R_1 ^ 2 + r ^ 2 - 2 * r * (R_1 * c) + y ^ 2)) * if R_1 < R then 1 else 0)
  --> ⊢ ∫ (l : Space), vv (k - l) * share y (k - l) * bl R l = bpY y r R / π
  have d (x) : HasDerivAt (fun x => bpY y r x / π) (x / (2 * π * r) * (log ((x + r) ^ 2 + y ^ 2) - log ((x - r) ^ 2 + y ^ 2))) x := by
    have p := (hasDerivAt_id' x).add_const r
    --> p : HasDerivAt (fun x => x + r) 1 x
    have m := (hasDerivAt_id' x).sub_const r
    --> m : HasDerivAt (fun x => x - r) 1 x
    refine ((((hasDerivAt_id' x).add (((((hasDerivAt_pow 2 x).sub_const (r ^ 2)).add_const (y ^ 2)).div_const (4 * r)).mul
      ((((p.fun_pow 2).add_const (y ^ 2)).log (by positivity)).sub (((m.fun_pow 2).add_const (y ^ 2)).log (by positivity))))).sub
      (((p.div_const y).arctan.add (m.div_const y).arctan).const_mul y)).div_const π).congr_deriv ?_
    --> ⊢ (1 + (↑2 * x ^ (2 - 1) / (4 * r) * ((fun y_1 => log ((y_1 + r) ^ 2 + y ^ 2)) - fun y_1 => log ((y_1 - r) ^ 2 + y ^ 2)) x + (x ^ 2 - r ^ 2 + y ^ 2) / (4 * r) * (↑2 * (x + r) ^ (2 - 1) * 1 / ((x + r) ^ 2 + y ^ 2) - ↑2 * (x - r) ^ (2 - 1) * 1 / ((x - r) ^ 2 + y ^ 2))) - y * (1 / (1 + ((x + r) / y) ^ 2) * (1 / y) + 1 / (1 + ((x - r) / y) ^ 2) * (1 / y))) / π = x / (2 * π * r) * …
    simp only [Pi.sub_apply]; push_cast; field_simp; ring
  have f := ftc hR (fun x _ => (d x).continuousAt.continuousWithinAt) (fun x _ => d x) fun x ⟨x0, _⟩ =>
    mul_nonneg (by positivity) (sub_nonneg.2 (log_le_log (by positivity) (by nlinarith [mul_pos hr x0])))
  --> f : ∫⁻ (x : ℝ) in Ioo 0 R, ENNReal.ofReal (x / (2 * π * r) * (log ((x + r) ^ 2 + y ^ 2) - log ((x - r) ^ 2 + y ^ 2))) = ENNReal.ofReal (bpY y r R / π - bpY y r 0 / π) ∧ 0 ≤ bpY y r R / π - bpY y r 0 / π
  rw [show bpY y r 0 = 0 by simp [bpY, neg_div], zero_div, sub_zero] at f
  --> f : … = ENNReal.ofReal (bpY y r R / π) ∧ 0 ≤ bpY y r R / π
  rw [integral_eq_lintegral_of_nonneg_ae (.of_forall fun l => mul_nonneg ((ker_yuk y).nn _) (bl_nonneg _ _)) ((ker_yuk y).int1 (good_bl R) k).1,
    ← ENNReal.toReal_ofReal f.2, ← f.1, ← Iio_inter_Ioi, ← setLIntegral_indicator measurableSet_Iio]
  --> ⊢ (∫⁻ (a : Space), ENNReal.ofReal (vv (k - a) * share y (k - a) * bl R a)).toReal = (∫⁻ (a : ℝ) in Ioi 0, (Iio R).indicator (fun x => ENNReal.ofReal (x / (2 * π * r) * (log ((x + r) ^ 2 + y ^ 2) - log ((x - r) ^ 2 + y ^ 2)))) a).toReal
  congr 1
  --> ⊢ ∫⁻ (a : Space), … = ∫⁻ (a : ℝ) in Ioi 0, …
  refine b.trans (setLIntegral_congr_fun measurableSet_Ioi fun x (x0 : 0 < x) => ?_)
  --> x : ℝ;  x0 : 0 < x
  --> ⊢ ENNReal.ofReal (2 * π * x ^ 2) * ∫⁻ (c : ℝ) in Ioo (-1) 1, ENNReal.ofReal (1 / (2 * π ^ 2 * (x ^ 2 + r ^ 2 - 2 * r * (x * c))) * ((x ^ 2 + r ^ 2 - 2 * r * (x * c)) / (x ^ 2 + r ^ 2 - 2 * r * (x * c) + y ^ 2)) * if x < R then 1 else 0) = (Iio R).indicator … x
  by_cases h : x < R
  swap; simp [h]
  --> h : x < R
  have pos (c) (hc : c ∈ Icc (-1 : ℝ) 1) : 0 < x ^ 2 + r ^ 2 - 2 * r * (x * c) + y ^ 2 := by
    nlinarith [sq_nonneg (x - r), hc.2, mul_pos hr x0, pow_pos hy 2]
  rw [indicator_of_mem (show x ∈ Iio R from h), if_pos h,
    setLIntegral_congr_fun measurableSet_Ioo (g := fun c => .ofReal (1 / (2 * π ^ 2 * (x ^ 2 + r ^ 2 - 2 * r * (x * c) + y ^ 2)))) fun c hc => by
      --> c : ℝ;  hc : c ∈ Ioo (-1) 1
      --> ⊢ ENNReal.ofReal (… * 1) = (fun c => ENNReal.ofReal (1 / (2 * π ^ 2 * (x ^ 2 + r ^ 2 - 2 * r * (x * c) + y ^ 2)))) c
      have : 0 < x ^ 2 + r ^ 2 - 2 * r * (x * c) := by nlinarith [sq_nonneg (x - r), hc.2, mul_pos hr x0]
      dsimp only; generalize x ^ 2 + r ^ 2 - 2 * r * (x * c) = D at *; congr 1; /-> D : ℝ;  this : 0 < D  ⊢ 1 / (2 * π ^ 2 * D) * (D / (D + y ^ 2)) * 1 = 1 / (2 * π ^ 2 * (D + y ^ 2)) -/ field_simp,
    ftc' (F := fun c => log (x ^ 2 + r ^ 2 - 2 * r * (x * c) + y ^ 2) / (-(4 * π ^ 2 * r * x)))
    (by norm_num) (fun c hc => ?_) (fun c hc => by have := pos c hc; positivity), ← ENNReal.ofReal_mul (by positivity)]
  --> ⊢ ENNReal.ofReal (2 * π * x ^ 2 * (log (x ^ 2 + r ^ 2 - 2 * r * (x * 1) + y ^ 2) / -(4 * π ^ 2 * r * x) - log (x ^ 2 + r ^ 2 - 2 * r * (x * -1) + y ^ 2) / -(4 * π ^ 2 * r * x))) = …
  · rw [show x ^ 2 + r ^ 2 - 2 * r * (x * 1) = (x - r) ^ 2 by ring, show x ^ 2 + r ^ 2 - 2 * r * (x * -1) = (x + r) ^ 2 by ring]
    --> ⊢ ENNReal.ofReal (2 * π * x ^ 2 * (log ((x - r) ^ 2 + y ^ 2) / -(4 * π ^ 2 * r * x) - log ((x + r) ^ 2 + y ^ 2) / -(4 * π ^ 2 * r * x))) = …
    congr 1; field_simp; /-> ⊢ 2 ^ 2 * (-log ((x - r) ^ 2 + y ^ 2) - -log ((x + r) ^ 2 + y ^ 2)) = 4 * … -/ ring
  --> c : ℝ;  hc : c ∈ Icc (-1) 1
  --> ⊢ HasDerivAt (fun c => log … / -(4 * π ^ 2 * r * x)) (1 / (2 * π ^ 2 * (x ^ 2 + r ^ 2 - 2 * r * (x * c) + y ^ 2))) c
  · refine (((((((hasDerivAt_id' c).const_mul x).const_mul (2 * r)).const_sub (x ^ 2 + r ^ 2)).add_const (y ^ 2)).log (pos c hc).ne').div_const _).congr_deriv ?_
    --> ⊢ -(2 * r * (x * 1)) / … / -(4 * π ^ 2 * r * x) = 1 / …
    have := pos c hc
    --> this : 0 < x ^ 2 + r ^ 2 - 2 * r * (x * c) + y ^ 2
    generalize x ^ 2 + r ^ 2 - 2 * r * (x * c) + y ^ 2 = D at *
    --> D : ℝ;  this : 0 < D  ⊢ -(2 * r * (x * 1)) / D / -(4 * π ^ 2 * r * x) = 1 / (2 * π ^ 2 * D)
    field_simp; norm_num

/-- Moving the point is no worse than enlarging the ball. -/
lemma ball_move {V : Space → ℝ} (hV : Ker V) {k k' : Space} {R R' : ℝ} (h : R + ‖k - k'‖ ≤ R') :
    ∫ l, V (k - l) * bl R l ≤ ∫ l, V (k' - l) * bl R' l := by
  rw [← integral_sub_right_eq_self (fun l => V (k' - l) * bl R' l) (k - k')]
  --> ⊢ ∫ (l : Space), V (k - l) * bl R l ≤ ∫ (x : Space), V (k' - (x - (k - k'))) * bl R' (x - (k - k')) ∂volume
  refine integral_mono (hV.int1 (good_bl R) k) ((hV.int1 (good_bl R') k').comp_sub_right _) fun l => ?_
  --> l : Space  ⊢ V (k - l) * bl R l ≤ V (k' - (l - (k - k'))) * bl R' (l - (k - k'))
  dsimp only
  rw [show k' - (l - (k - k')) = k - l by abel]
  --> ⊢ V (k - l) * bl R l ≤ V (k - l) * bl R' (l - (k - k'))
  refine mul_le_mul_of_nonneg_left ?_ (hV.nn _)
  --> ⊢ bl R l ≤ bl R' (l - (k - k'))
  have := norm_sub_le l (k - k')
  --> this : ‖l - (k - k')‖ ≤ ‖l‖ + ‖k - k'‖
  unfold bl; /-> ⊢ (if ‖l‖ < R then 1 else 0) ≤ if ‖l - (k - k')‖ < R' then 1 else 0 -/ split_ifs <;> linarith

lemma ball_range {V : Space → ℝ} (hV : Ker V) {B : ℝ → ℝ → ℝ} (hB : ∀ {k : Space}, 0 < ‖k‖ → ∀ {R}, 0 ≤ R → ∫ l, V (k - l) * bl R l = B ‖k‖ R / π)
    {k : Space} {m e R : ℝ} (hk : 0 < ‖k‖) (hm : 0 < m) (hR : 0 ≤ R) (h : |‖k‖ - m| ≤ e) (g : ℝ) :
    g * ∫ l, V (k - l) * bl R l ≤ max (g * B m (R + e)) (g * B m (max (R - e) 0)) / π := by
  have b {r R : ℝ} (hr : 0 < r) (hR : 0 ≤ R) : B r R / π = ∫ l, V (ax r - l) * bl R l := by
    rw [hB (by rwa [norm_ax hr.le]) hR, norm_ax hr.le]
  have d : ‖ax ‖k‖ - ax m‖ ≤ e := Eq.trans_le (by rw [← sq_eq_sq₀ (norm_nonneg _) (abs_nonneg _), norm_sq3]; simp [ax]) h
  rw [hB hk hR, b hk hR, ← max_div_div_right pi_pos.le, mul_div_assoc, mul_div_assoc]
  --> ⊢ g * ∫ (l : Space), V (ax ‖k‖ - l) * bl R l ≤ max (g * (B m (R + e) / π)) (g * (B m (max (R - e) 0) / π))
  rcases le_total g 0 with s | s
  --> s : g ≤ 0
  · refine le_max_of_le_right (mul_le_mul_of_nonpos_left ?_ s)
    --> ⊢ B m (max (R - e) 0) / π ≤ ∫ (l : Space), V (ax ‖k‖ - l) * bl R l
    rcases le_total (R - e) 0 with l | l
    --> l : R - e ≤ 0
    · rw [max_eq_right l, b hm le_rfl]
      --> ⊢ ∫ (l : Space), V (ax m - l) * bl 0 l ≤ ∫ (l : Space), V (ax ‖k‖ - l) * bl R l
      exact Eq.trans_le (by simp [bl, (norm_nonneg _).not_gt]) (integral_nonneg fun l => mul_nonneg (hV.nn _) (bl_nonneg _ _))
    --> l : 0 ≤ R - e
    · rw [max_eq_left l, b hm l]; /-> ⊢ ∫ (l : Space), V (ax m - l) * bl (R - e) l ≤ ∫ (l : Space), V (ax ‖k‖ - l) * bl R l -/ exact ball_move hV (by rw [norm_sub_rev]; /-> ⊢ R - e + ‖ax ‖k‖ - ax m‖ ≤ R -/ linarith)
  --> s : 0 ≤ g
  · refine le_max_of_le_left (mul_le_mul_of_nonneg_left ?_ s)
    --> ⊢ ∫ (l : Space), V (ax ‖k‖ - l) * bl R l ≤ B m (R + e) / π
    rw [b hm (by linarith [abs_nonneg (‖k‖ - m)])]; /-> ⊢ ∫ (l : Space), V (ax ‖k‖ - l) * bl R l ≤ ∫ (l : Space), V (ax m - l) * bl (R + e) l -/ exact ball_move hV (by linarith)

lemma ball_outside {k : Space} {R : ℝ} (hR : 0 < R) (h : R ≤ ‖k‖) : ∫ l, vv (k - l) * bl R l ≤ R / π := by
  have hk := hR.trans_le h
  --> hk : 0 < ‖k‖
  rw [ball_pot hk hR.le, bp, ← mul_sub]; gcongr
  --> ⊢ R + (R + ‖k‖) / (2 * ‖k‖) * ((R - ‖k‖) * (log (R + ‖k‖) - log (R - ‖k‖))) ≤ R
  rcases h.eq_or_lt with e | l
  --> e : R = ‖k‖
  · simp [e]
  --> l : R < ‖k‖
  exact add_le_of_nonpos_right (mul_nonpos_of_nonneg_of_nonpos (by positivity) (mul_nonpos_of_nonpos_of_nonneg (by linarith) (log_gap hk hR l.ne)))

end HF
end

/-! ## The upper bound: plane waves, cut off in a thin layer at the walls -/
noncomputable section
namespace HF
open MeasureTheory Real Set Filter Topology
open scoped ComplexConjugate

/-- A smooth window whose square and its translates by `ℓ` add up to one. -/
lemma exists_window : ∃ C : ℝ, ∀ ℓ b : ℝ, 0 < b → b ≤ ℓ → ∃ χ S : ℝ → ℝ, ContDiff ℝ (⊤ : ℕ∞) χ ∧ Continuous S ∧
    (∀ x, χ x ^ 2 ≤ 1) ∧ (∀ x, χ x ^ 2 = S x - S (x - ℓ)) ∧ (∀ x ≤ 0, S x = 0) ∧ (∀ x, b ≤ x → S x = 1) ∧
    ∃ D ≤ C / b, HasInt (fun x => deriv χ x ^ 2) D := by
  set T := smoothTransition
  have sT : ContDiff ℝ (⊤ : ℕ∞) T := smoothTransition.contDiff
  have T0 {x} (h : x ≤ 0) : T x = 0 := smoothTransition.zero_of_nonpos h
  have T1 {x} (h : 1 ≤ x) : T x = 1 := smoothTransition.one_of_one_le h
  have iT : Integrable fun x => deriv T x ^ 2 := by
    refine ((sT.continuous_deriv (by simp)).pow 2).integrable_of_hasCompactSupport (.intro (isCompact_Icc (a := 0) (b := 1)) fun x hx => ?_)
    --> x : ℝ;  hx : x ∉ Icc 0 1  ⊢ (deriv T ^ 2) x = 0
    rcases not_and_or.1 hx with h | h
    --> h : ¬0 ≤ x
    · simp [EventuallyEq.deriv_eq (f := fun _ => (0 : ℝ)) ((eventually_le_nhds (not_le.1 h)).mono fun _ => T0)]
    --> h : ¬x ≤ 1
    · simp [EventuallyEq.deriv_eq (f := fun _ => (1 : ℝ)) ((eventually_ge_nhds (not_le.1 h)).mono fun _ => T1)]
  refine ⟨π ^ 2 * ∫ x, deriv T x ^ 2, fun ℓ b b0 bl => ?_⟩
  --> ℓ b : ℝ;  b0 : 0 < b;  bl : b ≤ ℓ
  --> ⊢ ∃ χ S, ContDiff ℝ (↑⊤) χ ∧ Continuous S ∧ (∀ (x : ℝ), χ x ^ 2 ≤ 1) ∧ … ∧ (∀ x ≤ 0, S x = 0) ∧ (∀ (x : ℝ), b ≤ x → S x = 1) ∧ ∃ D ≤ (π ^ 2 * ∫ (x : ℝ), deriv T x ^ 2) / b, HasInt (fun x => deriv χ x ^ 2) D
  set χ := fun x => sin (π / 2 * (T (x / b) + T ((x - ℓ) / b))) with hχ
  have sχ : ContDiff ℝ (⊤ : ℕ∞) χ := by rw [hχ]; /-> ⊢ ContDiff ℝ ↑⊤ fun x => sin (π / 2 * (T (x / b) + T ((x - ℓ) / b))) -/ fun_prop
  have := sT.continuous
  --> this : Continuous T
  refine ⟨χ, fun x => sin (π / 2 * T (x / b)) ^ 2, sχ, by fun_prop, fun x => sin_sq_le_one _, fun x => ?_,
    fun x hx => by simp [T0 (div_nonpos_of_nonpos_of_nonneg hx b0.le)], fun x hx => by simp [T1 ((one_le_div b0).2 hx)], ?_⟩
  --> x : ℝ
  --> ⊢ χ x ^ 2 = (fun x => sin (π / 2 * T (x / b)) ^ 2) x - (fun x => sin (π / 2 * T (x / b)) ^ 2) (x - ℓ)
  · rcases le_total x ℓ with h | h
    --> h : x ≤ ℓ
    · simp [hχ, T0 (div_nonpos_of_nonpos_of_nonneg (sub_nonpos.2 h) b0.le)]
    --> h : ℓ ≤ x
    · simp [hχ, T1 ((one_le_div b0).2 (bl.trans h)), mul_add, sin_add, cos_sq']
  --> ⊢ ∃ D ≤ (π ^ 2 * ∫ (x : ℝ), deriv T x ^ 2) / b, HasInt (fun x => deriv χ x ^ 2) D
  have i1 : HasInt (fun x => deriv T (x / b) ^ 2) (b * ∫ x, deriv T x ^ 2) :=
    ⟨iT.comp_div b0.ne', by rw [Measure.integral_comp_div (fun x => deriv T x ^ 2), abs_of_pos b0]; /-> ⊢ b • ∫ (y : ℝ), deriv T y ^ 2 = b * ∫ (x : ℝ), deriv T x ^ 2 -/ rfl⟩
  have i2 : HasInt (fun x => deriv T ((x - ℓ) / b) ^ 2) (b * ∫ x, deriv T x ^ 2) :=
    ⟨i1.1.comp_sub_right ℓ, (integral_sub_right_eq_self (fun x => deriv T (x / b) ^ 2) ℓ).trans i1.2⟩
  have i := (i1.add i2).mul (π ^ 2 / (2 * b ^ 2))
  --> i : HasInt (fun x => π ^ 2 / (2 * b ^ 2) * (deriv T (x / b) ^ 2 + deriv T ((x - ℓ) / b) ^ 2)) (π ^ 2 / (2 * b ^ 2) * ((b * ∫ (x : ℝ), deriv T x ^ 2) + b * ∫ (x : ℝ), deriv T x ^ 2))
  have le (x) : deriv χ x ^ 2 ≤ π ^ 2 / (2 * b ^ 2) * (deriv T (x / b) ^ 2 + deriv T ((x - ℓ) / b) ^ 2) := by
    have dT (y) := (sT.differentiable (by simp) y).hasDerivAt
    --> dT : ∀ (y : ℝ), HasDerivAt T (deriv T y) y
    have d : HasDerivAt χ _ x := ((((dT _).comp x ((hasDerivAt_id' x).div_const b)).add
      ((dT _).comp x (((hasDerivAt_id' x).sub_const ℓ).div_const b))).const_mul (π / 2)).sin
    --> d : HasDerivAt χ (cos (π / 2 * ((T ∘ fun x => x / b) + T ∘ fun x => (x - ℓ) / b) x) * (π / 2 * (deriv T (x / b) * (1 / b) + deriv T ((x - ℓ) / b) * (1 / b)))) x
    rw [d.deriv, mul_pow]
    --> ⊢ cos (π / 2 * ((T ∘ fun x => x / b) + T ∘ fun x => (x - ℓ) / b) x) ^ 2 * (π / 2 * (deriv T (x / b) * (1 / b) + deriv T ((x - ℓ) / b) * (1 / b))) ^ 2 ≤ …
    refine (mul_le_of_le_one_left (sq_nonneg _) (cos_sq_le_one _)).trans (sub_nonneg.1 ?_)
    --> ⊢ 0 ≤ … - (π / 2 * (deriv T (x / b) * (1 / b) + deriv T ((x - ℓ) / b) * (1 / b))) ^ 2
    refine (sq_nonneg (π / (2 * b) * (deriv T (x / b) - deriv T ((x - ℓ) / b)))).trans_eq (by ring)
  have j := hasInt (i.1.mono' ((measurable_deriv χ).pow_const 2).aestronglyMeasurable (.of_forall fun x => by simpa using le x))
  --> j : HasInt (fun x => deriv χ x ^ 2) (∫ (x : ℝ), deriv χ x ^ 2)
  exact ⟨_, (j.le i le).trans_eq (by field_simp; ring), j⟩

lemma exists_waves : ∃ C : ℝ, ∀ ℓ b : ℝ, 0 < b → b ≤ ℓ → ∃ (f : ℤ → ℝ → ℂ) (g : ℝ → ℝ), (∀ m, ContDiff ℝ (⊤ : ℕ∞) (f m)) ∧
    (∀ m x, ‖f m x‖ ^ 2 = g x / ℓ) ∧ (∀ x, 0 ≤ g x ∧ g x ≤ 1) ∧ (∀ x ∉ Icc 0 (ℓ + b), g x = 0) ∧ (∀ x ∈ Icc b ℓ, g x = 1) ∧
    (∀ m m', ∫ x, conj (f m x) * f m' x = if m = m' then 1 else 0) ∧
    ∃ D ≤ C / b / ℓ, ∀ m : ℤ, HasInt (fun x => ‖deriv (f m) x‖ ^ 2) ((2 * π / ℓ) ^ 2 * m ^ 2 + D) := by
  obtain ⟨C, H⟩ := exists_window
  --> C : ℝ
  --> H : ∀ (ℓ b : ℝ), 0 < b → b ≤ ℓ → ∃ χ S, ContDiff ℝ (↑⊤) χ ∧ Continuous S ∧ (∀ (x : ℝ), χ x ^ 2 ≤ 1) ∧ (∀ (x : ℝ), χ x ^ 2 = S x - S (x - ℓ)) ∧ (∀ x ≤ 0, S x = 0) ∧ (∀ (x : ℝ), b ≤ x → S x = 1) ∧ ∃ D ≤ C / b, HasInt (fun x => deriv χ x ^ 2) D
  refine ⟨C, fun ℓ b b0 bl => ?_⟩
  --> ℓ b : ℝ;  b0 : 0 < b;  bl : b ≤ ℓ
  obtain ⟨χ, S, sχ, cS, le1, eS, S0, S1, D, hD, iD⟩ := H ℓ b b0 bl
  --> χ S : ℝ → ℝ;  sχ : ContDiff ℝ (↑⊤) χ;  cS : Continuous S;  le1 : ∀ (x : ℝ), χ x ^ 2 ≤ 1
  --> eS : ∀ (x : ℝ), χ x ^ 2 = S x - S (x - ℓ);  S0 : ∀ x ≤ 0, S x = 0;  S1 : ∀ (x : ℝ), b ≤ x → S x = 1
  --> D : ℝ;  hD : D ≤ C / b;  iD : HasInt (fun x => deriv χ x ^ 2) D
  have l0 := b0.trans_le bl
  --> l0 : 0 < ℓ
  have lc : (ℓ : ℂ) ≠ 0 := by exact_mod_cast l0.ne'
  set E : ℤ → ℝ → ℂ := fun m x => Complex.exp (↑(2 * π / ℓ * m * x) * Complex.I) with hE
  have nE (m x) : ‖E m x‖ = 1 := Complex.norm_exp_ofReal_mul_I _
  have z (x) (hx : x ∉ Ioc 0 (ℓ + b)) : χ x ^ 2 = 0 := by
    rw [eS]; rcases not_and_or.1 hx with h | h
    --> h : ¬0 < x  ⊢ S x - S (x - ℓ) = 0
    · rw [S0 _ (by linarith), S0 _ (by linarith), sub_self]
    --> h : ¬x ≤ ℓ + b  ⊢ S x - S (x - ℓ) = 0
    · rw [S1 _ (by linarith), S1 _ (by linarith), sub_self]
  have key (m : ℤ) : ∫ x, ↑(χ x ^ 2) * E m x = if m = 0 then (ℓ : ℂ) else 0 := by
    have per (x) : E m (x + ℓ) = E m x := Complex.exp_eq_exp_iff_exists_int.2 ⟨m, by push_cast; /-> x : ℝ  ⊢ 2 * ↑π / ↑ℓ * ↑m * (↑x + ↑ℓ) * Complex.I = 2 * ↑π / ↑ℓ * ↑m * ↑x * Complex.I + ↑m * (2 * ↑π * Complex.I) -/ field_simp⟩
    have cG : Continuous fun x => S x * E m x := by simp only [hE]; /-> ⊢ Continuous fun x => ↑(S x) * Complex.exp (↑(2 * π / ℓ * ↑m * x) * Complex.I) -/ fun_prop
    have iG := cG.intervalIntegrable (μ := volume)
    --> iG : ∀ (a b : ℝ), IntervalIntegrable (fun x => ↑(S x) * E m x) volume a b
    have e (x) : ↑(χ x ^ 2) * E m x = S x * E m x - S (x - ℓ) * E m (x - ℓ) := by rw [eS, ← per (x - ℓ)]; /-> ⊢ ↑(S x - S (x - ℓ)) * E m x = ↑(S x) * E m x - ↑(S (x - ℓ)) * E m (x - ℓ + ℓ) -/ simp [sub_mul]
    rw [← intervalIntegral.integral_eq_integral_of_support_subset (a := 0) (b := ℓ + b) (Function.support_subset_iff'.2 fun x hx => by simp [z x hx])]
    --> ⊢ ∫ (x : ℝ) in 0..ℓ + b, ↑(χ x ^ 2) * E m x = if m = 0 then ↑ℓ else 0
    simp only [e]
    --> ⊢ ∫ (x : ℝ) in 0..ℓ + b, ↑(S x) * E m x - ↑(S (x - ℓ)) * E m (x - ℓ) = if m = 0 then ↑ℓ else 0
    rw [intervalIntegral.integral_sub (iG _ _) (by exact (cG.comp (continuous_sub_right ℓ)).intervalIntegrable _ _),
      intervalIntegral.integral_comp_sub_right (fun x => S x * E m x), intervalIntegral.integral_interval_sub_interval_comm' (iG _ _) (iG _ _) (iG _ _),
      intervalIntegral.integral_congr (a := 0 - ℓ) (g := fun _ => 0) fun x hx => by rw [uIcc_of_le (by linarith)] at hx; /-> x : ℝ;  hx : x ∈ Icc (0 - ℓ) 0  ⊢ ↑(S x) * E m x = (fun x => 0) x -/ simp [S0 x hx.2],
      intervalIntegral.integral_congr (g := E m) fun x hx => by rw [uIcc_of_le (by linarith)] at hx; /-> x : ℝ;  hx : x ∈ Icc (ℓ + b - ℓ) (ℓ + b)  ⊢ ↑(S x) * E m x = E m x -/ simp [S1 x (by linarith [hx.1])]]
    --> ⊢ (∫ (x : ℝ) in ℓ + b - ℓ..ℓ + b, E m x) - ∫ (x : ℝ) in 0 - ℓ..0, 0 = if m = 0 then ↑ℓ else 0
    split_ifs with h
    --> h : m = 0  ⊢ (∫ (x : ℝ) in ℓ + b - ℓ..ℓ + b, E m x) - ∫ (x : ℝ) in 0 - ℓ..0, 0 = ↑ℓ
    · simp [hE, h]
    --> h : ¬m = 0  ⊢ (∫ (x : ℝ) in ℓ + b - ℓ..ℓ + b, E m x) - ∫ (x : ℝ) in 0 - ℓ..0, 0 = 0
    have e' (x : ℝ) : E m x = Complex.exp (2 * π / ℓ * m * Complex.I * x) := by simp only [hE]; congr 1; push_cast; /-> ⊢ 2 * ↑π / ↑ℓ * ↑m * ↑x * Complex.I = 2 * ↑π / ↑ℓ * ↑m * Complex.I * ↑x -/ ring
    simp only [e']
    --> ⊢ (∫ (x : ℝ) in ℓ + b - ℓ..ℓ + b, Complex.exp (2 * ↑π / ↑ℓ * ↑m * Complex.I * ↑x)) - ∫ (x : ℝ) in 0 - ℓ..0, 0 = 0
    rw [integral_exp_mul_complex (by simp [h, l0.ne']), ← e', ← e', add_sub_cancel_left, add_comm, per]; /-> ⊢ (E m b - E m b) / (2 * ↑π / ↑ℓ * ↑m * Complex.I) - ∫ (x : ℝ) in 0 - ℓ..0, 0 = 0 -/ simp
  have sE (m) : ContDiff ℝ (⊤ : ℕ∞) (E m) := ((Complex.ofRealCLM.contDiff.comp (contDiff_const.mul contDiff_id)).mul contDiff_const).cexp
  have s2 := sq_sqrt l0.le
  --> s2 : √ℓ ^ 2 = ℓ
  refine ⟨fun m x => ↑(χ x / √ℓ) * E m x, fun x => χ x ^ 2, fun m => (Complex.ofRealCLM.contDiff.comp (sχ.div_const _)).mul (sE m),
    fun m x => by simp [nE, div_pow, s2], fun x => ⟨sq_nonneg _, le1 x⟩, fun x hx => z x fun h => hx (Ioc_subset_Icc_self h),
    fun x hx => by simp only [eS, S1 x hx.1, S0 _ (sub_nonpos.2 hx.2), sub_zero], fun m m' => ?_, D / ℓ, by gcongr, fun m => ?_⟩
  --> m m' : ℤ
  --> ⊢ ∫ (x : ℝ), (starRingEnd ℂ) ((fun m x => ↑(χ x / √ℓ) * E m x) m x) * (fun m x => ↑(χ x / √ℓ) * E m x) m' x = if m = m' then 1 else 0
  · have e (x) : conj (↑(χ x / √ℓ) * E m x) * (↑(χ x / √ℓ) * E m' x) = ↑(χ x ^ 2) * E (m' - m) x / ℓ := by
      rw [map_mul, Complex.conj_ofReal, mul_mul_mul_comm, ← Complex.ofReal_mul, ← sq, div_pow, s2, Complex.ofReal_div, div_mul_eq_mul_div]
      --> ⊢ ↑(χ x ^ 2) * ((starRingEnd ℂ) (E m x) * E m' x) / ↑ℓ = ↑(χ x ^ 2) * E (m' - m) x / ↑ℓ
      simp only [hE, ← Complex.exp_conj, ← Complex.exp_add, map_mul, Complex.conj_ofReal, Complex.conj_I]
      --> ⊢ ↑(χ x ^ 2) * Complex.exp (↑(2 * π / ℓ * ↑m * x) * -Complex.I + ↑(2 * π / ℓ * ↑m' * x) * Complex.I) / ↑ℓ = ↑(χ x ^ 2) * Complex.exp (↑(2 * π / ℓ * ↑(m' - m) * x) * Complex.I) / ↑ℓ
      congr 3; push_cast; /-> ⊢ 2 * ↑π / ↑ℓ * ↑m * ↑x * -Complex.I + 2 * ↑π / ↑ℓ * ↑m' * ↑x * Complex.I = 2 * ↑π / ↑ℓ * (↑m' - ↑m) * ↑x * Complex.I -/ ring
    simp only [e, integral_div, key, sub_eq_zero, eq_comm (a := m)]
    --> ⊢ (if m' = m then ↑ℓ else 0) / ↑ℓ = if m' = m then 1 else 0
    split_ifs <;> simp [lc]
  --> m : ℤ
  --> ⊢ HasInt (fun x => ‖deriv ((fun m x => ↑(χ x / √ℓ) * E m x) m) x‖ ^ 2) ((2 * π / ℓ) ^ 2 * ↑m ^ 2 + D / ℓ)
  have k : ∫ x, χ x ^ 2 = ℓ := by
    have := key 0
    --> this : ∫ (x : ℝ), ↑(χ x ^ 2) * E 0 x = if 0 = 0 then ↑ℓ else 0
    simp only [show ∀ x, E 0 x = 1 by simp [hE], mul_one, integral_complex_ofReal, if_true] at this
    --> this : ↑(∫ (x : ℝ), χ x ^ 2) = ↑ℓ
    exact_mod_cast this
  refine (((HasInt.mul ⟨.of_integral_ne_zero (k ▸ l0.ne'), k⟩ ((2 * π / ℓ) ^ 2 * m ^ 2 / ℓ)).add (iD.mul ℓ⁻¹)).congr fun x => ?_).cast (by field_simp)
  --> x : ℝ  ⊢ (2 * π / ℓ) ^ 2 * ↑m ^ 2 / ℓ * χ x ^ 2 + ℓ⁻¹ * deriv χ x ^ 2 = …
  have d : HasDerivAt (fun x => ↑(χ x / √ℓ) * E m x) ((↑(deriv χ x / √ℓ) + ↑(χ x / √ℓ * (2 * π / ℓ * m)) * Complex.I) * E m x) x :=
    (((sχ.differentiable (by simp) x).hasDerivAt.div_const √ℓ).ofReal_comp.mul
      (((hasDerivAt_id' x).const_mul (2 * π / ℓ * m)).ofReal_comp.mul_const Complex.I).cexp).congr_deriv (by simp only [hE]; push_cast; /-> ⊢ ↑(deriv χ x) / ↑√ℓ * Complex.exp (2 * ↑π / ↑ℓ * ↑m * ↑x * Complex.I) + ↑(χ x) / ↑√ℓ * (Complex.exp (2 * ↑π / ↑ℓ * ↑m * ↑x * Complex.I) * (2 * ↑π / ↑ℓ * ↑m * 1 * Complex.I)) = (↑(deriv χ x) / ↑√ℓ + ↑(χ x) / ↑√ℓ * (2 * ↑π / ↑ℓ * ↑m) * Complex.I) * Complex.exp (2 * ↑π / ↑ℓ * ↑m * ↑x * Complex.I) -/ ring)
  rw [d.deriv, norm_mul, nE, mul_one, Complex.sq_norm, Complex.normSq_add_mul_I]
  --> ⊢ … = (deriv χ x / √ℓ) ^ 2 + (χ x / √ℓ * (2 * π / ℓ * ↑m)) ^ 2
  simp only [mul_pow, div_pow, s2]; /-> ⊢ 2 ^ 2 * π ^ 2 / ℓ ^ 2 * ↑m ^ 2 / ℓ * χ x ^ 2 + ℓ⁻¹ * deriv χ x ^ 2 = deriv χ x ^ 2 / ℓ + χ x ^ 2 / ℓ * (2 ^ 2 * π ^ 2 / ℓ ^ 2 * ↑m ^ 2) -/ ring

/-- Enough lattice points, with little more than the kinetic energy of a ball. -/
lemma exists_lattice {ρ : ℝ} (h : 0 < ρ) {N : ℕ} (hN : N = 2 * (4 * π / 3 * ρ ^ 3)) : ∃ e : Fin N → (Fin 3 → ℤ) × Fin 2, Function.Injective e ∧
    ∑ a, ∑ i, ((e a).1 i : ℝ) ^ 2 ≤ 2 * (4 * π / 5 * (ρ + 4) ^ 5 + 4 * (ρ + 5) * (4 * π / 3 * (ρ + 4) ^ 3)) := by
  classical
  let fl : Space → Fin 3 → ℤ := fun x i => ⌊x i⌋
  let pt : (Fin 3 → ℤ) → Space := fun m => WithLp.toLp 2 fun i => m i
  have near (x : Space) : |‖x‖ - ‖pt (fl x)‖| ≤ 2 := by
    refine (abs_norm_sub_norm_le _ _).trans ((le_abs_self _).trans (abs_le_of_sq_le_sq ?_ zero_le_two))
    --> ⊢ ‖x - pt (fl x)‖ ^ 2 ≤ 2 ^ 2
    have this (i : Fin 3) : (x - pt (fl x)) i ^ 2 ≤ 1 := pow_le_one₀ (Int.fract_nonneg (x i)) (Int.fract_lt_one (x i)).le
    rw [norm_sq3]; /-> ⊢ (x - pt (fl x)).ofLp 0 ^ 2 + (x - pt (fl x)).ofLp 1 ^ 2 + (x - pt (fl x)).ofLp 2 ^ 2 ≤ 2 ^ 2 -/ linarith [this 0, this 1, this 2]
  have cube (m) : HasInt (fun x => if fl x = m then 1 else 0) 1 := by
    have e : ∫ x, (if fl x = m then 1 else 0 : ℝ) = 1 := by
      rw [← (PiLp.volume_preserving_toLp (Fin 3)).integral_comp (MeasurableEquiv.toLp 2 _).measurableEmbedding]
      --> ⊢ ∫ (x : Fin 3 → ℝ), if fl (WithLp.toLp 2 x) = m then 1 else 0 ∂volume = 1
      refine Eq.trans ?_ ((integral_indicator_one (μ := volume) (MeasurableSet.univ_pi fun i => measurableSet_Ico (a := (m i : ℝ)) (b := m i + 1))).trans
        (by simp [measureReal_def, volume_pi_Ico]))
      --> ⊢ … = ∫ (x : Fin 3 → ℝ), (univ.pi fun i => Ico (↑(m i)) (↑(m i) + 1)).indicator 1 x
      congr 1; ext x; /-> x : Fin 3 → ℝ  ⊢ (if fl (WithLp.toLp 2 x) = m then 1 else 0) = (univ.pi fun i => Ico (↑(m i)) (↑(m i) + 1)).indicator 1 x -/ simp [indicator, fl, funext_iff, Int.floor_eq_iff]
    exact ⟨.of_integral_ne_zero (e.trans_ne one_ne_zero), e⟩
  obtain ⟨B, hB⟩ : ∃ B : Finset (Fin 3 → ℤ), ∀ m, m ∈ B ↔ ‖pt m‖ < ρ + 2 := by
    refine ⟨(Finset.Icc (fun _ => -⌈ρ + 2⌉) fun _ => ⌈ρ + 2⌉).filter fun m => ‖pt m‖ < ρ + 2, fun m => ?_⟩
    --> m : Fin 3 → ℤ
    --> ⊢ m ∈ {m ∈ Finset.Icc (fun x => -⌈ρ + 2⌉) fun x => ⌈ρ + 2⌉ | ‖pt m‖ < ρ + 2} ↔ ‖pt m‖ < ρ + 2
    rw [Finset.mem_filter, and_iff_right_iff_imp, Finset.mem_Icc]
    --> ⊢ ‖pt m‖ < ρ + 2 → (fun x => -⌈ρ + 2⌉) ≤ m ∧ m ≤ fun x => ⌈ρ + 2⌉
    intro hm
    --> hm : ‖pt m‖ < ρ + 2
    have this (i : Fin 3) : |m i| ≤ ⌈ρ + 2⌉ := by
      have : |(m i : ℝ)| ≤ ⌈ρ + 2⌉ := (PiLp.norm_apply_le (pt m) i).trans (hm.le.trans (Int.le_ceil _))
      exact_mod_cast this
    exact ⟨fun i => (abs_le.1 (this i)).1, fun i => (abs_le.1 (this i)).2⟩
  have c1 := (bl_int h.le).le (HasInt.sum B fun m _ => cube m) fun x => by
    --> x : Space  ⊢ bl ρ x ≤ ∑ i ∈ B, if fl x = i then 1 else 0
    have := abs_le.1 (near x)
    --> this : -2 ≤ ‖x‖ - ‖pt (fl x)‖ ∧ ‖x‖ - ‖pt (fl x)‖ ≤ 2
    simp only [Finset.sum_ite_eq, hB, bl]; /-> ⊢ (if ‖x‖ < ρ then 1 else 0) ≤ if ‖pt (fl x)‖ < ρ + 2 then 1 else 0 -/ split_ifs <;> linarith [this.1]
  --> c1 : 4 * π / 3 * ρ ^ 3 ≤ ∑ i ∈ B, 1
  have h4 : 0 < ρ + 4 := by positivity
  have c2 := (HasInt.sum B fun m _ => (cube m).mul (‖pt m‖ ^ 2)).le ((sq_bl_int h4).add ((bl_int h4.le).mul (4 * (ρ + 5)))) fun x => by
    --> x : Space
    --> ⊢ (∑ i ∈ B, ‖pt i‖ ^ 2 * if fl x = i then 1 else 0) ≤ ‖x‖ ^ 2 * bl (ρ + 4) x + 4 * (ρ + 5) * bl (ρ + 4) x
    obtain ⟨h1, h2⟩ := abs_le.1 (near x)
    --> h1 : -2 ≤ ‖x‖ - ‖pt (fl x)‖;  h2 : ‖x‖ - ‖pt (fl x)‖ ≤ 2
    have := norm_nonneg (pt (fl x)); have := norm_nonneg x
    --> this✝ : 0 ≤ ‖pt (fl x)‖;  this : 0 ≤ ‖x‖
    simp only [mul_ite, mul_one, mul_zero, Finset.sum_ite_eq, hB, bl]; /-> ⊢ (if ‖pt (fl x)‖ < ρ + 2 then ‖pt (fl x)‖ ^ 2 else 0) ≤ (if ‖x‖ < ρ + 4 then ‖x‖ ^ 2 else 0) + if ‖x‖ < ρ + 4 then 4 * (ρ + 5) else 0 -/ split_ifs <;> nlinarith
  --> c2 : ∑ i ∈ B, ‖pt i‖ ^ 2 * 1 ≤ 4 * π / 5 * (ρ + 4) ^ 5 + 4 * (ρ + 5) * (4 * π / 3 * (ρ + 4) ^ 3)
  obtain ⟨e, he⟩ := Function.Embedding.exists_of_card_le_finset (α := Fin N) (s := B ×ˢ (Finset.univ : Finset (Fin 2))) (by
    --> ⊢ Fintype.card (Fin N) ≤ (B ×ˢ Finset.univ).card
    rw [← Nat.cast_le (α := ℝ)]; simp at c1 ⊢; /-> c1 : 4 * π / 3 * ρ ^ 3 ≤ ↑B.card  ⊢ ↑N ≤ ↑B.card * 2 -/ linarith)
  --> e : Fin N ↪ (Fin 3 → ℤ) × Fin 2;  he : range ⇑e ⊆ ↑(B ×ˢ Finset.univ)
  refine ⟨e, e.injective, le_trans ?_ (mul_le_mul_of_nonneg_left c2 zero_le_two)⟩
  --> ⊢ ∑ a, ∑ i, ↑((e a).1 i) ^ 2 ≤ 2 * ∑ i ∈ B, ‖pt i‖ ^ 2 * 1
  rw [← Finset.sum_map Finset.univ e fun z => ∑ i, (z.1 i : ℝ) ^ 2]
  --> ⊢ ∑ x ∈ Finset.map e Finset.univ, ∑ i, ↑(x.1 i) ^ 2 ≤ 2 * ∑ i ∈ B, ‖pt i‖ ^ 2 * 1
  refine (Finset.sum_le_sum_of_subset_of_nonneg (t := B ×ˢ Finset.univ) (fun z hz => he (by simpa using hz)) fun _ _ _ => by positivity).trans_eq ?_
  --> ⊢ ∑ i ∈ B ×ˢ Finset.univ, ∑ i_1, ↑(i.1 i_1) ^ 2 = 2 * ∑ i ∈ B, ‖pt i‖ ^ 2 * 1
  simp [Finset.sum_product, EuclideanSpace.norm_sq_eq, pt, ← Finset.mul_sum]

lemma integral_prod3 {𝕜 : Type*} [RCLike 𝕜] (f : Fin 3 → ℝ → 𝕜) : ∫ r : Space, ∏ i, f i (r i) = ∏ i, ∫ x, f i x := by
  rw [← (PiLp.volume_preserving_toLp (Fin 3)).integral_comp (MeasurableEquiv.toLp 2 _).measurableEmbedding]
  exact integral_fintype_prod_volume_eq_prod f

lemma hasInt_prod3 {f : Fin 3 → ℝ → ℝ} {I : Fin 3 → ℝ} (h : ∀ i, HasInt (f i) (I i)) : HasInt (fun r : Space => ∏ i, f i (r i)) (∏ i, I i) :=
  ⟨(PiLp.volume_preserving_ofLp (Fin 3)).integrable_comp_of_integrable (Integrable.fintype_prod fun i => (h i).1),
    (integral_prod3 f).trans (Finset.prod_congr rfl fun i _ => (h i).2)⟩

lemma fderiv_prod3 {f : Fin 3 → ℝ → ℂ} (h : ∀ i, ContDiff ℝ (⊤ : ℕ∞) (f i)) (r : Space) (k : Fin 3) :
    fderiv ℝ (fun r : Space => ∏ i, f i (r i)) r (EuclideanSpace.single k 1) = ∏ i, (if i = k then deriv (f i) else f i) (r i) := by
  have d (i) : HasFDerivAt (fun r : Space => f i (r i)) _ r :=
    ((h i).differentiable (by simp) (r i)).hasDerivAt.hasFDerivAt.comp r (EuclideanSpace.proj (𝕜 := ℝ) i).hasFDerivAt
  --> d : ∀ (i : Fin 3), HasFDerivAt (fun r => f i (r.ofLp i)) (ContinuousLinearMap.toSpanSingleton ℝ (deriv (f i) (r.ofLp i)) ∘SL EuclideanSpace.proj i) r
  simp only [Fin.prod_univ_three]
  --> ⊢ (fderiv ℝ (fun r => f 0 (r.ofLp 0) * f 1 (r.ofLp 1) * f 2 (r.ofLp 2)) r) (EuclideanSpace.single k 1) = (if 0 = k then deriv (f 0) else f 0) (r.ofLp 0) * (if 1 = k then deriv (f 1) else f 1) (r.ofLp 1) * (if 2 = k then deriv (f 2) else f 2) (r.ofLp 2)
  rw [(((d 0).fun_mul (d 1)).fun_mul (d 2)).fderiv]
  --> ⊢ ((f 0 (r.ofLp 0) * f 1 (r.ofLp 1)) • ContinuousLinearMap.toSpanSingleton ℝ (deriv (f 2) (r.ofLp 2)) ∘SL EuclideanSpace.proj 2 + f 2 (r.ofLp 2) • (f 0 (r.ofLp 0) • ContinuousLinearMap.toSpanSingleton ℝ (deriv (f 1) (r.ofLp 1)) ∘SL EuclideanSpace.proj 1 + f 1 (r.ofLp 1) • ContinuousLinearMap.toSpanSingleton ℝ (deriv (f 0) (r.ofLp 0)) ∘SL EuclideanSpace.proj 0)) (EuclideanSpace.single k 1) = …
  fin_cases k <;> simp <;> ring

lemma CC_le {f g : Space → ℝ} {m A R : ℝ} (hf : Good f) (hg : Good g) (i : HasInt g m) (l : ∀ x, |f x| ≤ g x ∧ g x ≤ A) (hR : 0 < R) :
    CC f ≤ (A * (2 * π * R ^ 2) + 1 / R * m) * m := by
  have g0 (x) := (abs_nonneg _).trans (l x).1
  --> g0 : ∀ (x : Space), 0 ≤ g x
  refine ((hasInt (ker_coul.int2' hf hf)).le (hasInt (ker_coul.int2' hg hg)) fun z => ?_).trans
    ((hasInt (ker_coul.int2' hg hg)).fst.le (i.mul _) fun x => ?_)
  --> z : Space × Space  ⊢ 1 / ‖z.1 - z.2‖ * (f z.1 * f z.2) ≤ 1 / ‖z.1 - z.2‖ * (g z.1 * g z.2)
  · refine mul_le_mul_of_nonneg_left ((le_abs_self _).trans ?_) (by positivity)
    --> ⊢ |f z.1 * f z.2| ≤ g z.1 * g z.2
    rw [abs_mul]; /-> ⊢ |f z.1| * |f z.2| ≤ g z.1 * g z.2 -/ exact mul_le_mul (l _).1 (l _).1 (abs_nonneg _) (g0 _)
  --> x : Space
  --> ⊢ ∫ (y : Space), 1 / ‖(x, y).1 - (x, y).2‖ * (g (x, y).1 * g (x, y).2) ≤ (A * (2 * π * R ^ 2) + 1 / R * m) * g x
  simp only [mul_left_comm _ (g x), integral_const_mul]
  --> ⊢ g x * ∫ (a : Space), 1 / ‖x - a‖ * g a ≤ (A * (2 * π * R ^ 2) + 1 / R * m) * g x
  rw [mul_comm]; refine mul_le_mul_of_nonneg_right ?_ (g0 x)
  --> ⊢ ∫ (a : Space), 1 / ‖x - a‖ * g a ≤ A * (2 * π * R ^ 2) + 1 / R * m
  have j : HasInt (fun y => 1 / ‖x - y‖ * bl R (x - y)) _ :=
    ⟨(inv_bl_int hR).1.comp_sub_left x, (integral_sub_left_eq_self (fun y : Space => 1 / ‖y‖ * bl R y) _ x).trans (inv_bl_int hR).2⟩
  --> j : HasInt (fun y => 1 / ‖x - y‖ * bl R (x - y)) (2 * π * R ^ 2)
  refine (hasInt (ker_coul.int1 hg x)).le ((j.mul A).add (i.mul _)) fun y => ?_
  --> y : Space  ⊢ 1 / ‖x - y‖ * g y ≤ A * (1 / ‖x - y‖ * bl R (x - y)) + 1 / R * g y
  have := g0 y
  --> this : 0 ≤ g y
  unfold bl; split_ifs with h
  --> h : ‖x - y‖ < R  ⊢ 1 / ‖x - y‖ * g y ≤ A * (1 / ‖x - y‖ * 1) + 1 / R * g y
  · refine le_add_of_le_of_nonneg ?_ (by positivity)
    --> ⊢ 1 / ‖x - y‖ * g y ≤ A * (1 / ‖x - y‖ * 1)
    rw [mul_one, mul_comm]; gcongr; /-> ⊢ g y ≤ A -/ exact (l y).2
  --> h : ¬‖x - y‖ < R  ⊢ 1 / ‖x - y‖ * g y ≤ A * (1 / ‖x - y‖ * 0) + 1 / R * g y
  · simp only [mul_zero, zero_add]; gcongr; /-> ⊢ R ≤ ‖x - y‖ -/ exact not_lt.1 h

lemma exists_det : ∃ C : ℝ, ∀ (n : ℕ) (ℓ b : ℝ) (e : Fin (n ^ 3) → (Fin 3 → ℤ) × Fin 2), 0 < b → b ≤ ℓ → ℓ + b = side * n → Function.Injective e →
    ∃ φ, AreOrbitals n φ ∧ kinetic φ ≤ ((2 * π / ℓ) ^ 2 * (∑ a, ∑ i, ((e a).1 i : ℝ) ^ 2) + n ^ 3 * (3 * (C / b / ℓ))) / 2 ∧
    ∀ r, n ^ 3 / ℓ ^ 3 * box b ℓ r ≤ density φ r ∧ density φ r ≤ n ^ 3 / ℓ ^ 3 * box 0 (side * n) r := by
  obtain ⟨C, H⟩ := exists_waves
  --> C : ℝ
  --> H : ∀ (ℓ b : ℝ), 0 < b → b ≤ ℓ → ∃ f g, (∀ (m : ℤ), ContDiff ℝ (↑⊤) (f m)) ∧ (∀ (m : ℤ) (x : ℝ), ‖f m x‖ ^ 2 = g x / ℓ) ∧ (∀ (x : ℝ), 0 ≤ g x ∧ g x ≤ 1) ∧ (∀ x ∉ Icc 0 (ℓ + b), g x = 0) ∧ (∀ x ∈ Icc b ℓ, g x = 1) ∧ (∀ (m m' : ℤ), ∫ (x : ℝ), (starRingEnd ℂ) (f m x) * f m' x = if m = m' then 1 else 0) ∧ ∃ D ≤ C / b / ℓ, ∀ (m : ℤ), HasInt (fun x => ‖deriv (f m) x‖ ^ 2) ((2 * π / ℓ) ^ 2 * ↑m ^ 2 + D)
  refine ⟨C, fun n ℓ b e b0 bl hL inj => ?_⟩
  --> n : ℕ;  ℓ b : ℝ;  e : Fin (n ^ 3) → (Fin 3 → ℤ) × Fin 2;  b0 : 0 < b;  bl : b ≤ ℓ
  --> hL : ℓ + b = side * ↑n;  inj : Function.Injective e
  obtain ⟨f, g, sf, nf, g01, g0, g1, orth, D, hD, iD⟩ := H ℓ b b0 bl
  --> f : ℤ → ℝ → ℂ;  g : ℝ → ℝ;  sf : ∀ (m : ℤ), ContDiff ℝ (↑⊤) (f m)
  --> nf : ∀ (m : ℤ) (x : ℝ), ‖f m x‖ ^ 2 = g x / ℓ;  g01 : ∀ (x : ℝ), 0 ≤ g x ∧ g x ≤ 1
  --> g0 : ∀ x ∉ Icc 0 (ℓ + b), g x = 0;  g1 : ∀ x ∈ Icc b ℓ, g x = 1
  --> orth : ∀ (m m' : ℤ), ∫ (x : ℝ), (starRingEnd ℂ) (f m x) * f m' x = if m = m' then 1 else 0;  D : ℝ
  --> hD : D ≤ C / b / ℓ
  --> iD : ∀ (m : ℤ), HasInt (fun x => ‖deriv (f m) x‖ ^ 2) ((2 * π / ℓ) ^ 2 * ↑m ^ 2 + D)
  have l0 := b0.trans_le bl
  --> l0 : 0 < ℓ
  rw [hL] at g0
  --> g0 : ∀ x ∉ Icc 0 (side * ↑n), g x = 0
  set ψ : Fin (n ^ 3) → Space → ℂ := fun a r => ∏ i, f ((e a).1 i) (r i) with hψ
  refine ⟨fun a s => if s = (e a).2 then ψ a else 0, ⟨fun a s => ?_, fun a s r h k => ?_, fun a a' => ?_⟩, ?_, fun r => ?_⟩
  --> a : Fin (n ^ 3);  s : Fin 2  ⊢ ContDiff ℝ (↑⊤) ((fun a s => if s = (e a).2 then ψ a else 0) a s)
  · dsimp only; split_ifs
    --> h✝ : s = (e a).2  ⊢ ContDiff ℝ (↑⊤) (ψ a)
    · exact contDiff_prod (f := fun i (r : Space) => f ((e a).1 i) (r i)) fun i _ => (sf _).comp (f := fun x : Space => x i) (by fun_prop)
    --> h✝ : ¬s = (e a).2  ⊢ ContDiff ℝ (↑⊤) 0
    · exact contDiff_const
  --> a : Fin (n ^ 3);  s : Fin 2;  r : Space;  h : (fun a s => if s = (e a).2 then ψ a else 0) a s r ≠ 0
  --> k : Fin 3  ⊢ r.ofLp k ∈ Icc 0 (side * ↑n)
  · by_contra hk
    --> hk : r.ofLp k ∉ Icc 0 (side * ↑n)  ⊢ False
    have : ψ a r = 0 := Finset.prod_eq_zero (Finset.mem_univ k) (by simpa [g0 _ hk] using nf ((e a).1 k) (r k))
    simp [ite_apply, this] at h
  --> a a' : Fin (n ^ 3)
  --> ⊢ ∑ s, ∫ (r : Space), star ((fun a s => if s = (e a).2 then ψ a else 0) a s r) * (fun a s => if s = (e a).2 then ψ a else 0) a' s r = if a = a' then 1 else 0
  · have o : ∫ r, conj (ψ a r) * ψ a' r = if (e a).1 = (e a').1 then 1 else 0 := by
      simp only [hψ, map_prod, ← Finset.prod_mul_distrib]
      --> ⊢ ∫ (r : Space), ∏ x, (starRingEnd ℂ) (f ((e a).1 x) (r.ofLp x)) * f ((e a').1 x) (r.ofLp x) = if (e a).1 = (e a').1 then 1 else 0
      rw [integral_prod3 fun i x => conj (f ((e a).1 i) x) * f ((e a').1 i) x]
      --> ⊢ ∏ i, ∫ (x : ℝ), (starRingEnd ℂ) (f ((e a).1 i) x) * f ((e a').1 i) x = if (e a).1 = (e a').1 then 1 else 0
      simp [orth, Finset.prod_boole, funext_iff]
    rw [Finset.sum_eq_single (e a).2 (fun s _ h => by simp [h]) (by simp)]
    --> ⊢ ∫ (r : Space), star (… a (e a).2 r) * … a' (e a).2 r = if a = a' then 1 else 0
    simp only [← inj.eq_iff, Prod.ext_iff]
    --> ⊢ ∫ (r : Space), star ((if True then ψ a else 0) r) * (if (e a).2 = (e a').2 then ψ a' else 0) r = if (e a).1 = (e a').1 ∧ (e a).2 = (e a').2 then 1 else 0
    by_cases h : (e a).2 = (e a').2 <;> simp [h, o]
  --> ⊢ (kinetic fun a s => if s = (e a).2 then ψ a else 0) ≤ …
  · have one (m) : HasInt (fun x => ‖f m x‖ ^ 2) 1 := by
      have k : ∫ x, ‖f m x‖ ^ 2 = 1 := by
        have := orth m m
        --> this : ∫ (x : ℝ), (starRingEnd ℂ) (f m x) * f m x = if m = m then 1 else 0
        simp only [Complex.conj_mul', ← Complex.ofReal_pow, integral_complex_ofReal, if_true] at this
        --> this : ↑(∫ (x : ℝ), ‖f m x‖ ^ 2) = 1
        exact_mod_cast this
      exact ⟨.of_integral_ne_zero (k ▸ one_ne_zero), k⟩
    have d (a k) : HasInt (fun r => ‖fderiv ℝ (ψ a) r (EuclideanSpace.single k 1)‖ ^ 2) ((2 * π / ℓ) ^ 2 * ((e a).1 k) ^ 2 + D) := by
      refine ((hasInt_prod3 (f := fun i x => ‖(if i = k then deriv (f ((e a).1 i)) else f ((e a).1 i)) x‖ ^ 2)
        (I := fun i => if i = k then (2 * π / ℓ) ^ 2 * ((e a).1 i) ^ 2 + D else 1) fun i => ?_).congr fun r => ?_).cast (by simp)
      --> i : Fin 3
      --> ⊢ HasInt (fun x => ‖(if i = k then deriv (f ((e a).1 i)) else f ((e a).1 i)) x‖ ^ 2) (if i = k then (2 * π / ℓ) ^ 2 * ↑((e a).1 i) ^ 2 + D else 1)
      · split_ifs; /-> h✝ : i = k  ⊢ HasInt (fun x => ‖deriv (f ((e a).1 i)) x‖ ^ 2) ((2 * π / ℓ) ^ 2 * ↑((e a).1 i) ^ 2 + D) -/ exacts [iD _, one _]
      --> r : Space  ⊢ ∏ i, ‖(if i = k then deriv (f ((e a).1 i)) else f ((e a).1 i)) (r.ofLp i)‖ ^ 2 = …
      · simp only [hψ]; /-> ⊢ ∏ x, ‖(if x = k then deriv (f ((e a).1 x)) else f ((e a).1 x)) (r.ofLp x)‖ ^ 2 = ‖(fderiv ℝ (fun r => ∏ x, f ((e a).1 x) (r.ofLp x)) r) (EuclideanSpace.single k 1)‖ ^ 2 -/ rw [fderiv_prod3 fun i => sf _, norm_prod, Finset.prod_pow]
    rw [kinetic, ((HasInt.sum Finset.univ fun a _ => HasInt.sum Finset.univ fun k _ => d a k).congr fun r => ?_).2]
    --> ⊢ 1 / 2 * ∑ i, ∑ i_1, ((2 * π / ℓ) ^ 2 * ↑((e i).1 i_1) ^ 2 + D) ≤ …
    · simp only [Finset.sum_add_distrib, ← Finset.mul_sum, Finset.sum_const, Finset.card_univ, Fintype.card_fin, nsmul_eq_mul, one_div_mul_eq_div]
      --> ⊢ ((2 * π / ℓ) ^ 2 * ∑ i, ∑ i_1, ↑((e i).1 i_1) ^ 2 + ↑3 * (↑(n ^ 3) * D)) / 2 ≤ …
      push_cast; /-> ⊢ (… + 3 * (↑n ^ 3 * D)) / 2 ≤ … -/ linarith [mul_le_mul_of_nonneg_left hD (by positivity : (0 : ℝ) ≤ n ^ 3)]
    --> r : Space
    --> ⊢ ∑ i, ∑ i_1, ‖(fderiv ℝ (ψ i) r) (EuclideanSpace.single i_1 1)‖ ^ 2 = ∑ a, ∑ s, ∑ k, ‖(fderiv ℝ (if s = (e a).2 then ψ a else 0) r) (EuclideanSpace.single k 1)‖ ^ 2
    refine Finset.sum_congr rfl fun a _ => Eq.symm ?_
    --> a : Fin (n ^ 3);  x✝ : a ∈ Finset.univ
    --> ⊢ … = ∑ i, ‖(fderiv ℝ (ψ a) r) (EuclideanSpace.single i 1)‖ ^ 2
    rw [Finset.sum_eq_single (e a).2 (fun s _ h => by simp [h]) (by simp)]; /-> ⊢ ∑ k, ‖(fderiv ℝ (if (e a).2 = (e a).2 then ψ a else 0) r) (EuclideanSpace.single k 1)‖ ^ 2 = … -/ simp
  --> r : Space
  --> ⊢ ↑n ^ 3 / ℓ ^ 3 * box b ℓ r ≤ density (fun a s => if s = (e a).2 then ψ a else 0) r ∧ density (fun a s => if s = (e a).2 then ψ a else 0) r ≤ …
  have : density (fun a s => if s = (e a).2 then ψ a else 0) r = n ^ 3 / ℓ ^ 3 * ∏ i, g (r i) := by
    rw [density, Finset.sum_congr rfl (g := fun _ => (∏ i, g (r i)) / ℓ ^ 3) fun a _ => ?_]
    --> ⊢ ∑ x, (∏ i, g (r.ofLp i)) / ℓ ^ 3 = ↑n ^ 3 / ℓ ^ 3 * ∏ i, g (r.ofLp i)
    · simp; /-> ⊢ ↑n ^ 3 * ((∏ x, g (r.ofLp x)) / ℓ ^ 3) = ↑n ^ 3 / ℓ ^ 3 * ∏ x, g (r.ofLp x) -/ ring
    --> a : Fin (n ^ 3);  x✝ : a ∈ Finset.univ
    --> ⊢ ∑ s, ‖(if s = (e a).2 then ψ a else 0) r‖ ^ 2 = (∏ i, g (r.ofLp i)) / ℓ ^ 3
    rw [Finset.sum_eq_single (e a).2 (fun s _ h => by simp [h]) (by simp)]
    --> ⊢ ‖(if (e a).2 = (e a).2 then ψ a else 0) r‖ ^ 2 = (∏ i, g (r.ofLp i)) / ℓ ^ 3
    simp [hψ, ← Finset.prod_pow, nf]
  rw [this]
  --> ⊢ ↑n ^ 3 / ℓ ^ 3 * box b ℓ r ≤ ↑n ^ 3 / ℓ ^ 3 * ∏ i, g (r.ofLp i) ∧ ↑n ^ 3 / ℓ ^ 3 * ∏ i, g (r.ofLp i) ≤ …
  constructor <;> gcongr
  --> ⊢ box b ℓ r ≤ ∏ i, g (r.ofLp i)
  · by_cases h : r ∈ Box b ℓ
    --> h : r ∈ Box b ℓ
    · simp [box, h, g1 _ (h _)]
    --> h : r ∉ Box b ℓ
    · simpa [box, h] using Finset.prod_nonneg fun i _ => (g01 (r i)).1
  --> ⊢ ∏ i, g (r.ofLp i) ≤ box 0 (side * ↑n) r
  · by_cases h : r ∈ Box 0 (side * n)
    --> h : r ∈ Box 0 (side * ↑n)
    · simpa [box, h] using Finset.prod_le_one (fun i _ => (g01 (r i)).1) fun i _ => (g01 (r i)).2
    --> h : r ∉ Box 0 (side * ↑n)
    · obtain ⟨i, hi⟩ := not_forall.1 h
      --> i : Fin 3;  hi : r.ofLp i ∉ Icc 0 (side * ↑n)
      simp [box, h, Finset.prod_eq_zero (f := fun i => g (r i)) (Finset.mem_univ i) (g0 _ hi)]

/-- Arbitrarily large determinants with nearly the least kinetic energy and nearly no direct energy. -/
lemma exists_trial {κ η : ℝ} (κ0 : 0 < κ) (hκ : (κ * side) ^ 3 = 3 * π ^ 2) (hη : 0 < η) : ∃ᶠ n : ℕ in atTop, ∃ φ, AreOrbitals n φ ∧
    kinetic φ ≤ n ^ 3 * (κ ^ 2 / 2 * (3 / 5 + η)) ∧ CC (fun r => density φ r - jel n r) ≤ n ^ 3 * η := by
  obtain ⟨C, H⟩ := exists_det
  --> C : ℝ
  --> H : ∀ (n : ℕ) (ℓ b : ℝ) (e : Fin (n ^ 3) → (Fin 3 → ℤ) × Fin 2), 0 < b → b ≤ ℓ → ℓ + b = side * ↑n → Function.Injective e → ∃ φ, AreOrbitals n φ ∧ kinetic φ ≤ ((2 * π / ℓ) ^ 2 * ∑ a, ∑ i, ↑((e a).1 i) ^ 2 + ↑n ^ 3 * (3 * (C / b / ℓ))) / 2 ∧ ∀ (r : Space), ↑n ^ 3 / ℓ ^ 3 * box b ℓ r ≤ density φ r ∧ density φ r ≤ ↑n ^ 3 / ℓ ^ 3 * box 0 (side * ↑n) r
  have s := side_pos
  --> s : 0 < side
  obtain ⟨ρ, ρ0, rfl⟩ : ∃ ρ, 0 < ρ ∧ κ = 2 * π * ρ / side := ⟨κ * side / (2 * π), by positivity, by field_simp⟩
  --> ⊢ ∃ᶠ (n : ℕ) in atTop, ∃ φ, AreOrbitals n φ ∧ kinetic φ ≤ ↑n ^ 3 * ((2 * π * ρ / side) ^ 2 / 2 * (3 / 5 + η)) ∧ …
  have hρ : 8 * π * ρ ^ 3 = 3 := by field_simp at hκ; /-> hκ : 2 ^ 3 * π * ρ ^ 3 = 3 -/ linarith
  set T : ℝ → ℝ := fun y => ((2 * π / side / (1 - y ^ 3)) ^ 2 * (2 * (4 * π / 5 * (ρ + 4 * y ^ 2) ^ 5 +
    4 * y ^ 2 * (ρ + 5 * y ^ 2) * (4 * π / 3 * (ρ + 4 * y ^ 2) ^ 3))) + 3 * (C * y / side ^ 2 / (1 - y ^ 3))) / 2 with hT
  have cT : ContinuousAt T 0 := by rw [hT]; /-> ⊢ ContinuousAt (fun y => ((2 * π / side / (1 - y ^ 3)) ^ 2 * (2 * (4 * π / 5 * (ρ + 4 * y ^ 2) ^ 5 + 4 * y ^ 2 * (ρ + 5 * y ^ 2) * (4 * π / 3 * (ρ + 4 * y ^ 2) ^ 3))) + 3 * (C * y / side ^ 2 / (1 - y ^ 3))) / 2) 0 -/ fun_prop (disch := simp)
  have T0 : T 0 < (2 * π * ρ / side) ^ 2 / 2 * (3 / 5 + η) := by
    have : T 0 = (2 * π * ρ / side) ^ 2 / 2 * (8 * π * ρ ^ 3 / 5) := by simp [hT]; /-> ⊢ (2 * π / side) ^ 2 * (2 * (4 * π / 5 * ρ ^ 5)) / 2 = (2 * π * ρ / side) ^ 2 / 2 * (8 * π * ρ ^ 3 / 5) -/ ring
    rw [this, hρ]; gcongr; /-> ⊢ 3 / 5 < 3 / 5 + η -/ linarith
  have t : Tendsto (fun j : ℕ => (j : ℝ)⁻¹) atTop (𝓝 0) := tendsto_inv_atTop_zero.comp tendsto_natCast_atTop_atTop
  refine (tendsto_pow_atTop (α := ℕ) two_ne_zero).frequently (Eventually.frequently ?_)
  --> ⊢ ∀ᶠ (x : ℕ) in atTop, ∃ φ, AreOrbitals (x ^ 2) φ ∧ kinetic φ ≤ ↑(x ^ 2) ^ 3 * … ∧ (CC fun r => density φ r - jel (x ^ 2) r) ≤ ↑(x ^ 2) ^ 3 * η
  filter_upwards [(cT.tendsto.comp t).eventually_le_const T0, eventually_ge_atTop 2,
    (t.const_mul ((16 * π / side ^ 3 + 40) * 40)).eventually_le_const (u := η) (by simpa)] with j j1 j2 j3
  --> j : ℕ;  j1 : (T ∘ fun j => (↑j)⁻¹) j ≤ (2 * π * ρ / side) ^ 2 / 2 * (3 / 5 + η);  j2 : 2 ≤ j
  --> j3 : (16 * π / side ^ 3 + 40) * 40 * (↑j)⁻¹ ≤ η
  --> ⊢ ∃ φ, AreOrbitals (j ^ 2) φ ∧ kinetic φ ≤ ↑(j ^ 2) ^ 3 * … ∧ (CC fun r => density φ r - jel (j ^ 2) r) ≤ ↑(j ^ 2) ^ 3 * η
  have j2 : (2 : ℝ) ≤ j := by exact_mod_cast j2
  have j0 : (0 : ℝ) < j := by linarith
  obtain ⟨β, hβ⟩ : ∃ β, β = (j : ℝ)⁻¹ ^ 3 := ⟨_, rfl⟩
  have β0 : 0 < β := by rw [hβ]; /-> ⊢ 0 < (↑j)⁻¹ ^ 3 -/ positivity
  have β1 : β ≤ 2⁻¹ ^ 3 := by rw [hβ]; /-> ⊢ (↑j)⁻¹ ^ 3 ≤ 2⁻¹ ^ 3 -/ gcongr
  norm_num at β1
  --> β1 : β ≤ 1 / 8
  have β2 : 0 < 1 - β := by linarith
  obtain ⟨e, inj, he⟩ := exists_lattice (ρ := ρ * j ^ 2) (by positivity) (N := (j ^ 2) ^ 3) (by push_cast; /-> ⊢ (↑j ^ 2) ^ 3 = 2 * (4 * π / 3 * (ρ * ↑j ^ 2) ^ 3) -/ linear_combination -(j : ℝ) ^ 6 / 3 * hρ)
  --> e : Fin ((j ^ 2) ^ 3) → (Fin 3 → ℤ) × Fin 2;  inj : Function.Injective e
  --> he : ∑ a, ∑ i, ↑((e a).1 i) ^ 2 ≤ 2 * (4 * π / 5 * (ρ * ↑j ^ 2 + 4) ^ 5 + 4 * (ρ * ↑j ^ 2 + 5) * (4 * π / 3 * (ρ * ↑j ^ 2 + 4) ^ 3))
  have bl : side * j ^ 2 * β ≤ side * j ^ 2 * (1 - β) := by gcongr; /-> ⊢ β ≤ 1 - β -/ linarith
  obtain ⟨φ, hφ, k, d⟩ := H (j ^ 2) (side * j ^ 2 * (1 - β)) (side * j ^ 2 * β) e (by positivity) bl (by push_cast; ring) inj
  --> φ : Fin ((j ^ 2) ^ 3) → Orbital;  hφ : AreOrbitals (j ^ 2) φ
  --> k : kinetic φ ≤ ((2 * π / (side * ↑j ^ 2 * (1 - β))) ^ 2 * ∑ a, ∑ i, ↑((e a).1 i) ^ 2 + ↑(j ^ 2) ^ 3 * (3 * (C / (side * ↑j ^ 2 * β) / (side * ↑j ^ 2 * (1 - β))))) / 2
  --> d : ∀ (r : Space), ↑(j ^ 2) ^ 3 / (side * ↑j ^ 2 * (1 - β)) ^ 3 * box (side * ↑j ^ 2 * β) (side * ↑j ^ 2 * (1 - β)) r ≤ density φ r ∧ density φ r ≤ ↑(j ^ 2) ^ 3 / (side * ↑j ^ 2 * (1 - β)) ^ 3 * box 0 (side * ↑(j ^ 2)) r
  refine ⟨φ, hφ, ?_, ?_⟩
  --> ⊢ kinetic φ ≤ ↑(j ^ 2) ^ 3 * ((2 * π * ρ / side) ^ 2 / 2 * (3 / 5 + η))
  · grw [k, he, ← j1]
    --> ⊢ ((2 * π / (side * ↑j ^ 2 * (1 - β))) ^ 2 * (2 * (4 * π / 5 * (ρ * ↑j ^ 2 + 4) ^ 5 + 4 * (ρ * ↑j ^ 2 + 5) * (4 * π / 3 * (ρ * ↑j ^ 2 + 4) ^ 3))) + ↑(j ^ 2) ^ 3 * (3 * (C / (side * ↑j ^ 2 * β) / (side * ↑j ^ 2 * (1 - β))))) / 2 ≤ ↑(j ^ 2) ^ 3 * (T ∘ fun j => (↑j)⁻¹) j
    apply le_of_eq
    --> ⊢ ((2 * π / (side * ↑j ^ 2 * (1 - β))) ^ 2 * (2 * (4 * π / 5 * (ρ * ↑j ^ 2 + 4) ^ 5 + 4 * (ρ * ↑j ^ 2 + 5) * (4 * π / 3 * (ρ * ↑j ^ 2 + 4) ^ 3))) + ↑(j ^ 2) ^ 3 * (3 * (C / (side * ↑j ^ 2 * β) / (side * ↑j ^ 2 * (1 - β))))) / 2 = ↑(j ^ 2) ^ 3 * (T ∘ fun j => (↑j)⁻¹) j
    simp only [Function.comp, hT, ← hβ]
    --> ⊢ … = ↑(j ^ 2) ^ 3 * (((2 * π / side / (1 - β)) ^ 2 * (2 * (4 * π / 5 * (ρ + 4 * (↑j)⁻¹ ^ 2) ^ 5 + 4 * (↑j)⁻¹ ^ 2 * (ρ + 5 * (↑j)⁻¹ ^ 2) * (4 * π / 3 * (ρ + 4 * (↑j)⁻¹ ^ 2) ^ 3))) + 3 * (C * (↑j)⁻¹ / side ^ 2 / (1 - β))) / 2)
    generalize 1 - β = z at β2
    --> z : ℝ;  β2 : 0 < z
    --> ⊢ ((2 * π / (side * ↑j ^ 2 * z)) ^ 2 * … + ↑(j ^ 2) ^ 3 * (3 * (C / (side * ↑j ^ 2 * β) / (side * ↑j ^ 2 * z)))) / 2 = ↑(j ^ 2) ^ 3 * (((2 * π / side / z) ^ 2 * … + 3 * (C * (↑j)⁻¹ / side ^ 2 / z)) / 2)
    rw [hβ]; push_cast; /-> ⊢ (… + (↑j ^ 2) ^ 3 * (3 * (C / (side * ↑j ^ 2 * (↑j)⁻¹ ^ 3) / (side * ↑j ^ 2 * z)))) / 2 = (↑j ^ 2) ^ 3 * … -/ field_simp
  --> ⊢ (CC fun r => density φ r - jel (j ^ 2) r) ≤ ↑(j ^ 2) ^ 3 * η
  obtain ⟨θ, hθ⟩ : ∃ θ, θ = 1 / (1 - β) ^ 3 := ⟨_, rfl⟩
  have θ1 : 1 ≤ θ := by rw [hθ, one_le_div (by positivity)]; /-> ⊢ (1 - β) ^ 3 ≤ 1 -/ exact pow_le_one₀ β2.le (by linarith)
  have θ2 : θ ≤ 1 + 8 * β := by
    have : 1 - 3 * β ≤ (1 - β) ^ 3 := by nlinarith [mul_pos β0 β0]
    rw [hθ, div_le_iff₀ (by positivity)]; /-> ⊢ 1 ≤ (1 + 8 * β) * (1 - β) ^ 3 -/ nlinarith
  have s3 : 0 < (side ^ 3)⁻¹ := by positivity
  rw [show ((j ^ 2 : ℕ) : ℝ) ^ 3 / (side * j ^ 2 * (1 - β)) ^ 3 = (side ^ 3)⁻¹ * θ by rw [hθ]; push_cast; field_simp] at d
  --> d : ∀ (r : Space), (side ^ 3)⁻¹ * θ * … ≤ density φ r ∧ density φ r ≤ (side ^ 3)⁻¹ * θ * box 0 (side * ↑(j ^ 2)) r
  have i := ((((box_int (by positivity : 0 ≤ side * (j ^ 2 : ℕ))).mul θ).sub (box_int bl)).mul (side ^ 3)⁻¹).cast
    (J := j ^ 6 * (θ - (1 - 2 * β) ^ 3)) (by push_cast; field_simp; /-> ⊢ θ * (side * ↑j ^ 2 - 0) ^ 3 - side ^ 3 * ↑j ^ 6 * (1 - β - β) ^ 3 = side ^ 3 * ↑j ^ 6 * (θ - (1 - β * 2) ^ 3) -/ ring)
  --> i : HasInt (fun x => (side ^ 3)⁻¹ * (θ * box 0 (side * ↑(j ^ 2)) x - box (side * ↑j ^ 2 * β) (side * ↑j ^ 2 * (1 - β)) x)) (↑j ^ 6 * (θ - (1 - 2 * β) ^ 3))
  have c := CC_le (A := (side ^ 3)⁻¹ * 8) ((good_density fun a s => (orb_sch hφ a s).good).sub (good_jel (j ^ 2)))
    ((((good_box _ _).const_mul θ).sub (good_box _ _)).const_mul _) i (fun r => by
      --> r : Space
      --> ⊢ |density φ r - jel (j ^ 2) r| ≤ (side ^ 3)⁻¹ * (θ * box 0 (side * ↑(j ^ 2)) r - box (side * ↑j ^ 2 * β) (side * ↑j ^ 2 * (1 - β)) r) ∧ (side ^ 3)⁻¹ * (θ * box 0 (side * ↑(j ^ 2)) r - box (side * ↑j ^ 2 * β) (side * ↑j ^ 2 * (1 - β)) r) ≤ (side ^ 3)⁻¹ * 8
      obtain ⟨d1, d2⟩ := d r
      --> d1 : (side ^ 3)⁻¹ * θ * box (side * ↑j ^ 2 * β) (side * ↑j ^ 2 * (1 - β)) r ≤ density φ r
      --> d2 : density φ r ≤ (side ^ 3)⁻¹ * θ * box 0 (side * ↑(j ^ 2)) r
      have v (a b) : box a b r = 0 ∨ box a b r = 1 := by by_cases h : r ∈ Box a b <;> simp [box, h]
      rw [jel, abs_le]
      --> ⊢ (-((side ^ 3)⁻¹ * …) ≤ density φ r - (side ^ 3)⁻¹ * box 0 (side * ↑(j ^ 2)) r ∧ density φ r - (side ^ 3)⁻¹ * box 0 (side * ↑(j ^ 2)) r ≤ …) ∧ (side ^ 3)⁻¹ * (θ * box 0 (side * ↑(j ^ 2)) r - box (side * ↑j ^ 2 * β) (side * ↑j ^ 2 * (1 - β)) r) ≤ (side ^ 3)⁻¹ * 8
      rcases v 0 (side * (j ^ 2 : ℕ)) with h | h <;> rcases v (side * j ^ 2 * β) (side * j ^ 2 * (1 - β)) with h' | h' <;>
        rw [h] at d2 ⊢ <;> rw [h'] at d1 ⊢ <;> refine ⟨⟨?_, ?_⟩, ?_⟩ <;>
        linarith only [d1, d2, s3, mul_le_mul_of_nonneg_left θ1 s3.le, mul_le_mul_of_nonneg_left (by linarith : θ ≤ 8) s3.le]) j0
  --> c : (CC fun x => density φ x - jel (j ^ 2) x) ≤ ((side ^ 3)⁻¹ * 8 * (2 * π * ↑j ^ 2) + 1 / ↑j * (↑j ^ 6 * (θ - (1 - 2 * β) ^ 3))) * (↑j ^ 6 * (θ - (1 - 2 * β) ^ 3))
  have m0 : 0 ≤ θ - (1 - 2 * β) ^ 3 := sub_nonneg.2 ((pow_le_one₀ (by linarith) (by linarith)).trans θ1)
  have m1 : θ - (1 - 2 * β) ^ 3 ≤ 40 * β := by nlinarith only [θ2, β0, β1, mul_pos β0 β0]
  calc _ ≤ _ := c
    _ ≤ ((side ^ 3)⁻¹ * 8 * (2 * π * j ^ 2) + 1 / j * (j ^ 6 * (40 * β))) * (j ^ 6 * (40 * β)) := by gcongr
    _ = ((j ^ 2 : ℕ) : ℝ) ^ 3 * ((16 * π / side ^ 3 + 40) * 40 * (j : ℝ)⁻¹) := by rw [hβ]; push_cast; field_simp; /-> ⊢ 8 * 2 * π + side ^ 3 * 40 = π * 16 + side ^ 3 * 40 -/ ring
    _ ≤ _ := by gcongr

/-- No bound above the plane-wave energy holds. -/
theorem not_claim {κ b : ℝ} (κ0 : 0 < κ) (hκ : (κ * side) ^ 3 = 3 * π ^ 2) (hb : κ * (3 / 10 * κ - 3 / (4 * π)) < b) : ¬Claim b := by
  intro cl
  --> cl : Claim b  ⊢ False
  obtain ⟨C, hC⟩ : ∃ C, ∀ k, |pot (fun _ _ => 1) (bl 1) k| ≤ C := by simpa [pot] using ker_vv.bdd (good_bl 1)
  --> C : ℝ;  hC : ∀ (k : Space), |pot (fun x x_1 => 1) (bl 1) k| ≤ C
  have C0 := (abs_nonneg _).trans (hC 0)
  --> C0 : 0 ≤ C
  obtain ⟨r, hr, r0, r1⟩ : ∃ r : ℝ, κ * (3 / 10 * κ - 3 / (4 * π) + C * (1 - r ^ 3)) < b ∧ r ∈ Ioo 0 1 :=
    ((((by fun_prop : Continuous fun r : ℝ => κ * (3 / 10 * κ - 3 / (4 * π) + C * (1 - r ^ 3))).tendsto 1).mono_left
      (nhdsWithin_le_nhds (s := Iio 1))).eventually_lt_const (by simpa) |>.and (Ioo_mem_nhdsLT zero_lt_one)).exists
  have r2 : 0 < 1 - r ^ 2 := by nlinarith
  obtain ⟨A, A0, hA⟩ : ∃ A, 0 ≤ A ∧ C = A * (1 - r ^ 2) := ⟨C / (1 - r ^ 2), by positivity, by field_simp⟩
  obtain ⟨B, hB⟩ : ∃ B, B = κ * (C * (1 - r ^ 3) + 2 / 5 * A - 3 / (4 * π)) := ⟨_, rfl⟩
  obtain ⟨η, η0, hη⟩ := exists_pos_mul_lt (sub_pos.2 hr) (|B| + κ ^ 2 / 2 + κ * A + 1 / 2)
  --> η : ℝ;  η0 : 0 < η
  --> hη : (|B| + κ ^ 2 / 2 + κ * A + 1 / 2) * η < b - κ * (3 / 10 * κ - 3 / (4 * π) + C * (1 - r ^ 3))
  have hl : 0 < κ / (2 * π) := by positivity
  obtain ⟨n, ⟨φ, hφ, k1, k2⟩, cl, rep, n0⟩ := ((exists_trial κ0 hκ η0).and_eventually (cl.and
    ((exists_rep hl (by rw [div_mul_eq_mul_div, div_pow, hκ]; field_simp; norm_num) η0 zero_lt_one).and (eventually_gt_atTop 0)))).exists
  --> n : ℕ;  φ : Fin (n ^ 3) → Orbital;  hφ : AreOrbitals n φ
  --> k1 : kinetic φ ≤ ↑n ^ 3 * (κ ^ 2 / 2 * (3 / 5 + η))
  --> k2 : (CC fun r => density φ r - jel n r) ≤ ↑n ^ 3 * η
  --> cl : ∀ (φ : Fin (n ^ 3) → Orbital), AreOrbitals n φ → ↑n ^ 3 * b ≤ energy n φ
  --> rep : ∀ (φ : Fin (n ^ 3) → Orbital), AreOrbitals n φ → ∃ c, Rep (mom (κ / (2 * π)) φ) c ∧ ∃ x y, |x| ≤ η ∧ |y| ≤ η ∧ ∫ (q : Space), ‖c q‖ ^ 2 = 3 / (8 * π) * ↑n ^ 3 * (1 + x) ∧ ∫ (q : Space), (1 - bl 1 q) * ‖c q‖ ^ 2 = 3 / (8 * π) * ↑n ^ 3 * y
  --> n0 : 0 < n
  obtain ⟨c, rp, x, -, hx, -, e1, -⟩ := rep φ hφ
  --> c : Space → ℂ;  rp : Rep (mom (κ / (2 * π)) φ) c;  x : ℝ;  hx : |x| ≤ η
  --> e1 : ∫ (q : Space), ‖c q‖ ^ 2 = 3 / (8 * π) * ↑n ^ 3 * (1 + x)
  have hu := orb_fam hφ hl
  --> hu : Fam (mom (κ / (2 * π)) φ)
  have X := exchange_ge hu rp
  --> X : (2 * ∫ (k : Space), pot (fun x x_1 => 1) (bl 1) k * density (mom (κ / (2 * π)) φ) k) - (2 * ∫ (k : Space), pot (fun x x_1 => 1) (bl 1) k * bl 1 k) * ∫ (q : Space), ‖c q‖ ^ 2 ≤ XX (mom (κ / (2 * π)) φ)
  have pauli := hu.pauli rp
  --> pauli : ∀ (k : Space), density (mom (κ / (2 * π)) φ) k ≤ 2 * ∫ (q : Space), ‖c q‖ ^ 2
  rw [ball_ball] at X
  --> X : … - 2 * 2 * ∫ (q : Space), ‖c q‖ ^ 2 ≤ XX (mom (κ / (2 * π)) φ)
  generalize ∫ q, ‖c q‖ ^ 2 = V at *
  --> V : ℝ;  e1 : V = 3 / (8 * π) * ↑n ^ 3 * (1 + x);  X : … - 2 * 2 * V ≤ XX (mom (κ / (2 * π)) φ)
  --> pauli : ∀ (k : Space), density (mom (κ / (2 * π)) φ) k ≤ 2 * V
  have tub := ((HasInt.mul ⟨(mask_one.bil (good_bl 1) (good_bl 1)).1, ball_ball⟩ (2 * V)).sub (hasInt (mask_one.bil (good_bl 1) (good_density hu.good)).1)).le
    ((((bl_int zero_le_one).sub (bl_int r0.le)).mul (C * (2 * V))).add
      ((((orb_kin hφ hl).sub hu.total).sub (((sq_bl_int zero_lt_one).sub (bl_int zero_le_one)).mul (2 * V))).mul A)) fun k => by
    --> k : Space
    --> ⊢ 2 * V * (pot (fun x x_1 => 1) (bl 1) k * bl 1 k) - pot (fun x x_1 => 1) (bl 1) k * density (mom (κ / (2 * π)) φ) k ≤ C * (2 * V) * (bl 1 k - bl r k) + A * (‖k‖ ^ 2 * density (mom (κ / (2 * π)) φ) k - density (mom (κ / (2 * π)) φ) k - 2 * V * (‖k‖ ^ 2 * bl 1 k - bl 1 k))
    have p1 := sub_nonneg.2 (pauli k)
    --> p1 : 0 ≤ 2 * V - density (mom (κ / (2 * π)) φ) k
    have p0 := density_nonneg (mom (κ / (2 * π)) φ) k
    --> p0 : 0 ≤ density (mom (κ / (2 * π)) φ) k
    have s1 := (le_abs_self _).trans (hC k)
    --> s1 : pot (fun x x_1 => 1) (bl 1) k ≤ C
    have s0 : 0 ≤ pot (fun _ _ => 1) (bl 1) k := integral_nonneg fun l => mul_nonneg (vv_nonneg _) (by simpa using bl_nonneg 1 l)
    --> s0 : 0 ≤ pot (fun x x_1 => 1) (bl 1) k
    generalize pot (fun _ _ => 1) (bl 1) k = S at *
    --> S : ℝ;  s1 : S ≤ C;  s0 : 0 ≤ S  ⊢ 2 * V * (S * bl 1 k) - S * density (mom (κ / (2 * π)) φ) k ≤ …
    unfold bl; split_ifs with h1 h2 h2
    --> h1 : ‖k‖ < 1;  h2 : ‖k‖ < r
    --> ⊢ 2 * V * (S * 1) - S * density (mom (κ / (2 * π)) φ) k ≤ C * (2 * V) * (1 - 1) + A * (… - 2 * V * (‖k‖ ^ 2 * 1 - 1))
    · have : ‖k‖ ^ 2 ≤ r ^ 2 := by gcongr
      linarith only [mul_le_mul_of_nonneg_right (s1.trans_eq hA) p1, mul_le_mul_of_nonneg_left this (mul_nonneg A0 p1)]
    --> h1 : ‖k‖ < 1;  h2 : ¬‖k‖ < r
    --> ⊢ 2 * V * (S * 1) - S * density (mom (κ / (2 * π)) φ) k ≤ C * (2 * V) * (1 - 0) + A * (… - 2 * V * (‖k‖ ^ 2 * 1 - 1))
    · linarith only [mul_le_mul_of_nonneg_right s1 p1, mul_nonneg C0 p0, mul_nonneg (mul_nonneg A0 p1) (sub_nonneg.2 (pow_le_one₀ (n := 2) (norm_nonneg k) h1.le))]
    --> h1 : ¬‖k‖ < 1;  h2 : ‖k‖ < r
    --> ⊢ 2 * V * (S * 0) - S * density (mom (κ / (2 * π)) φ) k ≤ C * (2 * V) * (0 - 1) + A * (… - 2 * V * (‖k‖ ^ 2 * 0 - 0))
    · linarith
    --> h1 : ¬‖k‖ < 1;  h2 : ¬‖k‖ < r
    --> ⊢ 2 * V * (S * 0) - S * density (mom (κ / (2 * π)) φ) k ≤ C * (2 * V) * (0 - 0) + A * (… - 2 * V * (‖k‖ ^ 2 * 0 - 0))
    · linarith only [mul_nonneg s0 p0, mul_nonneg (mul_nonneg A0 p0) (sub_nonneg.2 (one_le_pow₀ (n := 2) (not_lt.1 h1)))]
  --> tub : 2 * V * 2 - ∫ (x : Space), pot (fun x x_1 => 1) (bl 1) x * density (mom (κ / (2 * π)) φ) x ≤ C * (2 * V) * (4 * π / 3 * 1 ^ 3 - 4 * π / 3 * r ^ 3) + A * (2 * kinetic φ / (2 * π * (κ / (2 * π))) ^ 2 - ↑(n ^ 3) - 2 * V * (4 * π / 5 * 1 ^ 5 - 4 * π / 3 * 1 ^ 3))
  have E := cl φ hφ
  --> E : ↑n ^ 3 * b ≤ energy n φ
  rw [energy_eq hφ hl, show π * (κ / (2 * π)) = κ / 2 by field_simp] at E
  --> E : ↑n ^ 3 * b ≤ kinetic φ - κ / 2 * XX (mom (κ / (2 * π)) φ) + (CC fun r => density φ r - jel n r) / 2
  have k3 : 2 * kinetic φ / (2 * π * (κ / (2 * π))) ^ 2 ≤ n ^ 3 * (3 / 5 + η) := by grw [k1]; apply le_of_eq; /-> ⊢ 2 * (↑n ^ 3 * (κ ^ 2 / 2 * (3 / 5 + η))) / (2 * π * (κ / (2 * π))) ^ 2 = ↑n ^ 3 * (3 / 5 + η) -/ field_simp
  have N0 : (0 : ℝ) < n ^ 3 := by positivity
  have Bx : B * x ≤ |B| * η := (le_abs_self _).trans (by rw [abs_mul]; /-> ⊢ |B| * |x| ≤ |B| * η -/ gcongr)
  have eV : κ * (C * (2 * V) * (4 * π / 3 - 4 * π / 3 * r ^ 3) - A * (2 * V * (4 * π / 5 - 4 * π / 3)) - 2 * V) =
      n ^ 3 * (κ * (C * (1 - r ^ 3) + 2 / 5 * A - 3 / (4 * π)) + B * x) := by rw [e1, hB]; field_simp; /-> ⊢ 2 * (1 + x) * 4 * (π * 4 * (C * (1 - r ^ 3) * 5 - A * (3 - 5)) - 3 * 5) = 8 * (1 + x) * (π * 4 * (C * (1 - r ^ 3) * 5 + 2 * A) - 3 * 5) -/ ring
  push_cast at tub
  --> tub : … ≤ … + A * (… - ↑n ^ 3 - …)
  linarith only [E, k1, k2, eV, mul_le_mul_of_nonneg_left X κ0.le, mul_le_mul_of_nonneg_left tub κ0.le,
    mul_le_mul_of_nonneg_left k3 (mul_nonneg κ0.le A0), mul_le_mul_of_nonneg_left Bx N0.le, mul_lt_mul_of_pos_left hη N0]

end HF
end

/-! ## The Schur test, and its reduction from three dimensions to two -/
noncomputable section
namespace HF
open MeasureTheory Real Set Filter Topology

/-- The integral of the positive part of `f` is at most `B`. -/
def IntLe {α : Type*} [MeasurableSpace α] (μ : Measure α) (f : α → ℝ) (B : ℝ) : Prop := 0 ≤ B ∧ ∫⁻ x, .ofReal (f x) ∂μ ≤ .ofReal B

namespace IntLe
variable {α : Type*} [MeasurableSpace α] {μ : Measure α} {f g : α → ℝ} {A B : ℝ}
lemma le (h : IntLe μ f A) (l : A ≤ B) : IntLe μ f B := ⟨h.1.trans l, h.2.trans (ENNReal.ofReal_le_ofReal l)⟩
lemma mono (h : IntLe μ f A) (l : ∀ x, g x ≤ f x) : IntLe μ g A := ⟨h.1, (lintegral_mono fun x => ENNReal.ofReal_le_ofReal (l x)).trans h.2⟩
lemma monoOn {s : Set α} (h : IntLe (μ.restrict s) f A) (m : MeasurableSet s) (l : ∀ x ∈ s, g x ≤ f x) : IntLe (μ.restrict s) g A :=
  ⟨h.1, (setLIntegral_mono' m fun x hx => ENNReal.ofReal_le_ofReal (l x hx)).trans h.2⟩
lemma mul (h : IntLe μ f A) {c : ℝ} (hc : 0 ≤ c) : IntLe μ (fun x => c * f x) (c * A) :=
  ⟨mul_nonneg hc h.1, by simp only [ENNReal.ofReal_mul hc]; rw [lintegral_const_mul' _ _ ENNReal.ofReal_ne_top]; /-> ⊢ ENNReal.ofReal c * ∫⁻ (a : α), ENNReal.ofReal (f a) ∂μ ≤ ENNReal.ofReal c * ENNReal.ofReal A -/ grw [h.2]⟩
lemma add (h : IntLe μ f A) (k : IntLe μ g B) (m : Measurable f) : IntLe μ (fun x => f x + g x) (A + B) :=
  ⟨add_nonneg h.1 k.1, (lintegral_mono fun _ => ENNReal.ofReal_add_le).trans (by
    --> ⊢ ∫⁻ (a : α), ENNReal.ofReal (f a) + ENNReal.ofReal (g a) ∂μ ≤ ENNReal.ofReal (A + B)
    rw [lintegral_add_left m.ennreal_ofReal, ENNReal.ofReal_add h.1 k.1]; /-> ⊢ ∫⁻ (a : α), ENNReal.ofReal (f a) ∂μ + ∫⁻ (a : α), ENNReal.ofReal (g a) ∂μ ≤ ENNReal.ofReal A + ENNReal.ofReal B -/ exact add_le_add h.2 k.2)⟩
lemma sum (s : Finset ℕ) {f : ℕ → α → ℝ} {B : ℕ → ℝ} (h : ∀ i ∈ s, IntLe μ (f i) (B i)) (m : ∀ i, Measurable (f i)) :
    IntLe μ (fun x => ∑ i ∈ s, f i x) (∑ i ∈ s, B i) := by
  induction s using Finset.induction with
  --> h : ∀ i ∈ ∅, IntLe μ (f i) (B i)  ⊢ IntLe μ (fun x => ∑ i ∈ ∅, f i x) (∑ i ∈ ∅, B i)
  | empty => simp [IntLe]
  --> a : ℕ;  ha : a ∉ s
  --> ih : (∀ i ∈ s, IntLe μ (f i) (B i)) → IntLe μ (fun x => ∑ i ∈ s, f i x) (∑ i ∈ s, B i)
  --> h : ∀ i ∈ insert a s, IntLe μ (f i) (B i)
  --> ⊢ IntLe μ (fun x => ∑ i ∈ insert a s, f i x) (∑ i ∈ insert a s, B i)
  | insert a s ha ih => simpa only [Finset.sum_insert ha] using (h a (by simp)).add (ih fun i hi => h i (by simp [hi])) (m a)
end IntLe

lemma schur {M τ : Space → Space → ℝ} {W : Space → ℝ} (m : Measurable fun z : Space × Space => τ z.1 z.2)
    (h : ∀ k l, 0 < ‖k‖ → 0 < ‖l‖ → 0 < ‖k - l‖ → ∀ x y, 0 ≤ x → 0 ≤ y → 2 * (vv (k - l) * (M k l * (x * y))) ≤ x ^ 2 * τ k l + y ^ 2 * τ l k)
    (row : ∀ k, 0 < ‖k‖ → IntLe volume (τ k) (W k)) : OpLe M W := by
  intro ψ mψ ψ0
  --> ψ : Space → ℝ;  mψ : Measurable ψ;  ψ0 : ∀ (k : Space), 0 ≤ ψ k
  --> ⊢ ∫⁻ (z : Space × Space), ENNReal.ofReal (vv (z.1 - z.2) * (M z.1 z.2 * (ψ z.1 * ψ z.2))) ≤ ∫⁻ (k : Space), ENNReal.ofReal (W k * ψ k ^ 2)
  have p : ∀ᵐ k : Space, 0 < ‖k‖ := (ae_norm_ne 0).mono fun k hk => (norm_nonneg k).lt_of_ne' hk
  have r : ∫⁻ z : Space × Space, .ofReal (ψ z.1 ^ 2 * τ z.1 z.2) ≤ ∫⁻ k, .ofReal (W k * ψ k ^ 2) :=
    (lintegral_prod_le _).trans (lintegral_mono_ae (p.mono fun k hk => mul_comm (W k) _ ▸ ((row k hk).mul (sq_nonneg (ψ k))).2))
  rw [← ENNReal.mul_le_mul_iff_right (a := 2) (by simp) (by simp), ← lintegral_const_mul' _ _ (by simp), two_mul]
  --> ⊢ ∫⁻ (a : Space × Space), 2 * ENNReal.ofReal (vv (a.1 - a.2) * (M a.1 a.2 * (ψ a.1 * ψ a.2))) ≤ (∫⁻ (k : Space), ENNReal.ofReal (W k * ψ k ^ 2)) + …
  refine le_trans ?_ (add_le_add r ((lintegral_prod_swap _).trans_le r))
  --> ⊢ … ≤ (∫⁻ (z : Space × Space), ENNReal.ofReal (ψ z.1 ^ 2 * τ z.1 z.2)) + ∫⁻ (z : Space × Space), ENNReal.ofReal (ψ z.swap.1 ^ 2 * τ z.swap.1 z.swap.2) ∂volume.prod volume
  rw [← Measure.volume_eq_prod, ← lintegral_add_left (by fun_prop)]
  --> ⊢ … ≤ ∫⁻ (a : Space × Space), ENNReal.ofReal (ψ a.1 ^ 2 * τ a.1 a.2) + ENNReal.ofReal (ψ a.swap.1 ^ 2 * τ a.swap.1 a.swap.2)
  refine lintegral_mono_ae ?_
  --> ⊢ ∀ᵐ (a : Space × Space), … ≤ …
  filter_upwards [ae_off_diag, (Measure.quasiMeasurePreserving_fst (ν := (volume : Measure Space))).ae p,
    (Measure.quasiMeasurePreserving_snd (μ := (volume : Measure Space))).ae p] with z h0 h1 h2
  --> z : Space × Space;  h0 : z.1 - z.2 ≠ 0;  h1 : 0 < ‖z.1‖;  h2 : 0 < ‖z.2‖
  --> ⊢ 2 * ENNReal.ofReal (vv (z.1 - z.2) * (M z.1 z.2 * (ψ z.1 * ψ z.2))) ≤ ENNReal.ofReal (ψ z.1 ^ 2 * τ z.1 z.2) + ENNReal.ofReal (ψ z.swap.1 ^ 2 * τ z.swap.1 z.swap.2)
  rw [show ∀ x : ℝ, 2 * ENNReal.ofReal x = .ofReal (2 * x) by simp [ENNReal.ofReal_mul]]
  --> ⊢ ENNReal.ofReal (2 * …) ≤ …
  exact (ENNReal.ofReal_le_ofReal (h _ _ h1 h2 (norm_pos_iff.2 h0) _ _ (ψ0 _) (ψ0 _))).trans ENNReal.ofReal_add_le

lemma OpLe.rot {M : Space → Space → ℝ} {W : Space → ℝ} (T : Space ≃ₗᵢ[ℝ] Space) (h : OpLe (fun k l => M (T k) (T l)) fun k => W (T k)) : OpLe M W := by
  intro ψ m p
  --> ψ : Space → ℝ;  m : Measurable ψ;  p : ∀ (k : Space), 0 ≤ ψ k
  --> ⊢ ∫⁻ (z : Space × Space), ENNReal.ofReal (vv (z.1 - z.2) * (M z.1 z.2 * (ψ z.1 * ψ z.2))) ≤ ∫⁻ (k : Space), ENNReal.ofReal (W k * ψ k ^ 2)
  have e := T.toMeasurableEquiv.measurableEmbedding
  --> e : MeasurableEmbedding ⇑T.toMeasurableEquiv
  rw [← T.measurePreserving.lintegral_comp_emb e, Measure.volume_eq_prod, ← (T.measurePreserving.prod T.measurePreserving).lintegral_comp_emb (e.prodMap e)]
  --> ⊢ ∫⁻ (a : Space × Space), ENNReal.ofReal (vv ((Prod.map (⇑T) (⇑T) a).1 - (Prod.map (⇑T) (⇑T) a).2) * (M (Prod.map (⇑T) (⇑T) a).1 (Prod.map (⇑T) (⇑T) a).2 * (ψ (Prod.map (⇑T) (⇑T) a).1 * ψ (Prod.map (⇑T) (⇑T) a).2))) ∂volume.prod volume ≤ ∫⁻ (a : Space), ENNReal.ofReal (W (T a) * ψ (T a) ^ 2) ∂volume
  simpa only [Prod.map_fst, Prod.map_snd, vv, ← map_sub, T.norm_map] using! h (fun k => ψ (T k)) (m.comp e.measurable) fun k => p _

lemma log_row {R m : ℝ} (hR : 0 < R) (hm : 0 < m) {g : ℝ → ℝ} (mg : Measurable g)
    (h : ∀ t, 0 < t → ∫⁻ c in Ioo (-1) 1, .ofReal (g (t + 2 - 2 * c)) ≤ .ofReal (log (t + m ^ 2) / 2 - log (t + 0 ^ 2) / 2)) {k : Space} (hk : ‖k‖ = R) :
    IntLe volume (fun l => R / (2 * π ^ 2 * ‖l‖ ^ 3) * g (‖k - l‖ ^ 2 / (R * ‖l‖))) (R * m) := by
  refine ⟨by positivity, ?_⟩
  --> ⊢ ∫⁻ (x : Space), ENNReal.ofReal (… x) ≤ ENNReal.ofReal (R * m)
  rw [bipolar (fun x d => .ofReal (R / (2 * π ^ 2 * x ^ 3) * g (d / (R * x)))) (by fun_prop), hk]
  --> ⊢ ∫⁻ (R_1 : ℝ) in Ioi 0, ENNReal.ofReal (2 * π * R_1 ^ 2) * ∫⁻ (c : ℝ) in Ioo (-1) 1, ENNReal.ofReal (R / (2 * π ^ 2 * R_1 ^ 3) * g ((R_1 ^ 2 + R ^ 2 - 2 * R * (R_1 * c)) / (R * R_1))) ≤ ENNReal.ofReal (R * m)
  calc _ ≤ ∫⁻ x in Ioi 0, ∫⁻ u in Ioo 0 m, .ofReal (R / (π * x)) * .ofReal (u / ((x - R) ^ 2 / (R * x) + u ^ 2)) := by
        refine setLIntegral_mono_ae' measurableSet_Ioi ?_
        --> ⊢ ∀ᵐ (x : ℝ), x ∈ Ioi 0 → ENNReal.ofReal (2 * π * x ^ 2) * ∫⁻ (c : ℝ) in Ioo (-1) 1, ENNReal.ofReal (R / (2 * π ^ 2 * x ^ 3) * g ((x ^ 2 + R ^ 2 - 2 * R * (x * c)) / (R * x))) ≤ …
        filter_upwards [Measure.ae_ne volume R] with x ne (x0 : 0 < x)
        --> x : ℝ;  ne : x ≠ R;  x0 : 0 < x
        have t0 : 0 < (x - R) ^ 2 / (R * x) := by have := sub_ne_zero.2 ne; /-> this : x - R ≠ 0 -/ positivity
        have e (c) : (x ^ 2 + R ^ 2 - 2 * R * (x * c)) / (R * x) = (x - R) ^ 2 / (R * x) + 2 - 2 * c := by field_simp; /-> ⊢ x ^ 2 + R ^ 2 - x * R * 2 * c = (x - R) ^ 2 + x * R * 2 - x * R * 2 * c -/ ring
        simp only [e, ENNReal.ofReal_mul (by positivity : 0 ≤ R / (2 * π ^ 2 * x ^ 3)), lintegral_const_mul' _ _ ENNReal.ofReal_ne_top]
        --> ⊢ ENNReal.ofReal (2 * π * x ^ 2) * (ENNReal.ofReal (R / (2 * π ^ 2 * x ^ 3)) * ∫⁻ (a : ℝ) in Ioo (-1) 1, ENNReal.ofReal (g ((x - R) ^ 2 / (R * x) + 2 - 2 * a))) ≤ ENNReal.ofReal (R / (π * x)) * ∫⁻ (a : ℝ) in Ioo 0 m, ENNReal.ofReal (a / ((x - R) ^ 2 / (R * x) + a ^ 2))
        generalize (x - R) ^ 2 / (R * x) = t at t0
        --> t : ℝ;  t0 : 0 < t
        --> ⊢ ENNReal.ofReal (2 * π * x ^ 2) * (… * ∫⁻ (a : ℝ) in Ioo (-1) 1, ENNReal.ofReal (g (t + 2 - 2 * a))) ≤ ENNReal.ofReal (R / (π * x)) * ∫⁻ (a : ℝ) in Ioo 0 m, ENNReal.ofReal (a / (t + a ^ 2))
        rw [← mul_assoc, ← ENNReal.ofReal_mul (by positivity), ftc' (F := fun u => log (t + u ^ 2) / 2) hm.le
          (fun u _ => ((((hasDerivAt_pow 2 u).const_add t).log (by positivity)).div_const 2).congr_deriv (by push_cast; /-> u : ℝ;  x✝ : u ∈ Icc 0 m  ⊢ 2 * u ^ 1 / (t + u ^ 2) / 2 = u / (t + u ^ 2) -/ ring))
          fun u hu => by have := hu.1; /-> u : ℝ;  hu : u ∈ Icc 0 m;  this : 0 ≤ u  ⊢ 0 ≤ u / (t + u ^ 2) -/ positivity]
        --> ⊢ ENNReal.ofReal (2 * π * x ^ 2 * (R / (2 * π ^ 2 * x ^ 3))) * … ≤ ENNReal.ofReal (R / (π * x)) * ENNReal.ofReal (log (t + m ^ 2) / 2 - log (t + 0 ^ 2) / 2)
        exact mul_le_mul' (le_of_eq (by congr 1; field_simp)) (h t t0)
    _ ≤ ∫⁻ u in Ioo 0 m, .ofReal R := by
        rw [lintegral_lintegral_swap (Measurable.aemeasurable (by fun_prop))]
        --> ⊢ ∫⁻ (y : ℝ) in Ioo 0 m, ∫⁻ (x : ℝ) in Ioi 0, ENNReal.ofReal (R / (π * x)) * ENNReal.ofReal (y / ((x - R) ^ 2 / (R * x) + y ^ 2)) ≤ …
        refine setLIntegral_mono' measurableSet_Ioo fun u ⟨u0, _⟩ => ?_
        --> u : ℝ;  x✝ : u ∈ Ioo 0 m;  u0 : 0 < u;  right✝ : u < m
        --> ⊢ ∫⁻ (x : ℝ) in Ioi 0, ENNReal.ofReal (R / (π * x)) * ENNReal.ofReal (u / ((x - R) ^ 2 / (R * x) + u ^ 2)) ≤ ENNReal.ofReal R
        have im : (fun y => R * exp (u * y)) '' univ = Ioi 0 := by
          ext x; refine ⟨by rintro ⟨y, -, rfl⟩; simp only [mem_Ioi]; positivity, fun (x0 : 0 < x) => ⟨log (x / R) / u, trivial, ?_⟩⟩
          --> x : ℝ;  x0 : 0 < x  ⊢ (fun y => R * rexp (u * y)) (log (x / R) / u) = x
          simp only [mul_div_cancel₀ _ u0.ne', exp_log (div_pos x0 hR), mul_div_cancel₀ _ hR.ne']
        rw [← im, lintegral_image_eq_lintegral_abs_deriv_mul .univ (fun y _ => ((((hasDerivAt_id' y).const_mul u).exp).const_mul R).hasDerivWithinAt)
          (fun x _ y _ e => by simpa [hR.ne', u0.ne'] using e), Measure.restrict_univ]
        --> ⊢ ∫⁻ (x : ℝ), ENNReal.ofReal |R * (rexp (u * x) * (u * 1))| * (ENNReal.ofReal (R / (π * (R * rexp (u * x)))) * ENNReal.ofReal (u / ((R * rexp (u * x) - R) ^ 2 / (R * (R * rexp (u * x))) + u ^ 2))) ≤ ENNReal.ofReal R
        have i := ofReal_integral_eq_lintegral_ofReal (integrable_inv_one_add_sq.const_mul (R / π)) (.of_forall fun y => by positivity)
        --> i : ENNReal.ofReal (∫ (x : ℝ), R / π * (1 + x ^ 2)⁻¹) = ∫⁻ (x : ℝ), ENNReal.ofReal (R / π * (1 + x ^ 2)⁻¹)
        rw [integral_const_mul, integral_univ_inv_one_add_sq, div_mul_cancel₀ _ pi_ne_zero] at i
        --> i : ENNReal.ofReal R = ∫⁻ (x : ℝ), ENNReal.ofReal (R / π * (1 + x ^ 2)⁻¹)
        rw [i]; refine lintegral_mono fun y => ?_
        --> y : ℝ
        --> ⊢ ENNReal.ofReal |R * (rexp (u * y) * (u * 1))| * (ENNReal.ofReal (R / (π * (R * rexp (u * y)))) * ENNReal.ofReal (u / ((R * rexp (u * y) - R) ^ 2 / (R * (R * rexp (u * y))) + u ^ 2))) ≤ ENNReal.ofReal (R / π * (1 + y ^ 2)⁻¹)
        rw [← ENNReal.ofReal_mul (by positivity), ← ENNReal.ofReal_mul (by positivity), abs_of_pos (by positivity)]
        --> ⊢ ENNReal.ofReal (R * (rexp (u * y) * (u * 1)) * (R / (π * (R * rexp (u * y))) * …)) ≤ …
        have s : (u * y) ^ 2 ≤ (R * exp (u * y) - R) ^ 2 / (R * (R * exp (u * y))) := by
          obtain ⟨z, hz⟩ : ∃ z, u * y = z + z := ⟨u * y / 2, by ring⟩
          have : z ^ 2 ≤ sinh z ^ 2 := sq_le_sq.2 (by rw [abs_sinh]; /-> ⊢ |z| ≤ sinh |z| -/ exact self_le_sinh_iff.2 (abs_nonneg z))
          rw [hz, exp_add]; refine (by linarith : _ ≤ 4 * sinh z ^ 2).trans_eq ?_
          --> ⊢ 4 * sinh z ^ 2 = (R * (rexp z * rexp z) - R) ^ 2 / (R * (R * (rexp z * rexp z)))
          rw [sinh_eq, exp_neg]; field_simp; /-> ⊢ 4 * (rexp z ^ 2 - 1) ^ 2 = (rexp z ^ 2 - 1) ^ 2 * 2 ^ 2 -/ ring
        refine ENNReal.ofReal_le_ofReal ?_
        --> ⊢ R * (rexp (u * y) * (u * 1)) * … ≤ R / π * (1 + y ^ 2)⁻¹
        grw [← s]; apply le_of_eq; field_simp; /-> ⊢ 1 + y ^ 2 = y ^ 2 + 1 -/ ring
    _ = _ := by simp [ENNReal.ofReal_mul hR.le]

lemma log_deriv {t : ℝ} (h : 0 < t) {c : ℝ} (hc : c ∈ Icc (-1 : ℝ) 1) : HasDerivAt (fun c => log (t + 2 - 2 * c) / -2) (1 / (t + 2 - 2 * c)) c :=
  (((((hasDerivAt_id' c).const_mul 2).const_sub (t + 2)).log (by linarith [hc.2] : 0 < t + 2 - 2 * c).ne').div_const _).congr_deriv (by ring)

lemma amgm {R R' f f' K x y : ℝ} (h : 0 < R) (h' : 0 < R') (hf : 0 < f) (hf' : 0 < f') (hK : 0 ≤ K) :
    x * y / (π ^ 2 * R * R') * K ≤ x ^ 2 * (f' / f / (2 * π ^ 2 * R' ^ 2) * K) + y ^ 2 * (f / f' / (2 * π ^ 2 * R ^ 2) * K) := by
  rw [← sub_nonneg]
  --> ⊢ 0 ≤ … - x * y / (π ^ 2 * R * R') * K
  refine (by positivity : 0 ≤ (x * R * f' - y * R' * f) ^ 2 * K / (2 * π ^ 2 * R ^ 2 * R' ^ 2 * f * f')).trans_eq ?_
  --> ⊢ (x * R * f' - y * R' * f) ^ 2 * K / (2 * π ^ 2 * R ^ 2 * R' ^ 2 * f * f') = …
  field_simp; /-> ⊢ (x * R * f' - y * R' * f) ^ 2 * K = K * (x ^ 2 * R ^ 2 * f' ^ 2 + y ^ 2 * R' ^ 2 * f ^ 2 - x * R * f' * y * R' * f * 2) -/ ring

/-- Kato's inequality, with the constant 2. -/
lemma kato {M : Space → Space → ℝ} {W : Space → ℝ} (hM : ∀ k l, M k l ≤ 1) (hW : ∀ k, ‖k‖ * 2 ≤ W k) : OpLe M W := by
  refine schur (τ := fun k l => ‖k‖ / (2 * π ^ 2 * ‖l‖ ^ 3) * (1 / (‖k - l‖ ^ 2 / (‖k‖ * ‖l‖)))) (by fun_prop) (fun k l hk hl hp x y x0 y0 => ?_)
    fun k hk => (log_row hk two_pos (g := fun E => 1 / E) (by fun_prop) (fun t t0 => ?_) rfl).le (hW k)
  --> k l : Space;  hk : 0 < ‖k‖;  hl : 0 < ‖l‖;  hp : 0 < ‖k - l‖;  x y : ℝ;  x0 : 0 ≤ x;  y0 : 0 ≤ y
  --> ⊢ 2 * (vv (k - l) * (M k l * (x * y))) ≤ x ^ 2 * (‖k‖ / (2 * π ^ 2 * ‖l‖ ^ 3) * (1 / (‖k - l‖ ^ 2 / (‖k‖ * ‖l‖)))) + y ^ 2 * (‖l‖ / (2 * π ^ 2 * ‖k‖ ^ 3) * (1 / (‖l - k‖ ^ 2 / (‖l‖ * ‖k‖))))
  · unfold vv; grw [hM, norm_sub_rev l k]
    --> ⊢ 2 * (1 / (2 * π ^ 2 * ‖k - l‖ ^ 2) * (1 * (x * y))) ≤ … + y ^ 2 * (‖l‖ / (2 * π ^ 2 * ‖k‖ ^ 3) * (1 / (‖k - l‖ ^ 2 / (‖l‖ * ‖k‖))))
    convert! amgm (x := x) (y := y) hk hl hl hk (by positivity : 0 ≤ 1 / (‖k - l‖ ^ 2 / (‖k‖ * ‖l‖))) using 1 <;> field_simp
  --> k : Space;  hk : 0 < ‖k‖;  t : ℝ;  t0 : 0 < t
  --> ⊢ ∫⁻ (c : ℝ) in Ioo (-1) 1, ENNReal.ofReal (1 / (t + 2 - 2 * c)) ≤ ENNReal.ofReal (log (t + 2 ^ 2) / 2 - log (t + 0 ^ 2) / 2)
  · rw [ftc' (by norm_num) (fun c hc => log_deriv t0 hc) fun c hc => one_div_nonneg.2 (by linarith [hc.2])]
    --> ⊢ ENNReal.ofReal (log (t + 2 - 2 * 1) / -2 - log (t + 2 - 2 * -1) / -2) ≤ …
    apply le_of_eq; congr 1; /-> ⊢ log (t + 2 - 2 * 1) / -2 - log (t + 2 - 2 * -1) / -2 = log (t + 2 ^ 2) / 2 - log (t + 0 ^ 2) / 2 -/ ring_nf

def cs (k : Space) : ℝ := k 0 / ‖k‖
@[fun_prop] lemma cs_meas : Measurable cs := by unfold cs; fun_prop
lemma cs_mem (k : Space) : cs k ∈ Icc (-1 : ℝ) 1 :=
  abs_le.1 (by rw [cs, abs_div, abs_norm]; /-> ⊢ |k.ofLp 0| / ‖k‖ ≤ 1 -/ exact div_le_one_of_le₀ (PiLp.norm_apply_le k 0) (norm_nonneg k))

/-- The squared distance between two directions. -/
def ang (k l : Space) : ℝ := 2 - 2 * (inner ℝ k l / (‖k‖ * ‖l‖))
lemma ang_nonneg (k l : Space) : 0 ≤ ang k l := by
  have := (abs_le.1 (abs_real_inner_div_norm_mul_norm_le_one k l)).2
  --> this : inner ℝ k l / (‖k‖ * ‖l‖) ≤ 1
  unfold ang; /-> ⊢ 0 ≤ 2 - 2 * (inner ℝ k l / (‖k‖ * ‖l‖)) -/ linarith
lemma ang_comm (k l : Space) : ang k l = ang l k := by rw [ang, ang, real_inner_comm, mul_comm ‖k‖]

def Dq (t c c' : ℝ) : ℝ := (c - c') ^ 2 + t * (1 - c * c') + t ^ 2 / 4
/-- The kernel after the integral over the azimuth. -/
def kk (t c c' : ℝ) : ℝ := 1 / √(Dq t c c')

lemma cos_mul_le {c c' : ℝ} (h : c ∈ Icc (-1 : ℝ) 1) (h' : c' ∈ Icc (-1 : ℝ) 1) : 0 ≤ 1 - c * c' := by nlinarith [h.1, h.2, h'.1, h'.2]
lemma Dq_pos {t c c' : ℝ} (t0 : 0 < t) (h : c ∈ Icc (-1 : ℝ) 1) (h' : c' ∈ Icc (-1 : ℝ) 1) : 0 < Dq t c c' := by
  have := cos_mul_le h h'; unfold Dq; /-> this : 0 ≤ 1 - c * c'  ⊢ 0 < (c - c') ^ 2 + t * (1 - c * c') + t ^ 2 / 4 -/ positivity

lemma azimuth' {A B C S : ℝ} (S0 : 0 < S) (e : S ^ 2 = A ^ 2 - B ^ 2 - C ^ 2) (p : ∀ φ, 0 < A - (B * cos φ + C * sin φ)) :
    ∫⁻ φ in Ioo (-π) π, .ofReal (1 / (A - (B * cos φ + C * sin φ))) = .ofReal (2 * π / S) := by
  rw [ftc' (F := fun φ => (φ + 2 * arctan ((B * sin φ - C * cos φ) / (A - (B * cos φ + C * sin φ) + S))) / S) (by linarith [pi_pos])
    (fun φ _ => ?_) fun φ _ => (one_div_pos.2 (p φ)).le]
  --> ⊢ ENNReal.ofReal ((π + 2 * arctan ((B * sin π - C * cos π) / (A - (B * cos π + C * sin π) + S))) / S - (-π + 2 * arctan ((B * sin (-π) - C * cos (-π)) / (A - (B * cos (-π) + C * sin (-π)) + S))) / S) = ENNReal.ofReal (2 * π / S)
  · congr 1; simp; /-> ⊢ (π + 2 * arctan (C / (A + B + S))) / S - (-π + 2 * arctan (C / (A + B + S))) / S = 2 * π / S -/ ring
  --> φ : ℝ;  x✝ : φ ∈ Icc (-π) π
  --> ⊢ HasDerivAt (fun φ => (φ + 2 * arctan ((B * sin φ - C * cos φ) / (A - (B * cos φ + C * sin φ) + S))) / S) (1 / (A - (B * cos φ + C * sin φ))) φ
  have d1 : HasDerivAt (fun φ => B * sin φ - C * cos φ) (A - (A - (B * cos φ + C * sin φ))) φ :=
    (((hasDerivAt_sin φ).const_mul B).sub ((hasDerivAt_cos φ).const_mul C)).congr_deriv (by ring)
  have d2 : HasDerivAt (fun φ => A - (B * cos φ + C * sin φ) + S) (B * sin φ - C * cos φ) φ :=
    (((((hasDerivAt_cos φ).const_mul B).add ((hasDerivAt_sin φ).const_mul C)).const_sub A).add_const S).congr_deriv (by ring)
  have p := p φ
  --> p : 0 < A - (B * cos φ + C * sin φ)
  refine (((hasDerivAt_id' φ).add ((d1.fun_div d2 (by positivity)).arctan.const_mul 2)).div_const S).congr_deriv ?_
  --> ⊢ (1 + 2 * (1 / (1 + … ^ 2) * (((A - (A - (B * cos φ + C * sin φ))) * (A - (B * cos φ + C * sin φ) + S) - (B * sin φ - C * cos φ) * (B * sin φ - C * cos φ)) / (A - (B * cos φ + C * sin φ) + S) ^ 2))) / S = 1 / (A - (B * cos φ + C * sin φ))
  have e2 : (B * sin φ - C * cos φ) ^ 2 + (A - (A - (B * cos φ + C * sin φ))) ^ 2 = A ^ 2 - S ^ 2 := by
    linear_combination (B ^ 2 + C ^ 2) * sin_sq_add_cos_sq φ + e
  generalize A - (B * cos φ + C * sin φ) = u at p e2
  --> u : ℝ;  p : 0 < u;  e2 : (B * sin φ - C * cos φ) ^ 2 + (A - u) ^ 2 = A ^ 2 - S ^ 2
  --> ⊢ (1 + 2 * (1 / (1 + ((B * sin φ - C * cos φ) / (u + S)) ^ 2) * (((A - u) * (u + S) - …) / (u + S) ^ 2))) / S = 1 / u
  generalize B * sin φ - C * cos φ = v at e2
  --> v : ℝ;  e2 : v ^ 2 + (A - u) ^ 2 = A ^ 2 - S ^ 2
  --> ⊢ (1 + 2 * (1 / (1 + (v / (u + S)) ^ 2) * (((A - u) * (u + S) - v * v) / (u + S) ^ 2))) / S = 1 / u
  field_simp; /-> ⊢ u * ((u + S) ^ 2 + v ^ 2 + 2 * ((u + S) * (A - u) - v ^ 2)) = S * ((u + S) ^ 2 + v ^ 2) -/ linear_combination -(u + S) * e2

lemma azimuth {k : Space} (hk : 0 < ‖k‖) {t R c : ℝ} (t0 : 0 < t) (hR : 0 < R) (hc : c ∈ Ioo (-1 : ℝ) 1) :
    ∫⁻ φ in Ioo (-π) π, .ofReal (1 / (t + ang k (sph R c φ))) = .ofReal (π * kk t (cs k) c) := by
  have e (φ) : t + ang k (sph R c φ) = t + 2 - 2 * cs k * c - (2 * √(1 - c ^ 2) * k 1 / ‖k‖ * cos φ + 2 * √(1 - c ^ 2) * k 2 / ‖k‖ * sin φ) := by
    rw [ang, norm_sph hR hc]; simp [PiLp.inner_apply, Fin.sum_univ_three, sph, cs]; field_simp; /-> ⊢ t * ‖k‖ + 2 * (‖k‖ - (c * k.ofLp 0 + √(1 - c ^ 2) * cos φ * k.ofLp 1 + √(1 - c ^ 2) * sin φ * k.ofLp 2)) = ‖k‖ * (t + 2) - 2 * c * k.ofLp 0 - 2 * √(1 - c ^ 2) * (cos φ * k.ofLp 1 + sin φ * k.ofLp 2) -/ ring
  have D := Dq_pos t0 (cs_mem k) (Ioo_subset_Icc_self hc)
  --> D : 0 < Dq t (cs k) c
  simp only [e]
  --> ⊢ ∫⁻ (φ : ℝ) in Ioo (-π) π, ENNReal.ofReal (1 / (t + 2 - 2 * cs k * c - (2 * √(1 - c ^ 2) * k.ofLp 1 / ‖k‖ * cos φ + 2 * √(1 - c ^ 2) * k.ofLp 2 / ‖k‖ * sin φ))) = ENNReal.ofReal (π * kk t (cs k) c)
  rw [azimuth' (S := 2 * √(Dq t (cs k) c)) (by positivity) ?_ fun φ => e φ ▸ add_pos_of_pos_of_nonneg t0 (ang_nonneg _ _)]
  --> ⊢ ENNReal.ofReal (2 * π / (2 * √(Dq t (cs k) c))) = ENNReal.ofReal (π * kk t (cs k) c)
  · congr 1; unfold kk; /-> ⊢ 2 * π / (2 * √(Dq t (cs k) c)) = π * (1 / √(Dq t (cs k) c)) -/ ring
  --> ⊢ (2 * √(Dq t (cs k) c)) ^ 2 = (t + 2 - 2 * cs k * c) ^ 2 - (2 * √(1 - c ^ 2) * k.ofLp 1 / ‖k‖) ^ 2 - (2 * √(1 - c ^ 2) * k.ofLp 2 / ‖k‖) ^ 2
  simp only [mul_pow, div_pow, sq_sqrt D.le, sq_sqrt (by nlinarith [hc.1, hc.2] : 0 ≤ 1 - c ^ 2)]
  --> ⊢ 2 ^ 2 * Dq t (cs k) c = (t + 2 - 2 * cs k * c) ^ 2 - 2 ^ 2 * (1 - c ^ 2) * k.ofLp 1 ^ 2 / ‖k‖ ^ 2 - 2 ^ 2 * (1 - c ^ 2) * k.ofLp 2 ^ 2 / ‖k‖ ^ 2
  rw [show k 1 ^ 2 = ‖k‖ ^ 2 - k 0 ^ 2 - k 2 ^ 2 by rw [norm_sq3]; ring, Dq, cs]; field_simp; /-> ⊢ 2 ^ 2 * (((k.ofLp 0 - ‖k‖ * c) ^ 2 + ‖k‖ * t * (‖k‖ - k.ofLp 0 * c)) * 4 + ‖k‖ ^ 2 * t ^ 2) = 4 * ((‖k‖ * (t + 2) - 2 * k.ofLp 0 * c) ^ 2 - 2 ^ 2 * (1 - c ^ 2) * (‖k‖ ^ 2 - k.ofLp 0 ^ 2 - k.ofLp 2 ^ 2) - 2 ^ 2 * (1 - c ^ 2) * k.ofLp 2 ^ 2) -/ ring

lemma far_row {k : Space} (hk : 0 < ‖k‖) {t t' B : ℝ} (t0 : 0 < t) (t1 : 0 < t') {G H : ℝ → ℝ → ℝ} (mG : Measurable (Function.uncurry G))
    (mH : Measurable (Function.uncurry H)) (p : ∀ R, 0 < R → ∀ c ∈ Icc (-1 : ℝ) 1, 0 ≤ G R c ∧ 0 ≤ H R c) {f : ℝ → ℝ}
    (h1 : ∀ c ∈ Icc (-1 : ℝ) 1, IntLe (volume.restrict (Ioi 0)) (fun R => G R c * kk t (cs k) c + H R c * kk t' (cs k) c) (f c))
    (h2 : IntLe (volume.restrict (Ioo (-1) 1)) f B) :
    IntLe volume (fun l => (G ‖l‖ (cs l) * (1 / (t + ang k l)) + H ‖l‖ (cs l) * (1 / (t' + ang k l))) / (π * ‖l‖ ^ 2)) B := by
  refine ⟨h2.1, le_trans ?_ ((setLIntegral_mono' measurableSet_Ioo fun c hc => (h1 c (Ioo_subset_Icc_self hc)).2).trans h2.2)⟩
  --> ⊢ ∫⁻ (x : Space), ENNReal.ofReal (… x) ≤ ∫⁻ (x : ℝ) in Ioo (-1) 1, ∫⁻ (x_1 : ℝ) in Ioi 0, ENNReal.ofReal ((fun R => G R x * kk t (cs k) x + H R x * kk t' (cs k) x) x_1)
  rw [lintegral_lintegral_swap (Measurable.aemeasurable (by unfold kk Dq; fun_prop)), spherical _ (by unfold ang; /-> ⊢ Measurable fun x => ENNReal.ofReal ((fun l => (G ‖l‖ (cs l) * (1 / (t + (2 - 2 * (inner ℝ k l / (‖k‖ * ‖l‖))))) + H ‖l‖ (cs l) * (1 / (t' + (2 - 2 * (inner ℝ k l / (‖k‖ * ‖l‖)))))) / (π * ‖l‖ ^ 2)) x) -/ fun_prop)]
  --> ⊢ ∫⁻ (R : ℝ) in Ioi 0, ENNReal.ofReal (R ^ 2) * ∫⁻ (c : ℝ) in Ioo (-1) 1, ∫⁻ (φ : ℝ) in Ioo (-π) π, ENNReal.ofReal (… (sph R c φ)) ≤ ∫⁻ (y : ℝ) in Ioi 0, ∫⁻ (x : ℝ) in Ioo (-1) 1, ENNReal.ofReal (… y)
  refine setLIntegral_mono' measurableSet_Ioi fun R (hR : 0 < R) => ?_
  --> R : ℝ;  hR : 0 < R  ⊢ … ≤ ∫⁻ (x : ℝ) in Ioo (-1) 1, ENNReal.ofReal (… R)
  rw [← lintegral_const_mul' _ _ ENNReal.ofReal_ne_top]
  --> ⊢ ∫⁻ (a : ℝ) in Ioo (-1) 1, ENNReal.ofReal (R ^ 2) * ∫⁻ (φ : ℝ) in Ioo (-π) π, ENNReal.ofReal (… (sph R a φ)) ≤ …
  refine setLIntegral_mono' measurableSet_Ioo fun c hc => ?_
  --> c : ℝ;  hc : c ∈ Ioo (-1) 1
  --> ⊢ ENNReal.ofReal (R ^ 2) * ∫⁻ (φ : ℝ) in Ioo (-π) π, ENNReal.ofReal (… (sph R c φ)) ≤ ENNReal.ofReal ((fun R => G R c * kk t (cs k) c + H R c * kk t' (cs k) c) R)
  obtain ⟨G0, H0⟩ := p R hR c (Ioo_subset_Icc_self hc)
  --> G0 : 0 ≤ G R c;  H0 : 0 ≤ H R c
  have a {t} (t0 : 0 < t) : IntLe _ _ _ := ⟨by unfold kk; positivity, (azimuth hk t0 hR hc).le⟩
  --> a : ∀ {t : ℝ}, 0 < t → IntLe (volume.restrict (Ioo (-π) π)) (fun x => 1 / (t + ang k (sph R c x))) (π * kk t (cs k) c)
  have : Continuous (sph R c) := by unfold sph; /-> ⊢ Continuous fun φ => !₂[R * c, R * √(1 - c ^ 2) * cos φ, R * √(1 - c ^ 2) * sin φ] -/ fun_prop
  have b := (((a t0).mul G0).add ((a t1).mul H0) (by unfold ang; fun_prop)).mul (by positivity : 0 ≤ (π * R ^ 2)⁻¹)
  --> b : IntLe (volume.restrict (Ioo (-π) π)) (fun x => (π * R ^ 2)⁻¹ * (G R c * (1 / (t + ang k (sph R c x))) + H R c * (1 / (t' + ang k (sph R c x))))) ((π * R ^ 2)⁻¹ * (G R c * (π * kk t (cs k) c) + H R c * (π * kk t' (cs k) c)))
  have e (φ) : cs (sph R c φ) = c := by rw [cs, norm_sph hR hc]; /-> ⊢ (sph R c φ).ofLp 0 / R = c -/ simp [sph, hR.ne']
  simp only [e, norm_sph hR hc, div_eq_inv_mul _ (π * R ^ 2)]
  --> ⊢ ENNReal.ofReal (R ^ 2) * ∫⁻ (φ : ℝ) in Ioo (-π) π, ENNReal.ofReal ((π * R ^ 2)⁻¹ * (G R c * (1 / (t + ang k (sph R c φ))) + H R c * (1 / (t' + ang k (sph R c φ))))) ≤ ENNReal.ofReal (G R c * kk t (cs k) c + H R c * kk t' (cs k) c)
  refine (mul_le_mul' le_rfl b.2).trans_eq ?_
  --> ⊢ ENNReal.ofReal (R ^ 2) * ENNReal.ofReal ((π * R ^ 2)⁻¹ * (G R c * (π * kk t (cs k) c) + H R c * (π * kk t' (cs k) c))) = …
  rw [← ENNReal.ofReal_mul (sq_nonneg R)]; congr 1; /-> ⊢ R ^ 2 * … = G R c * kk t (cs k) c + H R c * kk t' (cs k) c -/ field_simp

lemma jensen_inv {s : Finset ℕ} {p p' : ℕ → ℝ} {t : ℕ → ℕ → ℝ} {d X : ℝ} (p0 : ∀ a, 0 ≤ p a) (p0' : ∀ a, 0 ≤ p' a) (p1 : ∑ a ∈ s, p a = 1)
    (p1' : ∑ a ∈ s, p' a = 1) (t0 : ∀ a ∈ s, ∀ b ∈ s, 0 < t a b) (d0 : 0 ≤ d) (X0 : 0 < X) (h : ∑ a ∈ s, p a * ∑ b ∈ s, p' b * t a b + d ≤ X) :
    1 / X ≤ ∑ a ∈ s, p a * ∑ b ∈ s, p' b * (1 / (t a b + d)) := by
  calc 1 / X = 2 / X - X / X ^ 2 := by field_simp; /-> ⊢ 1 = 2 - 1 -/ ring
    _ ≤ 2 / X - (∑ a ∈ s, p a * ∑ b ∈ s, p' b * t a b + d) / X ^ 2 := by gcongr
    _ = ∑ a ∈ s, p a * ∑ b ∈ s, p' b * (2 / X - (t a b + d) / X ^ 2) := by
      simp only [mul_sub, ← mul_div_assoc, mul_add, Finset.sum_sub_distrib, ← Finset.sum_div, Finset.sum_add_distrib, ← Finset.sum_mul, p1, p1', one_mul]
    _ ≤ _ := by
      refine Finset.sum_le_sum fun a ha => mul_le_mul_of_nonneg_left (Finset.sum_le_sum fun b hb => mul_le_mul_of_nonneg_left ?_ (p0' b)) (p0 a)
      --> a : ℕ;  ha : a ∈ s;  b : ℕ;  hb : b ∈ s  ⊢ 2 / X - (t a b + d) / X ^ 2 ≤ 1 / (t a b + d)
      have := t0 a ha b hb
      --> this : 0 < t a b
      rw [← sub_nonneg]; refine (by positivity : 0 ≤ (t a b + d - X) ^ 2 / ((t a b + d) * X ^ 2)).trans_eq ?_
      --> ⊢ (t a b + d - X) ^ 2 / ((t a b + d) * X ^ 2) = 1 / (t a b + d) - (2 / X - (t a b + d) / X ^ 2)
      field_simp; /-> ⊢ (t a b + d - X) ^ 2 = X ^ 2 - (t a b + d) * (X * 2 - (t a b + d)) -/ ring

lemma near_le {E η μ m : ℝ} (E0 : 0 < E) (η0 : 0 ≤ η) (μ0 : 0 ≤ μ) (h : μ ≤ m) : 1 / (E + η) - 1 / (E + η + μ) ≤ 1 / E - 1 / (E + m) :=
  calc _ = μ / ((E + η) * (E + η + μ)) := by field_simp; /-> ⊢ E + η + μ - (E + η) = μ -/ ring
    _ ≤ μ / (E * (E + μ)) := by gcongr <;> linarith
    _ = 1 / E - 1 / (E + μ) := by field_simp; /-> ⊢ μ = E + μ - E -/ ring
    _ ≤ _ := by gcongr

/-- Rounding both radii to a grid leaves a Schur test in radius and angle. -/
theorem reduce {s : Finset ℕ} {φ D : ℕ → ℝ → ℝ} {t : ℕ → ℕ → ℕ → ℝ} {m : ℝ → ℝ} {y : ℝ} {V : ℝ → ℝ → ℝ} {A B : ℝ × ℝ → ℝ × ℝ → ℝ}
    (mφ : ∀ a, Measurable (φ a)) (mD : ∀ a, Measurable (D a)) (mm : Measurable m) (mV : Measurable (Function.uncurry V))
    (mA : Measurable (Function.uncurry A)) (mB : Measurable (Function.uncurry B))
    (φ0 : ∀ R, 0 < R → ∀ a, 0 ≤ φ a R) (φ1 : ∀ R, ∑ a ∈ s, φ a R = 1) (D0 : ∀ a, ∀ c ∈ Icc (-1 : ℝ) 1, 0 < D a c) (m0 : ∀ R, 0 < m R)
    (V0 : ∀ R, 0 < R → ∀ c ∈ Icc (-1 : ℝ) 1, 0 < V R c)
    (AB : ∀ x z, A x z = A z x ∧ B x z = B z x ∧ 0 ≤ A x z ∧ 0 ≤ B x z ∧ A x z + B x z ≤ 1)
    (t0 : ∀ e < 2, ∀ a ∈ s, ∀ b ∈ s, 0 < t e a b) (ts : ∀ e < 2, ∀ a ∈ s, ∀ b ∈ s, t e a b = t e b a)
    (jen : ∀ e < 2, ∀ R R', 0 < R → 0 < R' → ∑ a ∈ s, φ a R * ∑ b ∈ s, φ b R' * t e a b ≤
      R / R' + R' / R - 2 + min (m R) (m R') ^ 2 + (e : ℕ) * (y ^ 2 / (R * R')))
    (test : ∀ R, 0 < R → ∀ c ∈ Icc (-1 : ℝ) 1, ∀ a ∈ s, φ a R ≠ 0 → ∃ S : ℕ → ℝ, ∑ b ∈ s, S b ≤ 2 * π * D a c ∧ ∀ b ∈ s, ∃ f,
      IntLe (volume.restrict (Ioo (-1) 1)) f (S b) ∧ ∀ c' ∈ Icc (-1 : ℝ) 1, IntLe (volume.restrict (Ioi 0))
        (fun R' => D b c' * (A (R, c) (R', c') * kk (t 0 a b) c c' + B (R, c) (R', c') * kk (t 1 a b) c c') * (φ b R' / V R' c')) (f c')) :
    OpLe (fun k l => A (‖k‖, cs k) (‖l‖, cs l) + share y (k - l) * B (‖k‖, cs k) (‖l‖, cs l)) fun k => ‖k‖ * m ‖k‖ + V ‖k‖ (cs k) := by
  set F : ℕ → ℕ → Space → Space → ℝ := fun a b k l =>
    (φ b ‖l‖ * D b (cs l) / V ‖l‖ (cs l) * A (‖k‖, cs k) (‖l‖, cs l) * (1 / (t 0 a b + ang k l)) +
      φ b ‖l‖ * D b (cs l) / V ‖l‖ (cs l) * B (‖k‖, cs k) (‖l‖, cs l) * (1 / (t 1 a b + ang k l))) / (π * ‖l‖ ^ 2) with hF
  have mF (a b) : Measurable fun z : Space × Space => F a b z.1 z.2 := by simp only [hF, ang]; /-> ⊢ Measurable fun z => (φ b ‖z.2‖ * D b (cs z.2) / V ‖z.2‖ (cs z.2) * A (‖z.1‖, cs z.1) (‖z.2‖, cs z.2) * (1 / (t 0 a b + (2 - 2 * (inner ℝ z.1 z.2 / (‖z.1‖ * ‖z.2‖))))) + φ b ‖z.2‖ * D b (cs z.2) / V ‖z.2‖ (cs z.2) * B (‖z.1‖, cs z.1) (‖z.2‖, cs z.2) * (1 / (t 1 a b + (2 - 2 * (inner ℝ z.1 z.2 / (‖z.1‖ * ‖z.2‖)))))) / (π * ‖z.2‖ ^ 2) -/ fun_prop
  have mF' (a b k) : Measurable (F a b k) := by simp only [hF, ang]; /-> ⊢ Measurable fun l => (φ b ‖l‖ * D b (cs l) / V ‖l‖ (cs l) * A (‖k‖, cs k) (‖l‖, cs l) * (1 / (t 0 a b + (2 - 2 * (inner ℝ k l / (‖k‖ * ‖l‖))))) + φ b ‖l‖ * D b (cs l) / V ‖l‖ (cs l) * B (‖k‖, cs k) (‖l‖, cs l) * (1 / (t 1 a b + (2 - 2 * (inner ℝ k l / (‖k‖ * ‖l‖)))))) / (π * ‖l‖ ^ 2) -/ fun_prop
  refine schur (τ := fun k l => ‖k‖ / (2 * π ^ 2 * ‖l‖ ^ 3) * (1 / (‖k - l‖ ^ 2 / (‖k‖ * ‖l‖)) - 1 / (‖k - l‖ ^ 2 / (‖k‖ * ‖l‖) + m ‖k‖ ^ 2)) +
    ∑ a ∈ s, φ a ‖k‖ * (V ‖k‖ (cs k) / (2 * π * D a (cs k)) * ∑ b ∈ s, F a b k l))
    (Measurable.add (by fun_prop) (Finset.measurable_sum _ fun a _ => Measurable.mul (by fun_prop) (Measurable.mul (by fun_prop) (Finset.measurable_sum _ fun b _ => mF a b))))
    (fun k l hk hl hp x z x0 z0 => ?_) fun k hk => ?_
  --> k l : Space;  hk : 0 < ‖k‖;  hl : 0 < ‖l‖;  hp : 0 < ‖k - l‖;  x z : ℝ;  x0 : 0 ≤ x;  z0 : 0 ≤ z
  --> ⊢ (long)
  · obtain ⟨sA, sB, A0, B0, AB1⟩ := AB (‖k‖, cs k) (‖l‖, cs l)
    --> sA : A (‖k‖, cs k) (‖l‖, cs l) = A (‖l‖, cs l) (‖k‖, cs k)
    --> sB : B (‖k‖, cs k) (‖l‖, cs l) = B (‖l‖, cs l) (‖k‖, cs k);  A0 : 0 ≤ A (‖k‖, cs k) (‖l‖, cs l)
    --> B0 : 0 ≤ B (‖k‖, cs k) (‖l‖, cs l);  AB1 : A (‖k‖, cs k) (‖l‖, cs l) + B (‖k‖, cs k) (‖l‖, cs l) ≤ 1
    --> ⊢ (long)
    simp only [hF, ← sA, ← sB, ang_comm l k, norm_sub_rev l k, mul_comm ‖l‖ ‖k‖]
    generalize A (‖k‖, cs k) (‖l‖, cs l) = α at A0 AB1
    --> α : ℝ;  A0 : 0 ≤ α;  AB1 : α + B (‖k‖, cs k) (‖l‖, cs l) ≤ 1  ⊢ (long)
    generalize B (‖k‖, cs k) (‖l‖, cs l) = β at B0 AB1
    --> β : ℝ;  B0 : 0 ≤ β;  AB1 : α + β ≤ 1  ⊢ (long)
    have e0 : 2 * (vv (k - l) * ((α + share y (k - l) * β) * (x * z))) = x * z / (π ^ 2 * ‖k‖ * ‖l‖) *
        (α * (1 / (‖k - l‖ ^ 2 / (‖k‖ * ‖l‖))) + β * (1 / (‖k - l‖ ^ 2 / (‖k‖ * ‖l‖) + y ^ 2 / (‖k‖ * ‖l‖)))) := by unfold vv share; /-> ⊢ 2 * (1 / (2 * π ^ 2 * ‖k - l‖ ^ 2) * ((α + ‖k - l‖ ^ 2 / (‖k - l‖ ^ 2 + y ^ 2) * β) * (x * z))) = … -/ field_simp
    have e1 : ‖k - l‖ ^ 2 / (‖k‖ * ‖l‖) = ‖k‖ / ‖l‖ + ‖l‖ / ‖k‖ - 2 + ang k l := by rw [norm_sub_sq_real, ang]; field_simp; /-> ⊢ ‖k‖ ^ 2 - 2 * inner ℝ k l + ‖l‖ ^ 2 = ‖k‖ ^ 2 + ‖l‖ ^ 2 - ‖k‖ * 2 * ‖l‖ + 2 * (‖k‖ * ‖l‖ - inner ℝ k l) -/ ring
    have E0 : 0 < ‖k - l‖ ^ 2 / (‖k‖ * ‖l‖) := by positivity
    rw [e0]; generalize ‖k - l‖ ^ 2 / (‖k‖ * ‖l‖) = E at e1 E0
    --> E : ℝ;  e1 : E = ‖k‖ / ‖l‖ + ‖l‖ / ‖k‖ - 2 + ang k l;  E0 : 0 < E  ⊢ (long)
    have μ0 := lt_min (m0 ‖k‖) (m0 ‖l‖)
    --> μ0 : 0 < min (m ‖k‖) (m ‖l‖)  ⊢ (long)
    have J (e) (he : e < 2) : 1 / (E + (e : ℕ) * (y ^ 2 / (‖k‖ * ‖l‖))) ≤ 1 / E - 1 / (E + min (m ‖k‖) (m ‖l‖) ^ 2) +
        ∑ a ∈ s, φ a ‖k‖ * ∑ b ∈ s, φ b ‖l‖ * (1 / (t e a b + ang k l)) := by
      have η0 : 0 ≤ (e : ℕ) * (y ^ 2 / (‖k‖ * ‖l‖)) := by positivity
      linarith [near_le E0 η0 (sq_nonneg (min (m ‖k‖) (m ‖l‖))) le_rfl, jensen_inv (X := E + e * (y ^ 2 / (‖k‖ * ‖l‖)) + min (m ‖k‖) (m ‖l‖) ^ 2)
        (φ0 _ hk) (φ0 _ hl) (φ1 _) (φ1 _) (t0 e he) (ang_nonneg k l) (by positivity) (by linarith [jen e he _ _ hk hl])]
    have J0 := J 0 two_pos
    --> J0 : 1 / (E + ↑0 * (y ^ 2 / (‖k‖ * ‖l‖))) ≤ 1 / E - 1 / (E + min (m ‖k‖) (m ‖l‖) ^ 2) + ∑ a ∈ s, φ a ‖k‖ * ∑ b ∈ s, φ b ‖l‖ * (1 / (t 0 a b + ang k l))
    --> ⊢ (long)
    have J1 := J 1 one_lt_two
    --> J1 : 1 / (E + ↑1 * (y ^ 2 / (‖k‖ * ‖l‖))) ≤ 1 / E - 1 / (E + min (m ‖k‖) (m ‖l‖) ^ 2) + ∑ a ∈ s, φ a ‖k‖ * ∑ b ∈ s, φ b ‖l‖ * (1 / (t 1 a b + ang k l))
    --> ⊢ (long)
    simp only [Nat.cast_zero, Nat.cast_one, zero_mul, one_mul, add_zero] at J0 J1
    --> J0 : 1 / E ≤ 1 / E - 1 / (E + min (m ‖k‖) (m ‖l‖) ^ 2) + ∑ a ∈ s, φ a ‖k‖ * ∑ b ∈ s, φ b ‖l‖ * (1 / (t 0 a b + ang k l))
    --> J1 : 1 / (E + y ^ 2 / (‖k‖ * ‖l‖)) ≤ …  ⊢ (long)
    have n0 : 0 ≤ 1 / E - 1 / (E + min (m ‖k‖) (m ‖l‖) ^ 2) := sub_nonneg.2 (by gcongr; /-> ⊢ E ≤ E + min (m ‖k‖) (m ‖l‖) ^ 2 -/ nlinarith)
    have n1 : 1 / E - 1 / (E + min (m ‖k‖) (m ‖l‖) ^ 2) ≤ 1 / E - 1 / (E + m ‖k‖ ^ 2) := by gcongr; /-> ⊢ min (m ‖k‖) (m ‖l‖) ≤ m ‖k‖ -/ exact min_le_left _ _
    have n2 : 1 / E - 1 / (E + min (m ‖k‖) (m ‖l‖) ^ 2) ≤ 1 / E - 1 / (E + m ‖l‖ ^ 2) := by gcongr; /-> ⊢ min (m ‖k‖) (m ‖l‖) ≤ m ‖l‖ -/ exact min_le_right _ _
    generalize 1 / E - 1 / (E + min (m ‖k‖) (m ‖l‖) ^ 2) = ν at J0 J1 n0 n1 n2
    --> ν : ℝ;  J0 : 1 / E ≤ ν + ∑ a ∈ s, φ a ‖k‖ * ∑ b ∈ s, φ b ‖l‖ * (1 / (t 0 a b + ang k l))
    --> J1 : 1 / (E + y ^ 2 / (‖k‖ * ‖l‖)) ≤ ν + ∑ a ∈ s, φ a ‖k‖ * ∑ b ∈ s, φ b ‖l‖ * (1 / (t 1 a b + ang k l))
    --> n0 : 0 ≤ ν;  n1 : ν ≤ 1 / E - 1 / (E + m ‖k‖ ^ 2);  n2 : ν ≤ 1 / E - 1 / (E + m ‖l‖ ^ 2)  ⊢ (long)
    grw [← n1, ← n2, J0, J1]
    refine (mul_le_mul_of_nonneg_left (c := ν + (α * ∑ a ∈ s, φ a ‖k‖ * ∑ b ∈ s, φ b ‖l‖ * (1 / (t 0 a b + ang k l)) +
      β * ∑ a ∈ s, φ a ‖k‖ * ∑ b ∈ s, φ b ‖l‖ * (1 / (t 1 a b + ang k l)))) (by linarith only [mul_le_mul_of_nonneg_left AB1 n0]) (by positivity)).trans ?_
    rw [mul_add, mul_add (x ^ 2), mul_add (z ^ 2), add_add_add_comm]
    refine add_le_add ((amgm hk hl hl hk n0).trans_eq (by field_simp)) ?_
    simp only [Finset.mul_sum]
    conv_rhs => rhs; rw [Finset.sum_comm]
    simp only [← Finset.sum_add_distrib, Finset.mul_sum]
    refine Finset.sum_le_sum fun a ha => Finset.sum_le_sum fun b hb => ?_
    --> a : ℕ;  ha : a ∈ s;  b : ℕ;  hb : b ∈ s  ⊢ (long)
    have := t0 0 two_pos a ha b hb; have := t0 1 one_lt_two a ha b hb; have := ang_nonneg k l; have := φ0 _ hk a; have := φ0 _ hl b
    --> this✝³ : 0 < t 0 a b;  this✝² : 0 < t 1 a b;  this✝¹ : 0 ≤ ang k l;  this✝ : 0 ≤ φ a ‖k‖
    --> this : 0 ≤ φ b ‖l‖  ⊢ (long)
    have d1 := D0 a _ (cs_mem k); have d2 := D0 b _ (cs_mem l); have v1 := V0 _ hk _ (cs_mem k); have v2 := V0 _ hl _ (cs_mem l)
    --> d1 : 0 < D a (cs k);  d2 : 0 < D b (cs l);  v1 : 0 < V ‖k‖ (cs k);  v2 : 0 < V ‖l‖ (cs l)  ⊢ (long)
    rw [ts 0 two_pos b hb a ha, ts 1 one_lt_two b hb a ha]
    convert! amgm (x := x) (y := z) hk hl (div_pos d1 v1) (div_pos d2 v2)
      (by positivity : 0 ≤ φ a ‖k‖ * φ b ‖l‖ * (α / (t 0 a b + ang k l) + β / (t 1 a b + ang k l))) using 1 <;> field_simp
  --> k : Space;  hk : 0 < ‖k‖
  --> ⊢ IntLe volume (fun l => ‖k‖ / (2 * π ^ 2 * ‖l‖ ^ 3) * (1 / (‖k - l‖ ^ 2 / (‖k‖ * ‖l‖)) - 1 / (‖k - l‖ ^ 2 / (‖k‖ * ‖l‖) + m ‖k‖ ^ 2)) + ∑ a ∈ s, φ a ‖k‖ * (V ‖k‖ (cs k) / (2 * π * D a (cs k)) * ∑ b ∈ s, F a b k l)) (‖k‖ * m ‖k‖ + V ‖k‖ (cs k))
  refine (log_row hk (m0 ‖k‖) (g := fun E => 1 / E - 1 / (E + m ‖k‖ ^ 2)) (by fun_prop) (fun t t0 => ?_) rfl).add ?_ (by fun_prop)
  --> t0✝ : ∀ e < 2, ∀ a ∈ s, ∀ b ∈ s, 0 < t✝ e a b;  ts : ∀ e < 2, ∀ a ∈ s, ∀ b ∈ s, t✝ e a b = t✝ e b a
  --> jen : ∀ e < 2, ∀ (R R' : ℝ), 0 < R → 0 < R' → ∑ a ∈ s, φ a R * ∑ b ∈ s, φ b R' * t✝ e a b ≤ …
  --> test : ∀ (R : ℝ), 0 < R → ∀ c ∈ Icc (-1) 1, ∀ a ∈ s, φ a R ≠ 0 → ∃ S, ∑ b ∈ s, S b ≤ 2 * π * D a c ∧ ∀ b ∈ s, ∃ f, … ∧ ∀ c' ∈ Icc (-1) 1, IntLe (volume.restrict (Ioi 0)) (fun R' => D b c' * (A (R, c) (R', c') * kk (t✝ 0 a b) c c' + B (R, c) (R', c') * kk (t✝ 1 a b) c c') * (φ b R' / V R' c')) (f c')
  --> hF : F = fun a b k l => (… * (1 / (t✝ 0 a b + ang k l)) + … * (1 / (t✝ 1 a b + ang k l))) / (π * ‖l‖ ^ 2)
  --> t : ℝ;  t0 : 0 < t
  --> ⊢ ∫⁻ (c : ℝ) in Ioo (-1) 1, ENNReal.ofReal (1 / (t + 2 - 2 * c) - 1 / (t + 2 - 2 * c + m ‖k‖ ^ 2)) ≤ ENNReal.ofReal (log (t + m ‖k‖ ^ 2) / 2 - log (t + 0 ^ 2) / 2)
  · have t1 : 0 < t + m ‖k‖ ^ 2 := by positivity
    rw [ftc' (by norm_num) (fun c hc => ((log_deriv t0 hc).fun_sub (log_deriv t1 hc)).congr_deriv (by ring)) fun c hc =>
      sub_nonneg.2 (one_div_le_one_div_of_le (by linarith [hc.2]) (le_add_of_nonneg_right (sq_nonneg _)))]
    --> ⊢ ENNReal.ofReal (log (t + 2 - 2 * 1) / -2 - log (t + m ‖k‖ ^ 2 + 2 - 2 * 1) / -2 - (log (t + 2 - 2 * -1) / -2 - log (t + m ‖k‖ ^ 2 + 2 - 2 * -1) / -2)) ≤ …
    refine ENNReal.ofReal_le_ofReal ?_
    --> ⊢ … - … ≤ log (t + m ‖k‖ ^ 2) / 2 - log (t + 0 ^ 2) / 2
    have := log_le_log (by linarith : 0 < t + 2 + 2) (by linarith [sq_nonneg (m ‖k‖)] : _ ≤ t + m ‖k‖ ^ 2 + 2 + 2)
    --> this : log (t + 2 + 2) ≤ log (t + m ‖k‖ ^ 2 + 2 + 2)
    norm_num; /-> ⊢ log t / -2 ≤ log (t + m ‖k‖ ^ 2) / 2 - log t / 2 + (log (t + 2 + 2) / -2 - log (t + m ‖k‖ ^ 2 + 2 + 2) / -2) + log (t + m ‖k‖ ^ 2) / -2 -/ linarith
  --> ⊢ IntLe volume (fun l => …) (V ‖k‖ (cs k))
  refine (IntLe.sum s (B := fun a => φ a ‖k‖ * V ‖k‖ (cs k)) (fun a ha => ?_) fun a =>
    ((Finset.measurable_sum _ fun b _ => mF' a b k).const_mul _).const_mul _).le (by rw [← Finset.sum_mul, φ1, one_mul])
  --> a : ℕ;  ha : a ∈ s
  --> ⊢ IntLe volume (fun x => φ a ‖k‖ * (V ‖k‖ (cs k) / (2 * π * D a (cs k)) * ∑ i ∈ s, F a i k x)) (φ a ‖k‖ * V ‖k‖ (cs k))
  by_cases z : φ a ‖k‖ = 0
  --> z : φ a ‖k‖ = 0
  · simp [z, IntLe]
  --> z : ¬φ a ‖k‖ = 0
  obtain ⟨S, hS, H⟩ := test _ hk _ (cs_mem k) a ha z
  --> S : ℕ → ℝ;  hS : ∑ b ∈ s, S b ≤ 2 * π * D a (cs k)
  --> H : ∀ b ∈ s, ∃ f, IntLe (volume.restrict (Ioo (-1) 1)) f (S b) ∧ ∀ c' ∈ Icc (-1) 1, IntLe (volume.restrict (Ioi 0)) (fun R' => D b c' * (A (‖k‖, cs k) (R', c') * kk (t 0 a b) (cs k) c' + B (‖k‖, cs k) (R', c') * kk (t 1 a b) (cs k) c') * (φ b R' / V R' c')) (f c')
  have d1 := D0 a _ (cs_mem k); have v1 := V0 _ hk _ (cs_mem k)
  --> d1 : 0 < D a (cs k);  v1 : 0 < V ‖k‖ (cs k)
  refine ((((IntLe.sum s (fun b hb => ?_) fun b => mF' a b k).le hS).mul (by positivity)).le (by field_simp; rfl)).mul (φ0 _ hk a)
  --> b : ℕ;  hb : b ∈ s  ⊢ IntLe volume (F a b k) (S b)
  obtain ⟨f, f1, f2⟩ := H b hb
  --> f : ℝ → ℝ;  f1 : IntLe (volume.restrict (Ioo (-1) 1)) f (S b)
  --> f2 : ∀ c' ∈ Icc (-1) 1, IntLe (volume.restrict (Ioi 0)) (fun R' => D b c' * (A (‖k‖, cs k) (R', c') * kk (t 0 a b) (cs k) c' + B (‖k‖, cs k) (R', c') * kk (t 1 a b) (cs k) c') * (φ b R' / V R' c')) (f c')
  refine far_row hk (t0 0 two_pos a ha b hb) (t0 1 one_lt_two a ha b hb) (G := fun R c => φ b R * D b c / V R c * A (‖k‖, cs k) (R, c))
    (H := fun R c => φ b R * D b c / V R c * B (‖k‖, cs k) (R, c)) (by fun_prop) (by fun_prop) (fun R hR c hc => ?_)
    (fun c hc => (f2 c hc).mono fun R => le_of_eq (by ring)) f1
  --> R : ℝ;  hR : 0 < R;  c : ℝ;  hc : c ∈ Icc (-1) 1
  --> ⊢ 0 ≤ φ b R * D b c / V R c * A (‖k‖, cs k) (R, c) ∧ 0 ≤ φ b R * D b c / V R c * B (‖k‖, cs k) (R, c)
  obtain ⟨-, -, A0, B0, -⟩ := AB (‖k‖, cs k) (R, c)
  --> A0 : 0 ≤ A (‖k‖, cs k) (R, c);  B0 : 0 ≤ B (‖k‖, cs k) (R, c)
  have := φ0 R hR b; have := D0 b c hc; have := V0 R hR c hc
  --> this✝¹ : 0 ≤ φ b R;  this✝ : 0 < D b c;  this : 0 < V R c
  constructor <;> positivity

end HF
end

/-! ## Grids, linear interpolation, and the rounding of the angular kernel -/
noncomputable section
namespace HF
open MeasureTheory Real Set Filter Topology

def Grid (g : ℕ → ℝ) (n : ℕ) : Prop := ∀ i < n, g i < g (i + 1)
def idx (g : ℕ → ℝ) (n : ℕ) (x : ℝ) : ℕ := Nat.findGreatest (fun i => g i ≤ x) n
def fr (g : ℕ → ℝ) (n : ℕ) (x : ℝ) : ℝ := (x - g (idx g n x)) / (g (min (idx g n x + 1) n) - g (idx g n x))
def itp (g : ℕ → ℝ) (n : ℕ) (f : ℕ → ℝ) (x : ℝ) : ℝ := (1 - fr g n x) * f (idx g n x) + fr g n x * f (min (idx g n x + 1) n)
/-- `a` is one of the two nodes next to `x`. -/
def Adj (g : ℕ → ℝ) (n : ℕ) (x : ℝ) (a : ℕ) : Prop := idx g n x ≤ a ∧ a ≤ idx g n x + 1 ∧ a ≤ n
def hat (g : ℕ → ℝ) (n a : ℕ) : ℝ → ℝ := itp g n fun i => if i = a then 1 else 0

variable {g f f' : ℕ → ℝ} {n : ℕ} {x : ℝ}

lemma chain {α : Type*} [Preorder α] {f : ℕ → α} {i j : ℕ} (h : ∀ k, i ≤ k → k < j → f k ≤ f (k + 1)) (l : i ≤ j) : f i ≤ f j := by
  induction j, l using Nat.le_induction with
  --> h : ∀ (k : ℕ), i ≤ k → k < i → f k ≤ f (k + 1)  ⊢ f i ≤ f i
  | base => rfl
  --> ih : (∀ (k : ℕ), i ≤ k → k < j → f k ≤ f (k + 1)) → f i ≤ f j
  --> h : ∀ (k : ℕ), i ≤ k → k < j + 1 → f k ≤ f (k + 1)  ⊢ f i ≤ f (j + 1)
  | succ j l ih => exact (ih fun k a b => h k a (by omega)).trans (h j l (by omega))

lemma idx_le (g : ℕ → ℝ) (n : ℕ) (x : ℝ) : idx g n x ≤ n := Nat.findGreatest_le n
@[fun_prop] lemma idx_meas (g : ℕ → ℝ) (n : ℕ) : Measurable (idx g n) :=
  Monotone.measurable fun _ _ h => Nat.findGreatest_mono_left (fun _ l => l.trans h) n
lemma comp_idx_meas (g f : ℕ → ℝ) (n : ℕ) : Measurable fun x => f (idx g n x) := measurable_from_nat.comp (idx_meas g n)
@[fun_prop] lemma itp_meas (g f : ℕ → ℝ) (n : ℕ) : Measurable (itp g n f) := by
  have m : Measurable (fr g n) := (measurable_id.sub (comp_idx_meas g g n)).div (comp_idx_meas g (fun i => g (min (i + 1) n) - g i) n)
  exact ((m.const_sub 1).mul (comp_idx_meas g f n)).add (m.mul (comp_idx_meas g (fun i => f (min (i + 1) n)) n))

lemma sum_hat (g f : ℕ → ℝ) (n : ℕ) (x : ℝ) : ∑ a ∈ Finset.range (n + 1), hat g n a x * f a = itp g n f x := by
  simp [hat, itp, add_mul, Finset.sum_add_distrib, idx_le]

lemma adj_of_hat {a : ℕ} (h : hat g n a x ≠ 0) : Adj g n x a := by
  have := idx_le g n x
  --> this : idx g n x ≤ n
  contrapose! h; unfold Adj at h
  --> h : ¬(idx g n x ≤ a ∧ a ≤ idx g n x + 1 ∧ a ≤ n)  ⊢ hat g n a x = 0
  rw [hat, itp, if_neg (by omega), if_neg (by omega)]; /-> ⊢ (1 - fr g n x) * 0 + fr g n x * 0 = 0 -/ simp

lemma intLe_ftc {F f : ℝ → ℝ} {a b : ℝ} (hab : a ≤ b) (d : ∀ x, HasDerivAt F (f x) x) (p : ∀ x ∈ Ioo a b, 0 ≤ f x) :
    IntLe (volume.restrict (Ioo a b)) f (F b - F a) :=
  have := ftc hab (fun x _ => (d x).continuousAt.continuousWithinAt) (fun x _ => d x) p
  ⟨this.2, this.1.le⟩

lemma IntLe.union {f : ℝ → ℝ} {s t u : Set ℝ} {A B : ℝ} (h : IntLe (volume.restrict s) f A) (k : IntLe (volume.restrict t) f B) (r : ℝ)
    (sub : ∀ x ∈ u, x ≠ r → x ∈ s ∨ x ∈ t) : IntLe (volume.restrict u) f (A + B) :=
  ⟨add_nonneg h.1 k.1, (lintegral_mono_set' (t := s ∪ t) ((Measure.ae_ne volume r).mono fun x ne hx => sub x hx ne)).trans
    ((lintegral_union_le _ _ _).trans (by rw [ENNReal.ofReal_add h.1 k.1]; /-> ⊢ (∫⁻ (a : ℝ) in s, ENNReal.ofReal (f a)) + ∫⁻ (a : ℝ) in t, ENNReal.ofReal (f a) ≤ ENNReal.ofReal A + ENNReal.ofReal B -/ exact add_le_add h.2 k.2))⟩

lemma IntLe.cells {f : ℝ → ℝ} {B : ℕ → ℝ} (h : ∀ j < n, IntLe (volume.restrict (Ioo (g j) (g (j + 1)))) f (B j)) :
    IntLe (volume.restrict (Ioo (g 0) (g n))) f (∑ j ∈ Finset.range n, B j) := by
  induction n with
  --> h : ∀ j < 0, IntLe (volume.restrict (Ioo (g j) (g (j + 1)))) f (B j)
  --> ⊢ IntLe (volume.restrict (Ioo (g 0) (g 0))) f (∑ j ∈ Finset.range 0, B j)
  | zero => simp [IntLe]
  | succ n ih =>
    --> ih : (∀ j < n, IntLe (volume.restrict (Ioo (g j) (g (j + 1)))) f (B j)) → IntLe (volume.restrict (Ioo (g 0) (g n))) f (∑ j ∈ Finset.range n, B j)
    --> h : ∀ j < n + 1, IntLe (volume.restrict (Ioo (g j) (g (j + 1)))) f (B j)
    --> ⊢ IntLe (volume.restrict (Ioo (g 0) (g (n + 1)))) f (∑ j ∈ Finset.range (n + 1), B j)
    rw [Finset.sum_range_succ]
    --> ⊢ IntLe (volume.restrict (Ioo (g 0) (g (n + 1)))) f (∑ x ∈ Finset.range n, B x + B n)
    exact (ih fun j hj => h j (by omega)).union (h n (by omega)) (g n) fun x hx ne => ne.lt_or_gt.imp (⟨hx.1, ·⟩) (⟨·, hx.2⟩)

lemma regroup (f L U : ℕ → ℝ) (n : ℕ) : ∑ j ∈ Finset.range n, (f j * L j + f (j + 1) * U (j + 1)) =
    ∑ j ∈ Finset.range (n + 1), f j * ((if j < n then L j else 0) + if 0 < j then U j else 0) := by
  simp only [mul_add, Finset.sum_add_distrib]
  --> ⊢ ∑ x ∈ Finset.range n, f x * L x + ∑ x ∈ Finset.range n, f (x + 1) * U (x + 1) = (∑ x ∈ Finset.range (n + 1), f x * if x < n then L x else 0) + ∑ x ∈ Finset.range (n + 1), f x * if 0 < x then U x else 0
  rw [Finset.sum_range_succ, Finset.sum_range_succ']
  --> ⊢ … = ((∑ x ∈ Finset.range n, f x * if x < n then L x else 0) + f n * if n < n then L n else 0) + ((∑ k ∈ Finset.range n, f (k + 1) * if 0 < k + 1 then U (k + 1) else 0) + f 0 * if 0 < 0 then U 0 else 0)
  simpa using Finset.sum_congr rfl fun j hj => (if_pos (Finset.mem_range.1 hj)).symm

namespace Grid
variable (h : Grid g n)
include h

lemma mono {i j : ℕ} (l : i ≤ j) (m : j ≤ n) : g i ≤ g j := chain (fun k _ b => (h k (by omega)).le) l

lemma le_idx (x0 : g 0 ≤ x) {i : ℕ} (hi : i ≤ n) : i ≤ idx g n x ↔ g i ≤ x :=
  ⟨fun l => (h.mono l (idx_le g n x)).trans (Nat.findGreatest_spec (P := fun i => g i ≤ x) (Nat.zero_le n) x0), Nat.le_findGreatest (P := fun i => g i ≤ x) hi⟩

lemma idx_lt (x0 : g 0 ≤ x) {i : ℕ} (hi : i ≤ n) : idx g n x < i ↔ x < g i := by rw [← not_le, h.le_idx x0 hi, not_le]

lemma below (x0 : g 0 ≤ x) {i : ℕ} (hi : i ≤ idx g n x) : g i ≤ x := (h.le_idx x0 (hi.trans (idx_le _ _ _))).1 hi

lemma idx_eq {j : ℕ} (hj : j < n) (hx : x ∈ Ioo (g j) (g (j + 1))) : idx g n x = j := by
  have x0 := (h.mono (Nat.zero_le j) hj.le).trans hx.1.le
  --> x0 : g 0 ≤ x
  have := (h.le_idx x0 hj.le).2 hx.1.le; have := (h.idx_lt x0 hj).2 hx.2
  --> this✝ : j ≤ idx g n x;  this : idx g n x < j.succ
  omega

lemma fr_mem (x0 : g 0 ≤ x) : 0 ≤ fr g n x ∧ 0 ≤ 1 - fr g n x := by
  rcases (idx_le g n x).eq_or_lt with e | l
  --> e : idx g n x = n
  · simp [fr, e]
  --> l : idx g n x < n
  have := h _ l; have := h.below x0 le_rfl; have := (h.idx_lt x0 l).1 (Nat.lt_succ_self _)
  --> this✝¹ : g (idx g n x) < g (idx g n x + 1);  this✝ : g (idx g n x) ≤ x;  this : x < g (idx g n x).succ
  rw [fr, min_eq_left l]
  --> ⊢ 0 ≤ (x - g (idx g n x)) / (g (idx g n x + 1) - g (idx g n x)) ∧ 0 ≤ 1 - (x - g (idx g n x)) / (g (idx g n x + 1) - g (idx g n x))
  exact ⟨div_nonneg (by linarith) (by linarith), sub_nonneg.2 (div_le_one_of_le₀ (by linarith) (by linarith))⟩

lemma itp_le (x0 : g 0 ≤ x) (l : ∀ a, Adj g n x a → f a ≤ f' a) : itp g n f x ≤ itp g n f' x := by
  have := idx_le g n x
  --> this : idx g n x ≤ n
  obtain ⟨_, _⟩ := h.fr_mem x0
  --> left✝ : 0 ≤ fr g n x;  right✝ : 0 ≤ 1 - fr g n x
  unfold itp; /-> ⊢ (1 - fr g n x) * f (idx g n x) + fr g n x * f (min (idx g n x + 1) n) ≤ (1 - fr g n x) * f' (idx g n x) + fr g n x * f' (min (idx g n x + 1) n) -/ gcongr <;> exact l _ (by unfold Adj; omega)

lemma itp_le_const (x0 : g 0 ≤ x) {C : ℝ} (l : ∀ a, Adj g n x a → f a ≤ C) : itp g n f x ≤ C := (h.itp_le x0 l).trans_eq (by unfold itp; /-> ⊢ (1 - fr g n x) * (fun a => C) (idx g n x) + fr g n x * (fun a => C) (min (idx g n x + 1) n) = C -/ ring)
lemma const_le_itp (x0 : g 0 ≤ x) {C : ℝ} (l : ∀ a, Adj g n x a → C ≤ f a) : C ≤ itp g n f x := (h.itp_le x0 l).trans_eq' (by unfold itp; ring)

lemma itp_self (l : idx g n x < n) : itp g n g x = x := by
  have := sub_pos.2 (h _ l)
  --> this : 0 < g (idx g n x + 1) - g (idx g n x)
  rw [itp, fr, min_eq_left l]; field_simp; /-> ⊢ g (idx g n x) * (g (idx g n x + 1) - g (idx g n x) - (x - g (idx g n x))) + (x - g (idx g n x)) * g (idx g n x + 1) = x * (g (idx g n x + 1) - g (idx g n x)) -/ ring

lemma itp_cell {j : ℕ} (hj : j < n) (hx : x ∈ Ioo (g j) (g (j + 1))) (f : ℕ → ℝ) :
    itp g n f x = f j + (f (j + 1) - f j) / (g (j + 1) - g j) * (x - g j) := by
  rw [itp, fr, h.idx_eq hj hx, min_eq_left hj]; /-> ⊢ (1 - (x - g j) / (g (j + 1) - g j)) * f j + (x - g j) / (g (j + 1) - g j) * f (j + 1) = … -/ ring

/-- The angular integral of two interpolants and a step function. -/
lemma inner_int {A D m : ℕ → ℝ} (A0 : ∀ j ≤ n, 0 ≤ A j) (D0 : ∀ j, 0 ≤ D j) (m0 : ∀ j < n, 0 ≤ m j) :
    IntLe (volume.restrict (Ioo (g 0) (g n))) (fun x => itp g n A x * (m (idx g n x) * itp g n D x))
      (∑ j ∈ Finset.range (n + 1), A j * ((if j < n then (g (j + 1) - g j) * m j * (2 * D j + D (j + 1)) / 6 else 0) +
        if 0 < j then (g j - g (j - 1)) * m (j - 1) * (D (j - 1) + 2 * D j) / 6 else 0)) := by
  rw [← regroup]
  --> ⊢ IntLe (volume.restrict (Ioo (g 0) (g n))) … (∑ j ∈ Finset.range n, (A j * (… / 6) + A (j + 1) * ((g (j + 1) - g (j + 1 - 1)) * m (j + 1 - 1) * (D (j + 1 - 1) + 2 * D (j + 1)) / 6)))
  refine IntLe.cells fun j hj => ?_
  --> j : ℕ;  hj : j < n  ⊢ IntLe (volume.restrict (Ioo (g j) (g (j + 1)))) … …
  have h0 := sub_pos.2 (h j hj)
  --> h0 : 0 < g (j + 1) - g j
  set α := (A (j + 1) - A j) / (g (j + 1) - g j) with hα
  set δ := (D (j + 1) - D j) / (g (j + 1) - g j) with hδ
  have e (x) (hx : x ∈ Ioo (g j) (g (j + 1))) : itp g n A x * (m (idx g n x) * itp g n D x) = (A j + α * (x - g j)) * (m j * (D j + δ * (x - g j))) := by
    rw [h.itp_cell hj hx, h.itp_cell hj hx, h.idx_eq hj hx]
  refine ((intLe_ftc (F := fun x => m j * (A j * D j * (x - g j) + (A j * δ + α * D j) / 2 * (x - g j) ^ 2 + α * δ / 3 * (x - g j) ^ 3))
    (h j hj).le (fun x => ?_) fun x hx => ?_).monoOn measurableSet_Ioo fun x hx => (e x hx).le).le (le_of_eq ?_)
  --> x : ℝ
  --> ⊢ HasDerivAt (fun x => m j * (A j * D j * (x - g j) + (A j * δ + α * D j) / 2 * (x - g j) ^ 2 + α * δ / 3 * (x - g j) ^ 3)) ((A j + α * (x - g j)) * (m j * (D j + δ * (x - g j)))) x
  · have d := (hasDerivAt_id' x).sub_const (g j)
    --> d : HasDerivAt (fun x => x - g j) 1 x
    exact ((((d.const_mul _).add ((d.fun_pow 2).const_mul _)).add ((d.fun_pow 3).const_mul _)).const_mul _).congr_deriv (by push_cast; /-> ⊢ m j * (A j * D j * 1 + (A j * δ + α * D j) / 2 * (2 * (x - g j) ^ 1 * 1) + α * δ / 3 * (3 * (x - g j) ^ 2 * 1)) = (A j + α * (x - g j)) * (m j * (D j + δ * (x - g j))) -/ ring)
  --> x : ℝ;  hx : x ∈ Ioo (g j) (g (j + 1))  ⊢ 0 ≤ (A j + α * (x - g j)) * (m j * (D j + δ * (x - g j)))
  · have x0 := (h.mono (Nat.zero_le j) hj.le).trans hx.1.le
    --> x0 : g 0 ≤ x
    rw [← e x hx, h.idx_eq hj hx]
    --> ⊢ 0 ≤ itp g n A x * (m j * itp g n D x)
    exact mul_nonneg (h.const_le_itp x0 fun a ha => A0 a ha.2.2) (mul_nonneg (m0 j hj) (h.const_le_itp x0 fun a _ => D0 a))
  --> ⊢ m j * (A j * D j * (g (j + 1) - g j) + (A j * δ + α * D j) / 2 * (g (j + 1) - g j) ^ 2 + α * δ / 3 * (g (j + 1) - g j) ^ 3) - m j * (A j * D j * (g j - g j) + (A j * δ + α * D j) / 2 * (g j - g j) ^ 2 + α * δ / 3 * (g j - g j) ^ 3) = … + …
  · simp only [hα, hδ, Nat.add_sub_cancel]; field_simp; ring

/-- The radial integral of a hat function over a weight. -/
lemma outer_int (g0 : g 0 = 0) (gn : 0 < g n) {V : ℝ → ℝ} {W : ℕ → ℕ → ℝ} {T : ℝ} (W0 : ∀ a < n, ∀ i < 8, 0 < W a i) (T0 : 0 < T)
    (hW : ∀ R, 0 < R → ∀ a < n, idx g n R = a → ∀ i : ℕ, i < 8 → g a + i / 8 * (g (a + 1) - g a) ≤ R → R ≤ g a + (i + 1 : ℕ) / 8 * (g (a + 1) - g a) → W a i ≤ V R)
    (hT : ∀ R, g n ≤ R → T / g n * R ^ 2 ≤ V R) : (∀ R, 0 < R → 0 < V R) ∧ ∀ b ≤ n, IntLe (volume.restrict (Ioi 0)) (fun R => hat g n b R / V R)
      ((if b < n then (g (b + 1) - g b) * ∑ i ∈ Finset.range 8, (15 - 2 * (i : ℝ)) / 128 / W b i else 1 / T) +
        if 0 < b then (g b - g (b - 1)) * ∑ i ∈ Finset.range 8, (2 * (i : ℝ) + 1) / 128 / W (b - 1) i else 0) := by
  have sub (a) (ha : a < n) : Grid (fun i : ℕ => g a + i / 8 * (g (a + 1) - g a)) 8 := fun i _ => by push_cast; /-> a : ℕ;  ha : a < n;  i : ℕ;  x✝ : i < 8  ⊢ g a + ↑i / 8 * (g (a + 1) - g a) < g a + (↑i + 1) / 8 * (g (a + 1) - g a) -/ linarith [h a ha]
  refine ⟨fun R R0 => ?_, fun b hb => ?_⟩
  --> R : ℝ;  R0 : 0 < R  ⊢ 0 < V R
  · rcases le_or_gt (g n) R with l | l
    --> l : g n ≤ R
    · exact lt_of_lt_of_le (by positivity) (hT R l)
    --> l : R < g n
    have x0 : g 0 ≤ R := by linarith
    have a := (h.idx_lt x0 le_rfl).2 l
    --> a : idx g n R < n
    have y0 : g (idx g n R) + (0 : ℕ) / 8 * (g (idx g n R + 1) - g (idx g n R)) ≤ R := by simpa using h.below x0 le_rfl
    have i := ((sub _ a).idx_lt y0 le_rfl).2 (by simpa using (h.idx_lt x0 a).1 (Nat.lt_succ_self _))
    --> i : idx (fun i => g (idx g n R) + ↑i / 8 * (g (idx g n R + 1) - g (idx g n R))) 8 R < 8
    exact (W0 _ a _ i).trans_le (hW R R0 _ a rfl _ i ((sub _ a).below y0 le_rfl) (((sub _ a).idx_lt y0 i).1 (Nat.lt_succ_self _)).le)
  --> b : ℕ;  hb : b ≤ n
  set f : ℕ → ℝ := fun i => if i = b then 1 else 0 with hf
  have f0 (i) : 0 ≤ f i := by positivity
  have c := IntLe.cells (g := g) (n := n) (f := fun R => hat g n b R / V R)
    (B := fun a => f a * ((g (a + 1) - g a) * ∑ i ∈ Finset.range 8, (15 - 2 * (i : ℝ)) / 128 / W a i) +
      f (a + 1) * ((g (a + 1) - g (a + 1 - 1)) * ∑ i ∈ Finset.range 8, (2 * (i : ℝ) + 1) / 128 / W (a + 1 - 1) i)) fun a ha => by
    --> a : ℕ;  ha : a < n
    --> ⊢ IntLe (volume.restrict (Ioo (g a) (g (a + 1)))) (fun R => hat g n b R / V R) (f a * ((g (a + 1) - g a) * ∑ i ∈ Finset.range 8, (15 - 2 * ↑i) / 128 / W a i) + f (a + 1) * ((g (a + 1) - g (a + 1 - 1)) * ∑ i ∈ Finset.range 8, (2 * ↑i + 1) / 128 / W (a + 1 - 1) i))
    have h0 := sub_pos.2 (h a ha)
    --> h0 : 0 < g (a + 1) - g a
    have := IntLe.cells (g := fun i : ℕ => g a + i / 8 * (g (a + 1) - g a)) (n := 8) (f := fun R => hat g n b R / V R)
      (B := fun i => f a * ((g (a + 1) - g a) * ((15 - 2 * (i : ℝ)) / 128 / W a i)) + f (a + 1) * ((g (a + 1) - g a) * ((2 * (i : ℝ) + 1) / 128 / W a i))) fun i hi => by
      --> i : ℕ;  hi : i < 8
      --> ⊢ IntLe (volume.restrict (Ioo (g a + ↑i / 8 * (g (a + 1) - g a)) (g a + ↑(i + 1) / 8 * (g (a + 1) - g a)))) (fun R => hat g n b R / V R) (f a * ((g (a + 1) - g a) * ((15 - 2 * ↑i) / 128 / W a i)) + f (a + 1) * ((g (a + 1) - g a) * ((2 * ↑i + 1) / 128 / W a i)))
      have w := W0 a ha i hi
      --> w : 0 < W a i
      have m : Ioo (g a + i / 8 * (g (a + 1) - g a)) (g a + (i + 1 : ℕ) / 8 * (g (a + 1) - g a)) ⊆ Ioo (g a) (g (a + 1)) :=
        Ioo_subset_Ioo (le_add_of_nonneg_right (by positivity)) (((sub a ha).mono hi le_rfl).trans_eq (by simp))
      have x0 {x} (hx : x ∈ Ioo (g a) (g (a + 1))) := (h.mono (Nat.zero_le a) ha.le).trans_lt hx.1
      --> x0 : ∀ {x : ℝ}, x ∈ Ioo (g a) (g (a + 1)) → g 0 < x
      have p {x} (hx : x ∈ Ioo (g a) (g (a + 1))) := h.const_le_itp (x0 hx).le fun a _ => f0 a
      --> p : ∀ {x : ℝ}, x ∈ Ioo (g a) (g (a + 1)) → 0 ≤ itp g n f x
      refine ((intLe_ftc (F := fun x => (f a * (x - g a) + (f (a + 1) - f a) / (g (a + 1) - g a) / 2 * (x - g a) ^ 2) / W a i)
        (f := fun x => (f a + (f (a + 1) - f a) / (g (a + 1) - g a) * (x - g a)) / W a i)
        (sub a ha i hi).le (fun x => ?_) fun x hx => ?_).monoOn measurableSet_Ioo fun x hx => ?_).le (le_of_eq ?_)
      --> x : ℝ
      --> ⊢ HasDerivAt (fun x => (f a * (x - g a) + (f (a + 1) - f a) / (g (a + 1) - g a) / 2 * (x - g a) ^ 2) / W a i) ((f a + (f (a + 1) - f a) / (g (a + 1) - g a) * (x - g a)) / W a i) x
      · have d := (hasDerivAt_id' x).sub_const (g a)
        --> d : HasDerivAt (fun x => x - g a) 1 x
        exact (((d.const_mul _).add ((d.fun_pow 2).const_mul _)).div_const _).congr_deriv (by push_cast; /-> ⊢ (f a * 1 + … * (2 * (x - g a) ^ 1 * 1)) / W a i = … / W a i -/ ring)
      --> x : ℝ
      --> hx : x ∈ Ioo ((fun i => g a + ↑i / 8 * (g (a + 1) - g a)) i) ((fun i => g a + ↑i / 8 * (g (a + 1) - g a)) (i + 1))
      --> ⊢ 0 ≤ (f a + (f (a + 1) - f a) / (g (a + 1) - g a) * (x - g a)) / W a i
      · rw [← h.itp_cell ha (m hx)]; /-> ⊢ 0 ≤ itp g n f x / W a i -/ exact div_nonneg (p (m hx)) w.le
      --> x : ℝ
      --> hx : x ∈ Ioo ((fun i => g a + ↑i / 8 * (g (a + 1) - g a)) i) ((fun i => g a + ↑i / 8 * (g (a + 1) - g a)) (i + 1))
      --> ⊢ hat g n b x / V x ≤ (f a + (f (a + 1) - f a) / (g (a + 1) - g a) * (x - g a)) / W a i
      · rw [← h.itp_cell ha (m hx)]
        --> ⊢ hat g n b x / V x ≤ itp g n f x / W a i
        exact div_le_div_of_nonneg_left (p (m hx)) w (hW x (g0 ▸ x0 (m hx)) a ha (h.idx_eq ha (m hx)) i hi hx.1.le hx.2.le)
      --> ⊢ (f a * ((fun i => g a + ↑i / 8 * (g (a + 1) - g a)) (i + 1) - g a) + (f (a + 1) - f a) / (g (a + 1) - g a) / 2 * ((fun i => g a + ↑i / 8 * (g (a + 1) - g a)) (i + 1) - g a) ^ 2) / W a i - (f a * ((fun i => g a + ↑i / 8 * (g (a + 1) - g a)) i - g a) + (f (a + 1) - f a) / (g (a + 1) - g a) / 2 * ((fun i => g a + ↑i / 8 * (g (a + 1) - g a)) i - g a) ^ 2) / W a i = … + …
      · push_cast; field_simp; /-> ⊢ ((g a * 8 + (↑i + 1) * (g (a + 1) - g a) - g a * 8) * (f a * 8 * (g (a + 1) - g a) * 2 + (g a * 8 + (↑i + 1) * (g (a + 1) - g a) - g a * 8) * (f (a + 1) - f a)) - (g a * 8 + ↑i * (g (a + 1) - g a) - g a * 8) * (f a * 8 * (g (a + 1) - g a) * 2 + (f (a + 1) - f a) * (g a * 8 + ↑i * (g (a + 1) - g a) - g a * 8))) * 128 = 8 ^ 2 * (g (a + 1) - g a) ^ 2 * 2 * (f a * (15 - ↑i * 2) + f (a + 1) * (↑i * 2 + 1)) -/ ring
    --> this : IntLe (volume.restrict (Ioo (g a + ↑0 / 8 * (g (a + 1) - g a)) (g a + ↑8 / 8 * (g (a + 1) - g a)))) (fun R => hat g n b R / V R) (∑ j ∈ Finset.range 8, (f a * ((g (a + 1) - g a) * ((15 - 2 * ↑j) / 128 / W a j)) + f (a + 1) * ((g (a + 1) - g a) * ((2 * ↑j + 1) / 128 / W a j))))
    simpa only [Finset.sum_add_distrib, ← Finset.mul_sum, Nat.add_sub_cancel, Nat.cast_zero, zero_div, zero_mul, add_zero, Nat.cast_ofNat,
      div_self (by norm_num : (8 : ℝ) ≠ 0), one_mul, add_sub_cancel] using this
  --> c : IntLe (volume.restrict (Ioo (g 0) (g n))) (fun R => hat g n b R / V R) (∑ j ∈ Finset.range n, (f j * ((g (j + 1) - g j) * ∑ i ∈ Finset.range 8, (15 - 2 * ↑i) / 128 / W j i) + f (j + 1) * ((g (j + 1) - g (j + 1 - 1)) * ∑ i ∈ Finset.range 8, (2 * ↑i + 1) / 128 / W (j + 1 - 1) i)))
  rw [regroup f _ fun a => (g a - g (a - 1)) * ∑ i ∈ Finset.range 8, (2 * (i : ℝ) + 1) / 128 / W (a - 1) i] at c
  --> c : IntLe (volume.restrict (Ioo (g 0) (g n))) (fun R => hat g n b R / V R) (∑ j ∈ Finset.range (n + 1), f j * ((if j < n then (g (j + 1) - g j) * … else 0) + if 0 < j then (g j - g (j - 1)) * ∑ i ∈ Finset.range 8, (2 * ↑i + 1) / 128 / W (j - 1) i else 0))
  have t : IntLe (volume.restrict (Ioi (g n))) (fun R => R ^ (-2 : ℝ)) (g n)⁻¹ := ⟨by positivity, by
    --> ⊢ ∫⁻ (x : ℝ) in Ioi (g n), ENNReal.ofReal ((fun R => R ^ (-2)) x) ≤ ENNReal.ofReal (g n)⁻¹
    rw [← ofReal_integral_eq_lintegral_ofReal (integrableOn_Ioi_rpow_of_lt (by norm_num) gn)
      (ae_restrict_of_forall_mem measurableSet_Ioi fun x hx => rpow_nonneg (gn.trans hx).le _), integral_Ioi_rpow_of_lt (by norm_num) gn]
    --> ⊢ ENNReal.ofReal (-g n ^ (-2 + 1) / (-2 + 1)) ≤ ENNReal.ofReal (g n)⁻¹
    norm_num [rpow_neg_one]⟩
  refine (c.union ((t.mul (c := f n * g n / T) (by positivity)).monoOn measurableSet_Ioi fun R (hR : g n < R) => ?_) (g n)
    fun x hx ne => ne.lt_or_gt.imp (⟨g0 ▸ hx, ·⟩) id).le (le_of_eq ?_)
  --> R : ℝ;  hR : g n < R  ⊢ hat g n b R / V R ≤ f n * g n / T * R ^ (-2)
  · have R0 := gn.trans hR
    --> R0 : 0 < R
    have e := (idx_le g n R).antisymm ((h.le_idx (by linarith) le_rfl).2 hR.le)
    --> e : idx g n R = n
    rw [show hat g n b R = f n by simp only [hat, itp, e, min_eq_right n.le_succ, hf]; /-> ⊢ (((1 - fr g n R) * if n = b then 1 else 0) + fr g n R * if n = b then 1 else 0) = if n = b then 1 else 0 -/ ring]
    --> ⊢ f n / V R ≤ f n * g n / T * R ^ (-2)
    refine (div_le_div_of_nonneg_left (f0 n) (by positivity) (hT R hR.le)).trans_eq ?_
    --> ⊢ f n / (T / g n * R ^ 2) = f n * g n / T * R ^ (-2)
    rw [rpow_neg R0.le, rpow_two]; /-> ⊢ f n / (T / g n * R ^ 2) = f n * g n / T * (R ^ 2)⁻¹ -/ field_simp
  --> ⊢ ∑ j ∈ Finset.range (n + 1), f j * ((if j < n then (g (j + 1) - g j) * ∑ i ∈ Finset.range 8, (15 - 2 * ↑i) / 128 / W j i else 0) + if 0 < j then (g j - g (j - 1)) * ∑ i ∈ Finset.range 8, (2 * ↑i + 1) / 128 / W (j - 1) i else 0) + f n * g n / T * (g n)⁻¹ = … + …
  · simp only [hf, ite_mul, one_mul, zero_mul, Finset.sum_ite_eq', Finset.mem_range, Nat.lt_succ_of_le hb, if_true]
    --> ⊢ ((if b < n then … else 0) + …) + (if n = b then g n else 0) / T * (g n)⁻¹ = (if b < n then (g (b + 1) - g b) * ∑ i ∈ Finset.range 8, (15 - 2 * ↑i) / 128 / W b i else 1 / T) + if 0 < b then (g b - g (b - 1)) * ∑ i ∈ Finset.range 8, (2 * ↑i + 1) / 128 / W (b - 1) i else 0
    rcases hb.eq_or_lt with rfl | l
    --> h : Grid g b;  gn : 0 < g b;  W0 : ∀ a < b, ∀ i < 8, 0 < W a i
    --> hW : ∀ (R : ℝ), 0 < R → ∀ a < b, idx g b R = a → …;  hT : ∀ (R : ℝ), g b ≤ R → T / g b * R ^ 2 ≤ V R
    --> sub : ∀ a < b, Grid (fun i => g a + ↑i / 8 * (g (a + 1) - g a)) 8;  hb : b ≤ b
    --> c : IntLe (volume.restrict (Ioo (g 0) (g b))) (fun R => hat g b b R / V R) (∑ j ∈ Finset.range (b + 1), f j * ((if j < b then … else 0) + …))
    --> t : IntLe (volume.restrict (Ioi (g b))) (fun R => R ^ (-2)) (g b)⁻¹
    --> ⊢ ((if b < b then … else 0) + …) + (if b = b then g b else 0) / T * (g b)⁻¹ = (if b < b then … else 1 / T) + …
    · simp only [lt_irrefl, if_false, if_true, zero_add]; rw [add_comm]; congr 1; /-> ⊢ g b / T * (g b)⁻¹ = 1 / T -/ field_simp
    --> l : b < n
    · simp only [l, l.ne', if_true, if_false, zero_div, zero_mul, add_zero]

lemma variance (x0 : g 0 ≤ x) (l : idx g n x < n) :
    itp g n (fun j => g j ^ 2 - max ((g j - g (j - 1)) ^ 2) ((g (min (j + 1) n) - g j) ^ 2) / 4) x ≤ x ^ 2 := by
  obtain ⟨_, _⟩ := h.fr_mem x0
  --> left✝ : 0 ≤ fr g n x;  right✝ : 0 ≤ 1 - fr g n x
  conv_rhs => rw [← h.itp_self l]
  --> ⊢ … ≤ itp g n g x ^ 2
  simp only [itp, min_eq_left (Nat.succ_le_of_lt l), Nat.succ_eq_add_one, Nat.add_sub_cancel]
  --> ⊢ (1 - fr g n x) * (g (idx g n x) ^ 2 - max ((g (idx g n x) - g (idx g n x - 1)) ^ 2) ((g (idx g n x + 1) - g (idx g n x)) ^ 2) / 4) + fr g n x * (g (idx g n x + 1) ^ 2 - max ((g (idx g n x + 1) - g (idx g n x)) ^ 2) ((g (min (idx g n x + 1 + 1) n) - g (idx g n x + 1)) ^ 2) / 4) ≤ ((1 - fr g n x) * g (idx g n x) + fr g n x * g (idx g n x + 1)) ^ 2
  grw [← le_max_right ((g (idx g n x) - _) ^ 2), ← le_max_left]
  --> ⊢ (1 - fr g n x) * (g (idx g n x) ^ 2 - (g (idx g n x + 1) - g (idx g n x)) ^ 2 / 4) + fr g n x * (g (idx g n x + 1) ^ 2 - (g (idx g n x + 1) - g (idx g n x)) ^ 2 / 4) ≤ …
  linarith [sq_nonneg ((g (idx g n x + 1) - g (idx g n x)) * (fr g n x - 1 / 2))]
end Grid

def softK (e y : ℝ) : ℝ := if e * e < y then 1 / √y else (3 - y / (e * e)) / (2 * e)

lemma tangent_le {κ s : ℝ} (κ0 : 0 ≤ κ) (s0 : 0 < s) : 3 * κ / 2 - κ ^ 3 * s ^ 2 / 2 ≤ 1 / s := by
  rw [le_div_iff₀ s0]; /-> ⊢ (3 * κ / 2 - κ ^ 3 * s ^ 2 / 2) * s ≤ 1 -/ linarith [(by positivity : 0 ≤ (1 - κ * s) ^ 2 * (2 + κ * s))]

lemma tangent_mono {κ e y : ℝ} (κ0 : 0 ≤ κ) (h : κ ≤ e) (l : e ^ 2 * y ≤ 1) : 3 * κ / 2 - κ ^ 3 * y / 2 ≤ 3 * e / 2 - e ^ 3 * y / 2 := by
  have e0 := κ0.trans h
  --> e0 : 0 ≤ e
  have : (e ^ 2 + e * κ + κ ^ 2) * y ≤ 3 := by
    rcases le_total y 0 with y0 | y0
    --> y0 : y ≤ 0
    · exact (mul_nonpos_of_nonneg_of_nonpos (by positivity) y0).trans zero_le_three
    --> y0 : 0 ≤ y
    · grw [h]; /-> ⊢ (e ^ 2 + e * e + e ^ 2) * y ≤ 3 -/ linarith
  linarith [mul_le_mul_of_nonneg_left this (sub_nonneg.2 h)]

lemma le_softK {κ e : ℝ} (κ0 : 0 ≤ κ) (e0 : 0 < e) (h : κ ≤ 1 / e) (y : ℝ) : 3 * κ / 2 - κ ^ 3 * y / 2 ≤ softK e y := by
  unfold softK; split_ifs with l
  --> l : e * e < y  ⊢ 3 * κ / 2 - κ ^ 3 * y / 2 ≤ 1 / √y
  · have y0 := (mul_pos e0 e0).trans l
    --> y0 : 0 < y
    simpa only [sq_sqrt y0.le] using tangent_le κ0 (sqrt_pos.2 y0)
  --> l : ¬e * e < y  ⊢ 3 * κ / 2 - κ ^ 3 * y / 2 ≤ (3 - y / (e * e)) / (2 * e)
  · exact (tangent_mono κ0 h (by grw [not_lt.1 l]; apply le_of_eq; field_simp)).trans_eq (by field_simp)

/-- What the softened kernel leaves out. -/
def rest (e y : ℝ) : ℝ := 1 / √y - (3 * (1 / e) / 2 - (1 / e) ^ 3 * y / 2)

lemma rest_nonneg {e y : ℝ} (e0 : 0 < e) (y0 : 0 < y) : 0 ≤ rest e y :=
  sub_nonneg.2 (by simpa only [sq_sqrt y0.le] using tangent_le (one_div_pos.2 e0).le (sqrt_pos.2 y0))

lemma rest_anti {e y z : ℝ} (y0 : 0 < y) (l : y ≤ z) (h : √z ≤ e) : rest e z ≤ rest e y := by
  have z0 := sqrt_pos.2 (y0.trans_le l)
  --> z0 : 0 < √z
  have e0 := z0.trans_le h
  --> e0 : 0 < e
  have a := tangent_le (one_div_pos.2 z0).le (sqrt_pos.2 y0)
  --> a : 3 * (1 / √z) / 2 - (1 / √z) ^ 3 * √y ^ 2 / 2 ≤ 1 / √y
  have b : (1 / √z) ^ 3 * √z ^ 2 = 1 / √z := by field_simp
  have c : (1 / e) ^ 3 ≤ (1 / √z) ^ 3 := by gcongr
  rw [sq_sqrt (by linarith)] at a b
  --> a : 3 * (1 / √z) / 2 - (1 / √z) ^ 3 * y / 2 ≤ 1 / √y;  b : (1 / √z) ^ 3 * z = 1 / √z
  unfold rest; /-> ⊢ 1 / √z - (3 * (1 / e) / 2 - (1 / e) ^ 3 * z / 2) ≤ 1 / √y - (3 * (1 / e) / 2 - (1 / e) ^ 3 * y / 2) -/ linarith [mul_le_mul_of_nonneg_left c (sub_nonneg.2 l)]

def coreK (e y : ℝ) : ℝ := let x := √(max (e ^ 2 - y) 0)
  2 * log ((x + √(x ^ 2 + y)) / √y) - 3 * x / e + (x ^ 3 / 3 + y * x) / e ^ 3

lemma exists_core {e y : ℝ} (e0 : 0 < e) (y0 : 0 < y) : ∃ ν : ℝ → ℝ, Measurable ν ∧ (∀ x, 0 ≤ ν x) ∧ IntLe volume ν (coreK e y) ∧
    ∀ x D, x ^ 2 + y ≤ D → √D < e → rest e D ≤ ν x := by
  set r := √(max (e ^ 2 - y) 0) with hr
  have s0 := sqrt_pos.2 y0
  --> s0 : 0 < √y
  have sq (x : ℝ) : √(1 + (x / √y) ^ 2) = √(x ^ 2 + y) / √y := by
    rw [← sqrt_div' _ y0.le, div_pow, sq_sqrt y0.le]; congr 1; field_simp; /-> ⊢ y + x ^ 2 = x ^ 2 + y -/ ring
  have i := intLe_ftc (F := fun x => arsinh (x / √y) - (3 / (2 * e) * x - (x ^ 3 / 3 + y * x) / (2 * e ^ 3))) (f := fun x => rest e (x ^ 2 + y))
    (neg_le_self (sqrt_nonneg _) : -r ≤ r) (fun x => (((hasDerivAt_id' x).div_const √y).arsinh.sub (((hasDerivAt_id' x).const_mul _).sub
      ((((hasDerivAt_pow 3 x).div_const 3).add ((hasDerivAt_id' x).const_mul y)).div_const _))).congr_deriv (by
        --> x : ℝ
        --> ⊢ (√(1 + (x / √y) ^ 2))⁻¹ • (1 / √y) - (3 / (2 * e) * 1 - (↑3 * x ^ (3 - 1) / 3 + y * 1) / (2 * e ^ 3)) = rest e (x ^ 2 + y)
        rw [sq, rest, smul_eq_mul]; push_cast; field_simp)) fun x _ => rest_nonneg e0 (by positivity)
  --> i : IntLe (volume.restrict (Ioo (-r) r)) (fun x => rest e (x ^ 2 + y)) (arsinh (r / √y) - (3 / (2 * e) * r - (r ^ 3 / 3 + y * r) / (2 * e ^ 3)) - (arsinh (-r / √y) - (3 / (2 * e) * -r - ((-r) ^ 3 / 3 + y * -r) / (2 * e ^ 3))))
  refine ⟨(Ioo (-r) r).indicator fun x => rest e (x ^ 2 + y), .indicator (by unfold rest; fun_prop) measurableSet_Ioo,
    indicator_nonneg fun x _ => rest_nonneg e0 (by positivity), IntLe.le ⟨i.1, Eq.trans_le ?_ i.2⟩ (le_of_eq ?_), fun x D l h => ?_⟩
  --> ⊢ ∫⁻ (x : ℝ), ENNReal.ofReal ((Ioo (-r) r).indicator (fun x => rest e (x ^ 2 + y)) x) = ∫⁻ (x : ℝ) in Ioo (-r) r, ENNReal.ofReal ((fun x => rest e (x ^ 2 + y)) x)
  · rw [← lintegral_indicator measurableSet_Ioo]; congr 1; ext x; simp only [indicator]; /-> x : ℝ  ⊢ ENNReal.ofReal (if x ∈ Ioo (-r) r then rest e (x ^ 2 + y) else 0) = if x ∈ Ioo (-r) r then ENNReal.ofReal (rest e (x ^ 2 + y)) else 0 -/ split_ifs <;> simp
  --> ⊢ arsinh (r / √y) - (3 / (2 * e) * r - (r ^ 3 / 3 + y * r) / (2 * e ^ 3)) - (arsinh (-r / √y) - (3 / (2 * e) * -r - ((-r) ^ 3 / 3 + y * -r) / (2 * e ^ 3))) = coreK e y
  · simp only [coreK, ← hr, neg_div, arsinh_neg]; rw [arsinh, sq, ← add_div]; /-> ⊢ log ((r + √(r ^ 2 + y)) / √y) - … - (-log ((r + √(r ^ 2 + y)) / √y) - …) = 2 * log ((r + √(r ^ 2 + y)) / √y) - 3 * r / e + (r ^ 3 / 3 + y * r) / e ^ 3 -/ ring
  --> x D : ℝ;  l : x ^ 2 + y ≤ D;  h : √D < e
  --> ⊢ rest e D ≤ (Ioo (-r) r).indicator (fun x => rest e (x ^ 2 + y)) x
  · rw [indicator_of_mem (show x ∈ Ioo (-r) r from abs_lt.1 (lt_sqrt_of_sq_lt (lt_max_of_lt_left (by rw [sq_abs]; /-> ⊢ x ^ 2 < e ^ 2 - y -/ linarith [(sqrt_lt' e0).1 h]))))]
    --> ⊢ rest e D ≤ rest e (x ^ 2 + y)
    exact rest_anti (by positivity) l h.le

lemma kk_convex {t t' u c c' : ℝ} (t0 : 0 < t) (t1 : 0 < t') (u0 : 0 ≤ u) (u1 : 0 < 1 - u) (h : c ∈ Icc (-1 : ℝ) 1) (h' : c' ∈ Icc (-1 : ℝ) 1) :
    kk ((1 - u) * t + u * t') c c' ≤ (1 - u) * kk t c c' + u * kk t' c c' := by
  have a0 := sqrt_pos.2 (Dq_pos t0 h h'); have a2 := sq_sqrt (Dq_pos t0 h h').le
  --> a0 : 0 < √(Dq t c c');  a2 : √(Dq t c c') ^ 2 = Dq t c c'
  have b0 := sqrt_pos.2 (Dq_pos t1 h h'); have b2 := sq_sqrt (Dq_pos t1 h h').le
  --> b0 : 0 < √(Dq t' c c');  b2 : √(Dq t' c c') ^ 2 = Dq t' c c'
  have S0 := cos_mul_le h h'
  --> S0 : 0 ≤ 1 - c * c'
  have Q0 : 0 ≤ (1 - c ^ 2) * (1 - c' ^ 2) := by simpa only [sq] using mul_nonneg (cos_mul_le h h) (cos_mul_le h' h')
  unfold kk; generalize √(Dq t c c') = a at *; generalize √(Dq t' c c') = b at *
  --> a : ℝ;  a0 : 0 < a;  a2 : a ^ 2 = Dq t c c';  b : ℝ;  b0 : 0 < b;  b2 : b ^ 2 = Dq t' c c'
  --> ⊢ 1 / √(Dq ((1 - u) * t + u * t') c c') ≤ (1 - u) * (1 / a) + u * (1 / b)
  have ab : a * b ≤ (c - c') ^ 2 + (t + t') / 2 * (1 - c * c') + t * t' / 4 :=
    (le_abs_self _).trans (abs_le_of_sq_le_sq (by rw [mul_pow, a2, b2]; unfold Dq; linarith [mul_nonneg Q0 (sq_nonneg (t - t'))]) (by positivity))
  have : (1 - u) * a + u * b ≤ √(Dq ((1 - u) * t + u * t') c c') := le_sqrt_of_sq_le (by
    --> ⊢ ((1 - u) * a + u * b) ^ 2 ≤ Dq ((1 - u) * t + u * t') c c'
    rw [add_sq, mul_pow, mul_pow, a2, b2]; unfold Dq; /-> ⊢ (1 - u) ^ 2 * ((c - c') ^ 2 + t * (1 - c * c') + t ^ 2 / 4) + 2 * ((1 - u) * a) * (u * b) + u ^ 2 * ((c - c') ^ 2 + t' * (1 - c * c') + t' ^ 2 / 4) ≤ (c - c') ^ 2 + ((1 - u) * t + u * t') * (1 - c * c') + ((1 - u) * t + u * t') ^ 2 / 4 -/ linarith [mul_le_mul_of_nonneg_left ab (mul_nonneg u0 u1.le)])
  refine (one_div_le_one_div_of_le (by positivity) this).trans (sub_nonneg.1 ?_)
  --> ⊢ 0 ≤ (1 - u) * (1 / a) + u * (1 / b) - 1 / ((1 - u) * a + u * b)
  refine (by positivity : 0 ≤ u * (1 - u) * (a - b) ^ 2 / (a * b * ((1 - u) * a + u * b))).trans_eq ?_
  --> ⊢ u * (1 - u) * (a - b) ^ 2 / (a * b * ((1 - u) * a + u * b)) = …
  field_simp; /-> ⊢ u * (1 - u) * (a - b) ^ 2 = ((1 - u) * a + u * b) * ((1 - u) * b + u * a) - a * b -/ ring

/-- Rounding both angles to the grid bounds the kernel, up to a core that reaches two cells. -/
lemma split (h : Grid g n) {c₀ c₁ c₂ c t : ℝ} {ε : ℕ → ℝ} (l1 : c₁ ≤ c₀) (l2 : c₀ ≤ c₂) (g0 : g 0 ≤ c₁ - 1) (g1 : c₂ + 1 < g n)
    (hc : c ∈ Icc (-1 : ℝ) 1) (t0 : 0 < t) (ε0 : ∀ j < n + 1, 0 < ε j)
    (room : ∀ j < n, (j ≤ 2 ∨ g (j - 2) + max (ε j) (ε (j + 1)) ≤ g j) ∧ (n ≤ j + 3 ∨ g (j + 1) + max (ε j) (ε (j + 1)) ≤ g (j + 3)))
    {j : ℕ} (hj : idx g n (c₀ - c) = j) {v : ℕ → ℝ} {S : ℕ → ℕ → ℝ}
    (hv : ∀ j, v j = max ((g j - g (j - 1)) ^ 2) ((g (min (j + 1) n) - g j) ^ 2) / 4)
    (hS : ∀ j k, S j k = 1 - max ((c₁ - g j) * (c₁ - g k)) ((c₂ - g j) * (c₂ - g k))) :
    ∃ ν : ℝ → ℝ, Measurable ν ∧ (∀ x, 0 ≤ ν x) ∧
      IntLe volume ν (coreK (max (ε j) (ε (j + 1))) (max ((1 - max ((c₂ - g j) ^ 2) ((c₁ - g (j + 1)) ^ 2)) * (t + t ^ 2 / 4)) (t ^ 2 / 4))) ∧
      ∀ c' ∈ Icc (-1 : ℝ) 1, kk t c c' ≤
        itp g n (fun j => itp g n (fun k => softK (ε j) ((g j - g k) ^ 2 - v j - v k - S j k ^ 2 + max (S j k + t / 2) 0 ^ 2)) (c₀ - c')) (c₀ - c) +
        if j ≤ idx g n (c₀ - c') + 2 ∧ idx g n (c₀ - c') ≤ j + 2 then ν c' else 0 := by
  have x0 {c} (hc : c ∈ Icc (-1 : ℝ) 1) : g 0 ≤ c₀ - c := by linarith [hc.2]
  have x1 {c} (hc : c ∈ Icc (-1 : ℝ) 1) : idx g n (c₀ - c) < n := (h.idx_lt (x0 hc) le_rfl).2 (by linarith [hc.1])
  have jn : j < n := hj ▸ x1 hc
  have j1 := h.below (x0 hc) hj.ge
  --> j1 : g j ≤ c₀ - c
  have j2 : c₀ - c < g (j + 1) := (h.idx_lt (x0 hc) jn).1 (by omega)
  have e0 : 0 < max (ε j) (ε (j + 1)) := lt_max_of_lt_left (ε0 j (by omega))
  set Y := max ((1 - max ((c₂ - g j) ^ 2) ((c₁ - g (j + 1)) ^ 2)) * (t + t ^ 2 / 4)) (t ^ 2 / 4) with hY
  --> ⊢ ∃ ν, Measurable ν ∧ (∀ (x : ℝ), 0 ≤ ν x) ∧ IntLe volume ν (coreK (max (ε j) (ε (j + 1))) Y) ∧ …
  obtain ⟨s, hs⟩ : ∃ s, ∀ c' ∈ Icc (-1 : ℝ) 1, (c' - s) ^ 2 + Y ≤ Dq t c c' := by
    rw [hY, max_def (_ * _)]; split_ifs
    --> h✝ : (1 - max ((c₂ - g j) ^ 2) ((c₁ - g (j + 1)) ^ 2)) * (t + t ^ 2 / 4) ≤ t ^ 2 / 4
    --> ⊢ ∃ s, ∀ c' ∈ Icc (-1) 1, (c' - s) ^ 2 + t ^ 2 / 4 ≤ Dq t c c'
    · exact ⟨c, fun c' h' => by unfold Dq; /-> c' : ℝ;  h' : c' ∈ Icc (-1) 1  ⊢ (c' - c) ^ 2 + t ^ 2 / 4 ≤ (c - c') ^ 2 + t * (1 - c * c') + t ^ 2 / 4 -/ linarith [mul_nonneg t0.le (cos_mul_le hc h')]⟩
    --> h✝ : ¬(1 - max ((c₂ - g j) ^ 2) ((c₁ - g (j + 1)) ^ 2)) * (t + t ^ 2 / 4) ≤ t ^ 2 / 4
    --> ⊢ ∃ s, ∀ c' ∈ Icc (-1) 1, (c' - s) ^ 2 + (1 - max ((c₂ - g j) ^ 2) ((c₁ - g (j + 1)) ^ 2)) * (t + t ^ 2 / 4) ≤ Dq t c c'
    have : c ^ 2 ≤ max ((c₂ - g j) ^ 2) ((c₁ - g (j + 1)) ^ 2) := by
      rcases le_total 0 c with p | p
      --> p : 0 ≤ c
      · exact le_max_of_le_left (by gcongr; /-> ⊢ c ≤ c₂ - g j -/ linarith)
      --> p : c ≤ 0
      · exact le_max_of_le_right (by nlinarith only [p, j2, l1])
    exact ⟨c * (1 + t / 2), fun c' _ => by grw [← this]; unfold Dq; /-> c' : ℝ;  x✝ : c' ∈ Icc (-1) 1  ⊢ (c' - c * (1 + t / 2)) ^ 2 + (1 - c ^ 2) * (t + t ^ 2 / 4) ≤ (c - c') ^ 2 + t * (1 - c * c') + t ^ 2 / 4 -/ linarith⟩
  obtain ⟨ν, m, p, i, r⟩ := exists_core (y := Y) e0 (by positivity)
  --> ν : ℝ → ℝ;  m : Measurable ν;  p : ∀ (x : ℝ), 0 ≤ ν x
  --> i : IntLe volume ν (coreK (max (ε j) (ε (j + 1))) Y)
  --> r : ∀ (x D : ℝ), x ^ 2 + Y ≤ D → √D < max (ε j) (ε (j + 1)) → rest (max (ε j) (ε (j + 1))) D ≤ ν x
  refine ⟨fun x => ν (x - s), by fun_prop, fun x => p _, ⟨i.1, (lintegral_sub_right_eq_self (fun x => ENNReal.ofReal (ν x)) s).trans_le i.2⟩, fun c' h' => ?_⟩
  --> c' : ℝ;  h' : c' ∈ Icc (-1) 1  ⊢ kk t c c' ≤ … + if … then (fun x => ν (x - s)) c' else 0
  have D0 := Dq_pos t0 hc h'
  --> D0 : 0 < Dq t c c'
  have key {κ : ℝ} (κ0 : 0 ≤ κ) (κ1 : κ ≤ 1 / max (ε j) (ε (j + 1))) : 3 * κ / 2 - κ ^ 3 * Dq t c c' / 2 ≤
      itp g n (fun j => itp g n (fun k => softK (ε j) ((g j - g k) ^ 2 - v j - v k - S j k ^ 2 + max (S j k + t / 2) 0 ^ 2)) (c₀ - c')) (c₀ - c) := by
    refine le_trans ?_ (h.itp_le (x0 hc) fun a ha => h.itp_le (x0 h') (f := fun k =>
      3 * κ / 2 - κ ^ 3 * ((g a - g k) ^ 2 - v a - v k + t * (1 - (c₀ - g a) * (c₀ - g k)) + t ^ 2 / 4) / 2) fun k _ => ?_)
    --> ⊢ 3 * κ / 2 - κ ^ 3 * Dq t c c' / 2 ≤ itp g n (fun a => itp g n (fun k => 3 * κ / 2 - κ ^ 3 * ((g a - g k) ^ 2 - v a - v k + t * (1 - (c₀ - g a) * (c₀ - g k)) + t ^ 2 / 4) / 2) (c₀ - c')) (c₀ - c)
    · have v1 := h.variance (x0 hc) (x1 hc); have v2 := h.variance (x0 h') (x1 h')
      --> v1 : itp g n (fun j => g j ^ 2 - max ((g j - g (j - 1)) ^ 2) ((g (min (j + 1) n) - g j) ^ 2) / 4) (c₀ - c) ≤ (c₀ - c) ^ 2
      --> v2 : itp g n (fun j => g j ^ 2 - max ((g j - g (j - 1)) ^ 2) ((g (min (j + 1) n) - g j) ^ 2) / 4) (c₀ - c') ≤ (c₀ - c') ^ 2
      simp only [← hv] at v1 v2
      --> v1 : itp g n (fun j => g j ^ 2 - v j) (c₀ - c) ≤ (c₀ - c) ^ 2
      --> v2 : itp g n (fun j => g j ^ 2 - v j) (c₀ - c') ≤ (c₀ - c') ^ 2
      calc _ ≤ 3 * κ / 2 - κ ^ 3 * (itp g n (fun j => g j ^ 2 - v j) (c₀ - c) + itp g n (fun j => g j ^ 2 - v j) (c₀ - c') -
            2 * itp g n g (c₀ - c) * itp g n g (c₀ - c') + t * (1 - (c₀ - itp g n g (c₀ - c)) * (c₀ - itp g n g (c₀ - c'))) + t ^ 2 / 4) / 2 := by
            rw [h.itp_self (x1 hc), h.itp_self (x1 h')]; gcongr; unfold Dq; /-> ⊢ … - 2 * (c₀ - c) * (c₀ - c') + t * (1 - (c₀ - (c₀ - c)) * (c₀ - (c₀ - c'))) + t ^ 2 / 4 ≤ (c - c') ^ 2 + t * (1 - c * c') + t ^ 2 / 4 -/ linarith only [v1, v2]
        _ = _ := by simp only [itp]; ring
    --> a : ℕ;  ha : Adj g n (c₀ - c) a;  k : ℕ;  x✝ : Adj g n (c₀ - c') k
    --> ⊢ 3 * κ / 2 - κ ^ 3 * ((g a - g k) ^ 2 - v a - v k + t * (1 - (c₀ - g a) * (c₀ - g k)) + t ^ 2 / 4) / 2 ≤ softK (ε a) ((g a - g k) ^ 2 - v a - v k - S a k ^ 2 + max (S a k + t / 2) 0 ^ 2)
    have ea := ε0 a (Nat.lt_succ_of_le ha.2.2)
    --> ea : 0 < ε a
    refine le_trans ?_ (le_softK κ0 ea (κ1.trans (one_div_le_one_div_of_le ea ?_)) _)
    --> ⊢ … ≤ 3 * κ / 2 - κ ^ 3 * … / 2
    · have : S a k ≤ 1 - (c₀ - g a) * (c₀ - g k) := by
        rw [hS]; gcongr 1 - ?_
        --> ⊢ (c₀ - g a) * (c₀ - g k) ≤ max ((c₁ - g a) * (c₁ - g k)) ((c₂ - g a) * (c₂ - g k))
        rcases le_total (2 * c₀) (g a + g k) with p | p
        --> p : 2 * c₀ ≤ g a + g k
        · exact le_max_of_le_left (by nlinarith only [p, l1])
        --> p : g a + g k ≤ 2 * c₀
        · exact le_max_of_le_right (by nlinarith only [p, l2])
      have m : max (S a k + t / 2) 0 ^ 2 ≤ (S a k + t / 2) ^ 2 := by rw [max_def]; /-> ⊢ (if S a k + t / 2 ≤ 0 then 0 else S a k + t / 2) ^ 2 ≤ (S a k + t / 2) ^ 2 -/ split_ifs <;> simp [sq_nonneg]
      gcongr _ - _ * ?_ / 2; /-> ⊢ … + max (S a k + t / 2) 0 ^ 2 ≤ (g a - g k) ^ 2 - v a - v k + t * (1 - (c₀ - g a) * (c₀ - g k)) + t ^ 2 / 4 -/ linarith only [m, mul_le_mul_of_nonneg_left this t0.le]
    --> ⊢ ε a ≤ max (ε j) (ε (j + 1))
    · obtain rfl | rfl : a = j ∨ a = j + 1 := by unfold Adj at ha; /-> ha : idx g n (c₀ - c) ≤ a ∧ a ≤ idx g n (c₀ - c) + 1 ∧ a ≤ n -/ omega
      --> ⊢ ε a ≤ max (ε a) (ε (a + 1))
      exacts [le_max_left _ _, le_max_right _ _]
  rcases le_or_gt (max (ε j) (ε (j + 1))) √(Dq t c c') with l | l
  --> l : max (ε j) (ε (j + 1)) ≤ √(Dq t c c')
  · refine le_add_of_le_of_nonneg (Eq.trans_le ?_ (key (by positivity) (one_div_le_one_div_of_le e0 l))) (by split_ifs; /-> h✝ : j ≤ idx g n (c₀ - c') + 2 ∧ idx g n (c₀ - c') ≤ j + 2  ⊢ 0 ≤ (fun x => ν (x - s)) c' -/ exacts [p _, le_rfl])
    --> ⊢ kk t c c' = 3 * (1 / √(Dq t c c')) / 2 - (1 / √(Dq t c c')) ^ 3 * Dq t c c' / 2
    unfold kk; field_simp; rw [sq_sqrt D0.le]; /-> ⊢ Dq t c c' * 2 = Dq t c c' * 3 - Dq t c c' -/ ring
  --> l : √(Dq t c c') < max (ε j) (ε (j + 1))
  obtain ⟨d1, d2⟩ := abs_lt.1 ((abs_le_sqrt (x := c - c') (by unfold Dq; linarith [mul_nonneg t0.le (cos_mul_le hc h'), sq_nonneg t])).trans_lt l)
  --> d1 : -max (ε j) (ε (j + 1)) < c - c';  d2 : c - c' < max (ε j) (ε (j + 1))
  rw [if_pos]
  --> ⊢ kk t c c' ≤ … + (fun x => ν (x - s)) c'
  · have := r _ _ (hs c' h') l
    --> this : rest (max (ε j) (ε (j + 1))) (Dq t c c') ≤ ν (c' - s)
    unfold rest at this; unfold kk; /-> this : 1 / √(Dq t c c') - (3 * (1 / max (ε j) (ε (j + 1))) / 2 - (1 / max (ε j) (ε (j + 1))) ^ 3 * Dq t c c' / 2) ≤ ν (c' - s)  ⊢ 1 / √(Dq t c c') ≤ … -/ linarith only [this, key (by positivity) le_rfl]
  --> ⊢ j ≤ idx g n (c₀ - c') + 2 ∧ idx g n (c₀ - c') ≤ j + 2
  have := x1 h'
  --> this : idx g n (c₀ - c') < n
  constructor
  --> ⊢ j ≤ idx g n (c₀ - c') + 2
  · rcases (room j jn).1 with r | r; /-> r : j ≤ 2 -/ omega
    --> r : g (j - 2) + max (ε j) (ε (j + 1)) ≤ g j
    have := (h.le_idx (x0 h') (i := j - 2) (by omega)).2 (by linarith); /-> this : j - 2 ≤ idx g n (c₀ - c') -/ omega
  --> ⊢ idx g n (c₀ - c') ≤ j + 2
  · by_cases r : n ≤ j + 3; /-> r : n ≤ j + 3 -/ omega
    --> r : ¬n ≤ j + 3
    have := (h.idx_lt (x0 h') (i := j + 3) (by omega)).2 (by linarith [(room j jn).2.resolve_left r]); /-> this : idx g n (c₀ - c') < j + 3 -/ omega

end HF
end

/-! ## The radial functions of the certificate, and the one-body inequality -/
noncomputable section
namespace HF
open MeasureTheory Real Set Filter Topology Numerics

/-- The shell that contains the radius `r`. -/
def ix (r : ℝ) : ℕ := idx rad N r
def ww (r : ℝ) : ℝ := if ix r < N then wt (ix r) else winf * r ^ 2
def nn (k : Space) : ℝ := if ix ‖k‖ < N then occ (ix ‖k‖) else 0
def aa : Amp := fun e k l => √(if e = 0 then 1 - share yuk (k - l) else share yuk (k - l)) * (amp e (ix ‖k‖) (ix ‖l‖) / 128)
def Mi (e i i' j j' : ℕ) : ℝ := 1 - (amp e i j * amp e i' j' + amp e j i * amp e j' i') / 16384

lemma ix_le (r : ℝ) : ix r ≤ N := idx_le _ _ _
@[fun_prop] lemma ix_meas : Measurable ix := idx_meas _ _
@[fun_prop] lemma ww_meas : Measurable ww := .ite (measurableSet_lt ix_meas measurable_const) (comp_idx_meas _ _ _) (by fun_prop)

lemma AA_eq (q k l : Space) : AA aa q k l = (1 - share yuk (k - l)) * (amp 0 (ix ‖k‖) (ix ‖l‖) * amp 0 (ix ‖k - q‖) (ix ‖l - q‖) / 16384) +
    share yuk (k - l) * (amp 1 (ix ‖k‖) (ix ‖l‖) * amp 1 (ix ‖k - q‖) (ix ‖l - q‖) / 16384) := by
  simp only [AA, aa, sub_sub_sub_cancel_right, mul_mul_mul_comm (√_) (_ / 128), if_true, one_ne_zero, if_false, Fin.val_zero, Fin.val_one,
    mul_self_sqrt (share_nonneg _ _), mul_self_sqrt (sub_nonneg.2 (share_le _ _))]
  --> ⊢ (1 - share yuk (k - l)) * (↑(amp 0 (ix ‖k‖) (ix ‖l‖)) / 128 * (↑(amp 0 (ix ‖k - q‖) (ix ‖l - q‖)) / 128)) + share yuk (k - l) * (↑(amp 1 (ix ‖k‖) (ix ‖l‖)) / 128 * (↑(amp 1 (ix ‖k - q‖) (ix ‖l - q‖)) / 128)) = …
  ring

lemma Mq_eq (q k l : Space) : Mq aa q k l = Mi 0 (ix ‖k‖) (ix ‖k - q‖) (ix ‖l‖) (ix ‖l - q‖) +
    share yuk (k - l) * (Mi 1 (ix ‖k‖) (ix ‖k - q‖) (ix ‖l‖) (ix ‖l - q‖) - Mi 0 (ix ‖k‖) (ix ‖k - q‖) (ix ‖l‖) (ix ‖l - q‖)) := by
  simp only [Mq, AA_eq, Mi, share_comm yuk l k]; ring

variable (F : Facts)
include F

lemma radGrid : Grid rad N := fun i hi => (F.2.1 i hi).1
lemma rad0 {r : ℝ} (h : 0 ≤ r) : rad 0 ≤ r := F.1.2.2.1.trans_le h
lemma rad_nonneg {i : ℕ} (h : i ≤ N) : 0 ≤ rad i := F.1.2.2.1 ▸ (radGrid F).mono (Nat.zero_le i) h
lemma one_le_rad : 1 ≤ rad N := F.1.2.2.2.1 ▸ (radGrid F).mono F.1.2.1.le le_rfl
lemma ix_lt {r : ℝ} (h : 0 ≤ r) {i : ℕ} (hi : i ≤ N) : ix r < i ↔ r < rad i := (radGrid F).idx_lt (rad0 F h) hi
lemma winf_pos : 0 < winf := by have := F.2.2.2.2.2.2.2.2.1.2.2; have := one_le_rad F; /-> this✝ : 2 ≤ winf * rad N;  this : 1 ≤ rad N -/ nlinarith

lemma wt_le {i j : ℕ} (hj : j ≤ N) (h : NF ≤ i ∧ i ≤ j ∨ j ≤ i ∧ i ≤ NF) : wt i ≤ wt j := by
  have := F.1.2.1
  --> this : NF < N
  rcases h with h | h
  --> h : NF ≤ i ∧ i ≤ j
  · exact chain (fun k a b => by simpa [show ¬k < NF by omega] using F.2.2.1 k (by omega)) h.2
  --> h : j ≤ i ∧ i ≤ NF
  · exact chain (α := ℝᵒᵈ) (f := fun k => OrderDual.toDual (wt k)) (fun k a b => by simpa [show k < NF by omega] using F.2.2.1 k (by omega)) h.1

lemma ww_tail {r : ℝ} (h : rad N ≤ r) : ww r = winf * r ^ 2 :=
  if_neg fun l => h.not_gt ((ix_lt F ((rad_nonneg F le_rfl).trans h) le_rfl).1 l)

lemma wt_le_ww {r : ℝ} (h : 0 ≤ r) : wt (ix r) ≤ ww r := by
  unfold ww; split_ifs with l; /-> l : ix r < N  ⊢ wt (ix r) ≤ wt (ix r) -/ rfl
  --> l : ¬ix r < N  ⊢ wt (ix r) ≤ winf * r ^ 2
  have := winf_pos F; have := rad_nonneg F le_rfl
  --> this✝ : 0 < winf;  this : 0 ≤ rad N
  rw [(ix_le r).antisymm (not_lt.1 l)]; refine F.1.2.2.2.2.2.trans ?_
  --> ⊢ winf * rad N ^ 2 ≤ winf * r ^ 2
  gcongr; /-> ⊢ rad N ≤ r -/ exact not_lt.1 (mt (ix_lt F h le_rfl).2 l)

lemma ww_nonneg {r : ℝ} (h : 0 ≤ r) : 0 ≤ ww r := F.1.2.2.2.2.1.le.trans ((wt_le F (ix_le r) (by omega)).trans (wt_le_ww F h))

lemma amp_facts {i j : ℕ} (hi : i ≤ N) (hj : j ≤ N) : (amp 1 i j : ℝ) ≤ amp 0 i j ∧ (amp 0 i j : ℝ) ^ 2 + (amp 0 j i : ℝ) ^ 2 ≤ 16384 := by
  exact_mod_cast (F.2.2.2.1 i (by omega)).2 j (by omega)

lemma Mi_range {i i' j j' : ℕ} (hi : i ≤ N) (hi' : i' ≤ N) (hj : j ≤ N) (hj' : j' ≤ N) :
    0 ≤ Mi 0 i i' j j' ∧ Mi 0 i i' j j' ≤ Mi 1 i i' j j' ∧ Mi 1 i i' j j' ≤ 1 := by
  unfold Mi; refine ⟨?_, ?_, sub_le_self _ (by positivity)⟩
  --> ⊢ 0 ≤ 1 - (↑(amp 0 i j) * ↑(amp 0 i' j') + ↑(amp 0 j i) * ↑(amp 0 j' i')) / 16384
  · linarith [(amp_facts F hi hj).2, (amp_facts F hi' hj').2, sq_nonneg (amp 0 i j - amp 0 i' j' : ℝ), sq_nonneg (amp 0 j i - amp 0 j' i' : ℝ)]
  --> ⊢ 1 - (↑(amp 0 i j) * ↑(amp 0 i' j') + ↑(amp 0 j i) * ↑(amp 0 j' i')) / 16384 ≤ 1 - (↑(amp 1 i j) * ↑(amp 1 i' j') + ↑(amp 1 j i) * ↑(amp 1 j' i')) / 16384
  · grw [(amp_facts F hi hj).1, (amp_facts F hi' hj').1, (amp_facts F hj hi).1, (amp_facts F hj' hi').1]

lemma Mq_range (q k l : Space) : 0 ≤ Mq aa q k l ∧ Mq aa q k l ≤ 1 := by
  obtain ⟨a, b, c⟩ := Mi_range F (ix_le ‖k‖) (ix_le ‖k - q‖) (ix_le ‖l‖) (ix_le ‖l - q‖)
  --> a : 0 ≤ Mi 0 (ix ‖k‖) (ix ‖k - q‖) (ix ‖l‖) (ix ‖l - q‖)
  --> b : Mi 0 (ix ‖k‖) (ix ‖k - q‖) (ix ‖l‖) (ix ‖l - q‖) ≤ Mi 1 (ix ‖k‖) (ix ‖k - q‖) (ix ‖l‖) (ix ‖l - q‖)
  --> c : Mi 1 (ix ‖k‖) (ix ‖k - q‖) (ix ‖l‖) (ix ‖l - q‖) ≤ 1
  rw [Mq_eq]; /-> ⊢ 0 ≤ Mi 0 (ix ‖k‖) (ix ‖k - q‖) (ix ‖l‖) (ix ‖l - q‖) + share yuk (k - l) * (Mi 1 (ix ‖k‖) (ix ‖k - q‖) (ix ‖l‖) (ix ‖l - q‖) - Mi 0 (ix ‖k‖) (ix ‖k - q‖) (ix ‖l‖) (ix ‖l - q‖)) ∧ Mi 0 (ix ‖k‖) (ix ‖k - q‖) (ix ‖l‖) (ix ‖l - q‖) + share yuk (k - l) * (Mi 1 (ix ‖k‖) (ix ‖k - q‖) (ix ‖l‖) (ix ‖l - q‖) - Mi 0 (ix ‖k‖) (ix ‖k - q‖) (ix ‖l‖) (ix ‖l - q‖)) ≤ 1 -/ constructor <;> nlinarith [share_nonneg yuk (k - l), share_le yuk (k - l)]

lemma bl_rad {i : ℕ} (hi : i ≤ N) (k : Space) : bl (rad i) k = if ix ‖k‖ < i then 1 else 0 := by simp only [bl, ix_lt F (norm_nonneg k) hi]
lemma bl_one (k : Space) : bl 1 k = filled (ix ‖k‖) := by
  have := bl_rad F F.1.2.1.le k
  --> this : bl (rad NF) k = if ix ‖k‖ < NF then 1 else 0
  rw [F.1.2.2.2.1] at this; /-> this : bl 1 k = if ix ‖k‖ < NF then 1 else 0 -/ simp [this, filled]

lemma amp_last (r : ℝ) {r' : ℝ} (h : ¬ix r' < N) : amp 0 (ix r) (ix r') = 0 ∧ amp 1 (ix r) (ix r') = 0 := by
  have a := F.2.2.2.1 (ix r) (Nat.lt_succ_of_le (ix_le r))
  --> a : amp 0 (ix r) N = 0 ∧ ∀ j < N + 1, amp 1 (ix r) j ≤ amp 0 (ix r) j ∧ amp 0 (ix r) j ^ 2 + amp 0 j (ix r) ^ 2 ≤ 16384
  rw [(ix_le r').antisymm (not_lt.1 h)]
  --> ⊢ amp 0 (ix r) N = 0 ∧ amp 1 (ix r) N = 0
  exact ⟨a.1, Nat.le_zero.1 (a.1 ▸ (a.2 N (by omega)).1)⟩

lemma ix_local : ∀ᵐ k : Space, ∀ᶠ q in 𝓝 0, ix ‖k - q‖ = ix ‖k‖ := by
  filter_upwards [ae_all_iff.2 fun i => ae_norm_ne (rad i)] with k hk
  --> k : Space;  hk : ∀ (i : ℕ), ‖k‖ ≠ rad i
  have t : Tendsto (fun q => ‖k - q‖) (𝓝 0) (𝓝 ‖k‖) := Continuous.tendsto' (by fun_prop) _ _ (by simp)
  have e (i : ℕ) : ∀ᶠ q in 𝓝 0, ‖k - q‖ < rad i ↔ ‖k‖ < rad i := by
    rcases (hk i).lt_or_gt with l | l
    --> l : ‖k‖ < rad i
    · exact (t.eventually_lt_const l).mono fun q h => iff_of_true h l
    --> l : rad i < ‖k‖
    · exact (t.eventually_const_lt l).mono fun q h => iff_of_false h.not_gt l.not_gt
  filter_upwards [(eventually_all_finset (Finset.Iic N)).2 fun i _ => e i] with q h
  --> q : Space;  h : ∀ i ∈ Finset.Iic N, ‖k - q‖ < rad i ↔ ‖k‖ < rad i
  have a := h _ (Finset.mem_Iic.2 (ix_le ‖k‖)); have b := h _ (Finset.mem_Iic.2 (ix_le ‖k - q‖))
  --> a : ‖k - q‖ < rad (ix ‖k‖) ↔ ‖k‖ < rad (ix ‖k‖)
  --> b : ‖k - q‖ < rad (ix ‖k - q‖) ↔ ‖k‖ < rad (ix ‖k - q‖)
  simp only [← ix_lt F (norm_nonneg _) (ix_le _)] at a b; /-> a : ix ‖k - q‖ < ix ‖k‖ ↔ ix ‖k‖ < ix ‖k‖;  b : ix ‖k - q‖ < ix ‖k - q‖ ↔ ix ‖k‖ < ix ‖k - q‖ -/ omega

theorem cert (op : ∀ q, OpLe (Mq aa q) fun k => ww ‖k‖ + ww ‖k - q‖) : Cert aa (fun k => ww ‖k‖) nn (rad N) := by
  have le (f : ℕ → ℝ) {i} (h : i < N) : |f i| ≤ ∑ j ∈ Finset.range N, |f j| :=
    Finset.single_le_sum (f := fun j => |f j|) (fun _ _ => abs_nonneg _) (Finset.mem_range.2 h)
  have := winf_pos F
  --> this : 0 < winf
  refine ⟨fun e => ⟨?_, fun k l => ?_⟩, by fun_prop, (comp_idx_meas rad (fun i => if i < N then occ i else 0) N).comp measurable_norm,
    by linarith [one_le_rad F], Mq_range F, fun e k l => ?_, ⟨∑ j ∈ Finset.range N, |occ j|, by positivity, fun k => ?_⟩,
    fun k => ww_nonneg F (norm_nonneg k), ⟨(∑ j ∈ Finset.range N, |wt j|) + winf, by positivity, fun k => ?_⟩, ?_, op⟩
  --> e : Fin 2  ⊢ Measurable fun z => aa e z.1 z.2
  · exact Measurable.mul (by split_ifs <;> fun_prop) ((measurable_of_countable fun z : ℕ × ℕ => (amp e z.1 z.2 / 128 : ℝ)).comp
      (f := fun z : Space × Space => (ix ‖z.1‖, ix ‖z.2‖)) (by fun_prop))
  --> e : Fin 2;  k l : Space  ⊢ |aa e k l| ≤ 1
  · obtain ⟨a, b⟩ := amp_facts F (ix_le ‖k‖) (ix_le ‖l‖)
    --> a : ↑(amp 1 (ix ‖k‖) (ix ‖l‖)) ≤ ↑(amp 0 (ix ‖k‖) (ix ‖l‖))
    --> b : ↑(amp 0 (ix ‖k‖) (ix ‖l‖)) ^ 2 + ↑(amp 0 (ix ‖l‖) (ix ‖k‖)) ^ 2 ≤ 16384
    have c : (amp 0 (ix ‖k‖) (ix ‖l‖) : ℝ) ≤ 128 := by nlinarith
    unfold aa; rw [abs_of_nonneg (by positivity)]
    --> ⊢ √(if e = 0 then 1 - share yuk (k - l) else share yuk (k - l)) * (↑(amp (↑e) (ix ‖k‖) (ix ‖l‖)) / 128) ≤ 1
    refine mul_le_one₀ (sqrt_le_one.2 (by split_ifs <;> simp [share_le, share_nonneg])) (by positivity) ?_
    --> ⊢ ↑(amp (↑e) (ix ‖k‖) (ix ‖l‖)) / 128 ≤ 1
    fin_cases e <;> dsimp only <;> linarith
  --> e : Fin 2;  k l : Space  ⊢ aa e k l * bl (rad N) l = aa e k l
  · rw [bl_rad F le_rfl]; split_ifs with h; /-> h : ix ‖l‖ < N  ⊢ aa e k l * 1 = aa e k l -/ simp
    --> h : ¬ix ‖l‖ < N  ⊢ aa e k l * 0 = aa e k l
    fin_cases e <;> simp [aa, amp_last F ‖k‖ h]
  --> k : Space  ⊢ |nn k| ≤ (∑ j ∈ Finset.range N, |occ j|) * bl (rad N) k
  · rw [bl_rad F le_rfl, nn]; split_ifs with h
    --> h : ix ‖k‖ < N  ⊢ |occ (ix ‖k‖)| ≤ (∑ j ∈ Finset.range N, |occ j|) * 1
    exacts [by simpa using le occ h, by simp]
  --> k : Space  ⊢ ww ‖k‖ ≤ (∑ j ∈ Finset.range N, |wt j| + winf) * (1 + ‖k‖ ^ 2)
  · have s : 0 ≤ ∑ j ∈ Finset.range N, |wt j| := by positivity
    unfold ww; split_ifs with h
    --> h : ix ‖k‖ < N  ⊢ wt (ix ‖k‖) ≤ (∑ j ∈ Finset.range N, |wt j| + winf) * (1 + ‖k‖ ^ 2)
    · nlinarith [le wt h, le_abs_self (wt (ix ‖k‖)), sq_nonneg ‖k‖]
    --> h : ¬ix ‖k‖ < N  ⊢ winf * ‖k‖ ^ 2 ≤ (∑ j ∈ Finset.range N, |wt j| + winf) * (1 + ‖k‖ ^ 2)
    · nlinarith [sq_nonneg ‖k‖]
  --> ⊢ ∀ᵐ (k : Space), ContinuousAt (fun q => ww ‖k - q‖) 0 ∧ ∀ᵐ (l : Space), ContinuousAt (fun q => Mq aa q k l) 0
  filter_upwards [ix_local F] with k hk
  --> k : Space;  hk : ∀ᶠ (q : Space) in 𝓝 0, ix ‖k - q‖ = ix ‖k‖
  refine ⟨ContinuousAt.congr (f := fun q => if ix ‖k‖ < N then wt (ix ‖k‖) else winf * ‖k - q‖ ^ 2) (by split_ifs <;> fun_prop)
    (hk.mono fun q h => by simp only [ww, h]), ?_⟩
  --> ⊢ ∀ᵐ (l : Space), ContinuousAt (fun q => Mq aa q k l) 0
  filter_upwards [ix_local F] with l hl
  --> l : Space;  hl : ∀ᶠ (q : Space) in 𝓝 0, ix ‖l - q‖ = ix ‖l‖
  exact (continuousAt_const (y := Mq aa 0 k l)).congr ((hk.and hl).mono fun q h => by simp only [Mq_eq, h, sub_zero])

lemma shell_pot {k : Space} (k0 : 0 < ‖k‖) {i : ℕ} (e : ix ‖k‖ = i) (hi : i < N) (g : ℕ → ℕ → ℝ) (gN : ∀ e, g e N = 0) :
    ∫ l, vv (k - l) * (g 0 (ix ‖l‖) + share yuk (k - l) * (g 1 (ix ‖l‖) - g 0 (ix ‖l‖))) ≤
      (∑ j ∈ Finset.range N, if still i j = 1 ∧ g 0 j = g 0 (j + 1) ∧ g 1 j = g 1 (j + 1) then 0 else
        jump i j (g 0 j - g 0 (j + 1)) (g 1 j - g 1 (j + 1) - (g 0 j - g 0 (j + 1)))) / π := by
  have tel (e) (l : Space) : g e (ix ‖l‖) = ∑ j ∈ Finset.range N, (g e j - g e (j + 1)) * bl (rad (j + 1)) l := by
    rw [Finset.sum_congr rfl (g := fun j => g e (max j (ix ‖l‖)) - g e (max (j + 1) (ix ‖l‖))) fun j hj => ?_,
      Finset.sum_range_sub' fun j => g e (max j (ix ‖l‖))]
    --> ⊢ g e (ix ‖l‖) = g e (max 0 (ix ‖l‖)) - g e (max N (ix ‖l‖))
    · simp [ix_le, gN]
    --> j : ℕ;  hj : j ∈ Finset.range N
    --> ⊢ (g e j - g e (j + 1)) * bl (rad (j + 1)) l = g e (max j (ix ‖l‖)) - g e (max (j + 1) (ix ‖l‖))
    rw [bl_rad F (Finset.mem_range.1 hj)]; split_ifs with h
    --> h : ix ‖l‖ < j.succ  ⊢ (g e j - g e (j + 1)) * 1 = g e (max j (ix ‖l‖)) - g e (max (j + 1) (ix ‖l‖))
    · rw [max_eq_left (by omega), max_eq_left (by omega), mul_one]
    --> h : ¬ix ‖l‖ < j.succ  ⊢ (g e j - g e (j + 1)) * 0 = g e (max j (ix ‖l‖)) - g e (max (j + 1) (ix ‖l‖))
    · rw [max_eq_right (by omega), max_eq_right (by omega)]; /-> ⊢ (g e j - g e (j + 1)) * 0 = g e (ix ‖l‖) - g e (ix ‖l‖) -/ simp
  rw [((HasInt.sum (Finset.range N) fun j _ => ((hasInt (ker_vv.int1 (good_bl (rad (j + 1))) k)).mul (g 0 j - g 0 (j + 1))).add
    ((hasInt ((ker_yuk yuk).int1 (good_bl (rad (j + 1))) k)).mul (g 1 j - g 1 (j + 1) - (g 0 j - g 0 (j + 1))))).congr fun l => ?_).2, Finset.sum_div]
  swap
  --> l : Space
  --> ⊢ ∑ i ∈ Finset.range N, ((g 0 i - g 0 (i + 1)) * (vv (k - l) * bl (rad (i + 1)) l) + (g 1 i - g 1 (i + 1) - (g 0 i - g 0 (i + 1))) * (vv (k - l) * share yuk (k - l) * bl (rad (i + 1)) l)) = …
  · rw [tel 0 l, tel 1 l, ← Finset.sum_sub_distrib, Finset.mul_sum, ← Finset.sum_add_distrib, Finset.mul_sum]
    --> ⊢ … = ∑ i ∈ Finset.range N, vv (k - l) * ((g 0 i - g 0 (i + 1)) * bl (rad (i + 1)) l + share yuk (k - l) * ((g 1 i - g 1 (i + 1)) * bl (rad (i + 1)) l - (g 0 i - g 0 (i + 1)) * bl (rad (i + 1)) l))
    exact Finset.sum_congr rfl fun j _ => by ring
  --> ⊢ ∑ i ∈ Finset.range N, (((g 0 i - g 0 (i + 1)) * ∫ (x : Space), vv (k - x) * bl (rad (i + 1)) x) + (g 1 i - g 1 (i + 1) - (g 0 i - g 0 (i + 1))) * ∫ (x : Space), vv (k - x) * share yuk (k - x) * bl (rad (i + 1)) x) ≤ ∑ i_1 ∈ Finset.range N, (if still i i_1 = 1 ∧ g 0 i_1 = g 0 (i_1 + 1) ∧ g 1 i_1 = g 1 (i_1 + 1) then 0 else jump i i_1 (g 0 i_1 - g 0 (i_1 + 1)) (g 1 i_1 - g 1 (i_1 + 1) - (g 0 i_1 - g 0 (i_1 + 1)))) / π
  refine Finset.sum_le_sum fun j hj => ?_
  --> j : ℕ;  hj : j ∈ Finset.range N
  --> ⊢ ((g 0 j - g 0 (j + 1)) * ∫ (x : Space), vv (k - x) * bl (rad (j + 1)) x) + (g 1 j - g 1 (j + 1) - (g 0 j - g 0 (j + 1))) * ∫ (x : Space), vv (k - x) * share yuk (k - x) * bl (rad (j + 1)) x ≤ (if still i j = 1 ∧ g 0 j = g 0 (j + 1) ∧ g 1 j = g 1 (j + 1) then 0 else jump i j (g 0 j - g 0 (j + 1)) (g 1 j - g 1 (j + 1) - (g 0 j - g 0 (j + 1)))) / π
  split_ifs with h
  --> h : still i j = 1 ∧ g 0 j = g 0 (j + 1) ∧ g 1 j = g 1 (j + 1)
  --> ⊢ ((g 0 j - g 0 (j + 1)) * ∫ (x : Space), vv (k - x) * bl (rad (j + 1)) x) + (g 1 j - g 1 (j + 1) - (g 0 j - g 0 (j + 1))) * ∫ (x : Space), vv (k - x) * share yuk (k - x) * bl (rad (j + 1)) x ≤ 0 / π
  · simp [h.2.1, h.2.2]
  --> h : ¬(still i j = 1 ∧ g 0 j = g 0 (j + 1) ∧ g 1 j = g 1 (j + 1))
  --> ⊢ ((g 0 j - g 0 (j + 1)) * ∫ (x : Space), vv (k - x) * bl (rad (j + 1)) x) + (g 1 j - g 1 (j + 1) - (g 0 j - g 0 (j + 1))) * ∫ (x : Space), vv (k - x) * share yuk (k - x) * bl (rad (j + 1)) x ≤ jump i j (g 0 j - g 0 (j + 1)) (g 1 j - g 1 (j + 1) - (g 0 j - g 0 (j + 1))) / π
  have r0 := rad_nonneg F hi.le
  --> r0 : 0 ≤ rad i
  have r1 : rad i ≤ ‖k‖ := (radGrid F).below (rad0 F k0.le) e.ge
  have r2 : ‖k‖ < rad (i + 1) := (ix_lt F k0.le hi).1 (by omega)
  have m : 0 < mid i := by unfold mid; /-> ⊢ 0 < (rad i + rad (i + 1)) / 2 -/ linarith
  have d : |‖k‖ - mid i| ≤ half i := by unfold mid half; rw [abs_le]; /-> ⊢ -((rad (i + 1) - rad i) * 501 / 1000) ≤ ‖k‖ - (rad i + rad (i + 1)) / 2 ∧ ‖k‖ - (rad i + rad (i + 1)) / 2 ≤ (rad (i + 1) - rad i) * 501 / 1000 -/ constructor <;> linarith
  have R0 := rad_nonneg F (Finset.mem_range.1 hj)
  --> R0 : 0 ≤ rad j.succ
  simp only [jump, ballPot, log_abs]
  rw [add_div]
  exact add_le_add (ball_range ker_vv (B := bp) ball_pot k0 m R0 d _) (ball_range (ker_yuk yuk) (B := bpY yuk) (ball_yuk F.1.1) k0 m R0 d _)

variable (C : Cert aa (fun k => ww ‖k‖) nn (rad N))
include C

theorem one_body_sign : ∀ᵐ k, 0 ≤ (1 - 2 * bl 1 k) * (kF / 2 * ‖k‖ ^ 2 - chem - field aa (fun k => ww ‖k‖) nn (rad N) k) := by
  filter_upwards [ae_norm_ne 0] with k hk
  --> k : Space;  hk : ‖k‖ ≠ 0
  have k0 := (norm_nonneg k).lt_of_ne' hk
  --> k0 : 0 < ‖k‖
  have i := (hasInt (C.maskSq.int1 (good_bl (rad N)) k)).add (hasInt ((C.mask 0).int1 C.goodn k))
  --> i : HasInt (fun x => vv (k - x) * (AA aa 0 k x * bl (rad N) x) + vv (k - x) * (Mq aa 0 k x * nn x)) ((∫ (x : Space), vv (k - x) * (AA aa 0 k x * bl (rad N) x)) + ∫ (x : Space), vv (k - x) * (Mq aa 0 k x * nn x))
  simp only [field, beta, sub_zero, pot, bl_one F]
  --> ⊢ 0 ≤ (1 - 2 * filled (ix ‖k‖)) * (kF / 2 * ‖k‖ ^ 2 - chem - ((∫ (l : Space), vv (k - l) * (AA aa 0 k l * bl (rad N) l)) + ww ‖k‖ - ((ww ‖k‖ + ww ‖k‖) * nn k - ∫ (l : Space), vv (k - l) * (Mq aa 0 k l * nn l))))
  by_cases h : ix ‖k‖ < N
  --> h : ix ‖k‖ < N
  · have s := (shell_pot F k0 rfl h (fun e => gField e (ix ‖k‖)) (by simp [gField])).trans (F.2.2.2.2.1 _ h).2.2
    --> s : ∫ (l : Space), vv (k - l) * (gField 0 (ix ‖k‖) (ix ‖l‖) + share yuk (k - l) * (gField 1 (ix ‖k‖) (ix ‖l‖) - gField 0 (ix ‖k‖) (ix ‖l‖))) ≤ (1 - 2 * filled (ix ‖k‖)) * (kF / 2 * (if ix ‖k‖ < NF then rad (ix ‖k‖ + 1) else rad (ix ‖k‖)) ^ 2 - chem - wt (ix ‖k‖) * (1 - 2 * occ (ix ‖k‖)))
    rw [((i.mul (1 - 2 * filled (ix ‖k‖))).congr fun l => ?_).2] at s
    --> s : (1 - 2 * filled (ix ‖k‖)) * ((∫ (x : Space), vv (k - x) * (AA aa 0 k x * bl (rad N) x)) + ∫ (x : Space), vv (k - x) * (Mq aa 0 k x * nn x)) ≤ …
    · have r1 : rad (ix ‖k‖) ^ 2 ≤ ‖k‖ ^ 2 := pow_le_pow_left₀ (rad_nonneg F h.le) ((radGrid F).below (rad0 F k0.le) le_rfl) 2
      have r2 : ‖k‖ ^ 2 ≤ rad (ix ‖k‖ + 1) ^ 2 := pow_le_pow_left₀ k0.le ((ix_lt F k0.le h).1 (by omega)).le 2
      have κ0 := (winf_pos F).le.trans F.2.2.2.2.2.1.1
      --> κ0 : 0 ≤ kF / 2
      rw [ww, if_pos h, show nn k = _ from if_pos h]
      --> ⊢ 0 ≤ (1 - 2 * filled (ix ‖k‖)) * (kF / 2 * ‖k‖ ^ 2 - chem - (… + wt (ix ‖k‖) - ((wt (ix ‖k‖) + wt (ix ‖k‖)) * occ (ix ‖k‖) - …)))
      unfold filled at s ⊢; split_ifs at s ⊢ <;> push_cast at s ⊢ <;>
        linarith only [s, mul_le_mul_of_nonneg_left r1 κ0, mul_le_mul_of_nonneg_left r2 κ0]
    --> l : Space
    --> ⊢ (1 - 2 * filled (ix ‖k‖)) * (… + vv (k - l) * (Mq aa 0 k l * nn l)) = vv (k - l) * (gField 0 (ix ‖k‖) (ix ‖l‖) + share yuk (k - l) * (gField 1 (ix ‖k‖) (ix ‖l‖) - gField 0 (ix ‖k‖) (ix ‖l‖)))
    simp only [Mq, AA_eq, sub_zero, share_comm yuk l k, bl_rad F le_rfl, nn, gField, asq]
    split_ifs <;> push_cast <;> ring
  --> h : ¬ix ‖k‖ < N
  have r := not_lt.1 (mt (ix_lt F k0.le le_rfl).2 h)
  --> r : rad N ≤ ‖k‖
  have R0 : 0 < rad N := by linarith [one_le_rad F]
  have s := (i.le (hasInt (ker_vv.int1 (good_bl (rad N)) k)) fun l => by
    --> l : Space
    --> ⊢ vv (k - l) * (AA aa 0 k l * bl (rad N) l) + vv (k - l) * (Mq aa 0 k l * nn l) ≤ vv (k - l) * bl (rad N) l
    rw [← mul_add]; refine mul_le_mul_of_nonneg_left ?_ (vv_nonneg _)
    --> ⊢ AA aa 0 k l * bl (rad N) l + Mq aa 0 k l * nn l ≤ bl (rad N) l
    rw [bl_rad F le_rfl, nn]; split_ifs with hl
    --> hl : ix ‖l‖ < N  ⊢ AA aa 0 k l * 1 + Mq aa 0 k l * occ (ix ‖l‖) ≤ 1
    · have a := mul_le_of_le_one_right (Mq_range F 0 k l).1 (F.2.2.2.2.1 _ hl).1
      --> a : Mq aa 0 k l * occ (ix ‖l‖) ≤ Mq aa 0 k l
      have p : 0 ≤ AA aa 0 l k := by simp only [AA, sub_zero, ← sq]; /-> ⊢ 0 ≤ aa 0 l k ^ 2 + aa 1 l k ^ 2 -/ positivity
      unfold Mq at *; /-> i : HasInt (fun x => … + vv (k - x) * ((1 - AA aa 0 k x - AA aa 0 x k) * nn x)) (… + ∫ (x : Space), vv (k - x) * ((1 - AA aa 0 k x - AA aa 0 x k) * nn x));  a : (1 - AA aa 0 k l - AA aa 0 l k) * occ (ix ‖l‖) ≤ 1 - AA aa 0 k l - AA aa 0 l k  ⊢ AA aa 0 k l * 1 + (1 - AA aa 0 k l - AA aa 0 l k) * occ (ix ‖l‖) ≤ 1 -/ linarith
    --> hl : ¬ix ‖l‖ < N  ⊢ AA aa 0 k l * 0 + Mq aa 0 k l * 0 ≤ 0
    · simp).trans (ball_outside R0 r)
  --> s : (∫ (x : Space), vv (k - x) * (AA aa 0 k x * bl (rad N) x)) + ∫ (x : Space), vv (k - x) * (Mq aa 0 k x * nn x) ≤ rad N / π
  obtain ⟨t1, t2⟩ := F.2.2.2.2.2.1
  --> t1 : winf ≤ kF / 2;  t2 : rad N / π + chem ≤ (kF / 2 - winf) * rad N ^ 2
  rw [ww, if_neg h, show nn k = _ from if_neg h, filled, if_neg (by have := F.1.2.1; /-> this : NF < N  ⊢ ¬ix ‖k‖ < NF -/ omega)]
  --> ⊢ 0 ≤ (1 - 2 * ↑0) * (kF / 2 * ‖k‖ ^ 2 - chem - (… + winf * ‖k‖ ^ 2 - ((winf * ‖k‖ ^ 2 + winf * ‖k‖ ^ 2) * 0 - …)))
  push_cast; /-> ⊢ 0 ≤ (1 - 2 * 0) * … -/ linarith only [s, t2, mul_le_mul_of_nonneg_left (pow_le_pow_left₀ R0.le r 2) (sub_nonneg.2 t1)]

theorem one_body_val : 4 * π / 3 * (3 / 10 * kF - 3 / (4 * π) - loss) ≤ kF / 2 * (∫ k, ‖k‖ ^ 2 * bl 1 k) -
    (∫ k, field aa (fun k => ww ‖k‖) nn (rad N) k * bl 1 k) - (∫ k, beta aa (fun k => ww ‖k‖) nn 0 k * nn k) / 2 := by
  have x1 := C.maskSq.bil (good_bl (rad N)) (good_bl 1)
  --> x1 : Integrable (fun k => pot (AA aa 0) (bl (rad N)) k * bl 1 k) volume ∧ HasInt (fun z => vv (z.1 - z.2) * (AA aa 0 z.1 z.2 * bl (rad N) z.2) * bl 1 z.1) (∫ (k : Space), pot (AA aa 0) (bl (rad N)) k * bl 1 k)
  have x2 := (C.mask 0).bil C.goodn (good_bl 1)
  --> x2 : Integrable (fun k => pot (Mq aa 0) nn k * bl 1 k) volume ∧ HasInt (fun z => vv (z.1 - z.2) * (Mq aa 0 z.1 z.2 * nn z.2) * bl 1 z.1) (∫ (k : Space), pot (Mq aa 0) nn k * bl 1 k)
  have x3 := (C.mask 0).bil C.goodn C.goodn
  --> x3 : Integrable (fun k => pot (Mq aa 0) nn k * nn k) volume ∧ HasInt (fun z => vv (z.1 - z.2) * (Mq aa 0 z.1 z.2 * nn z.2) * nn z.1) (∫ (k : Space), pot (Mq aa 0) nn k * nn k)
  have x4 := (mask_one.bil (good_bl 1) (good_bl 1)).2
  --> x4 : HasInt (fun z => vv (z.1 - z.2) * (1 * bl 1 z.2) * bl 1 z.1) (∫ (k : Space), pot (fun x x_1 => 1) (bl 1) k * bl 1 k)
  have x5 := (C.maskSq.bil (good_bl 1) (good_bl 1)).2
  --> x5 : HasInt (fun z => vv (z.1 - z.2) * (AA aa 0 z.1 z.2 * bl 1 z.2) * bl 1 z.1) (∫ (k : Space), pot (AA aa 0) (bl 1) k * bl 1 k)
  have y := (((((x1.2.add (x2.2.mul (1 / 2))).add (x2.2.swap.mul (1 / 2))).sub (x3.2.mul (1 / 2))).sub (x4.mul (1 / 2))).add
    ((x5.swap.sub x5).mul (1 / 2))).congr (g := fun z => vv (z.1 - z.2) * (AA aa 0 z.1 z.2 * bl 1 z.1 * (bl (rad N) z.2 - bl 1 z.2) -
      Mq aa 0 z.1 z.2 * (nn z.1 - bl 1 z.1) * (nn z.2 - bl 1 z.2) / 2)) fun z => by simp only [Mq, vv_comm z.2 z.1]; /-> z : Space × Space  ⊢ (long) -/ ring
  have sh := HasInt.sum (Finset.range N) fun i hi => ((bl_int (rad_nonneg F (Finset.mem_range.1 hi))).sub
    (bl_int (rad_nonneg F (Finset.mem_range.1 hi).le))).mul (wt i * (occ i - filled i) ^ 2 + cost i)
  --> sh : HasInt (fun x => ∑ i ∈ Finset.range N, (wt i * (occ i - filled i) ^ 2 + cost i) * (bl (rad i.succ) x - bl (rad i) x)) (∑ i ∈ Finset.range N, (wt i * (occ i - filled i) ^ 2 + cost i) * (4 * π / 3 * rad i.succ ^ 3 - 4 * π / 3 * rad i ^ 3))
  have out {k : Space} (h : ¬ix ‖k‖ < N) : filled (ix ‖k‖) = 0 := by rw [filled, if_neg (by have := F.1.2.1; omega), Nat.cast_zero]
  have l := (((((((hasInt (C.intField (good_bl 1) (sq_bl_int one_pos).1).1).add ((hasInt (C.betaInt (q := 0) (by simp) C.goodn)).mul (1 / 2)))).sub
    (hasInt x1.1)).sub (hasInt x2.1)).add ((hasInt x3.1).mul (1 / 2))).add y.fst).le_ae sh (by
    filter_upwards [ae_norm_ne 0] with k hk
    --> k : Space;  hk : ‖k‖ ≠ 0
    --> ⊢ … + 1 / 2 * (beta aa (fun k => ww ‖k‖) nn 0 k * nn k) - pot (AA aa 0) (bl (rad N)) k * bl 1 k - pot (Mq aa 0) nn k * bl 1 k + 1 / 2 * (pot (Mq aa 0) nn k * nn k) + ∫ (y : Space), vv (k - y) * (AA aa 0 k y * bl 1 k * (bl (rad N) y - bl 1 y) - Mq aa 0 k y * (nn k - bl 1 k) * (nn y - bl 1 y) / 2) ≤ ∑ i ∈ Finset.range N, (wt i * (occ i - filled i) ^ 2 + cost i) * (bl (rad i.succ) k - bl (rad i) k)
    rw [Finset.sum_congr rfl (g := fun i => if ix ‖k‖ = i then wt i * (occ i - filled i) ^ 2 + cost i else 0) fun i hi => by
      --> i : ℕ;  hi : i ∈ Finset.range N
      --> ⊢ … = if ix ‖k‖ = i then wt i * (occ i - filled i) ^ 2 + cost i else 0
      rw [bl_rad F (Finset.mem_range.1 hi), bl_rad F (Finset.mem_range.1 hi).le]; /-> ⊢ … * ((if ix ‖k‖ < i.succ then 1 else 0) - if ix ‖k‖ < i then 1 else 0) = … -/ split_ifs <;> first | omega | simp]
    --> ⊢ … ≤ ∑ i ∈ Finset.range N, if ix ‖k‖ = i then wt i * (occ i - filled i) ^ 2 + cost i else 0
    simp only [Finset.sum_ite_eq, Finset.mem_range, field, beta, sub_zero]
    --> ⊢ (pot (AA aa 0) (bl (rad N)) k + ww ‖k‖ - ((ww ‖k‖ + ww ‖k‖) * nn k - pot (Mq aa 0) nn k)) * bl 1 k + 1 / 2 * (((ww ‖k‖ + ww ‖k‖) * nn k - pot (Mq aa 0) nn k) * nn k) - … - pot (Mq aa 0) nn k * bl 1 k + 1 / 2 * (pot (Mq aa 0) nn k * nn k) + … ≤ if ix ‖k‖ < N then wt (ix ‖k‖) * (occ (ix ‖k‖) - filled (ix ‖k‖)) ^ 2 + cost (ix ‖k‖) else 0
    split_ifs with h
    swap; simp [bl_one F, out h, nn, h]
    --> h : ix ‖k‖ < N  ⊢ (long)
    have s := (shell_pot F ((norm_nonneg k).lt_of_ne' hk) rfl h (fun e => gLoss e (ix ‖k‖)) (by simp [gLoss])).trans (F.2.2.2.2.1 _ h).2.1
    --> s : ∫ (l : Space), vv (k - l) * (gLoss 0 (ix ‖k‖) (ix ‖l‖) + share yuk (k - l) * (gLoss 1 (ix ‖k‖) (ix ‖l‖) - gLoss 0 (ix ‖k‖) (ix ‖l‖))) ≤ cost (ix ‖k‖)
    --> ⊢ (long)
    refine add_le_add (le_of_eq ?_) (Eq.trans_le ?_ s)
    --> ⊢ (pot (AA aa 0) (bl (rad N)) k + ww ‖k‖ - ((ww ‖k‖ + ww ‖k‖) * nn k - pot (Mq aa 0) nn k)) * bl 1 k + 1 / 2 * (((ww ‖k‖ + ww ‖k‖) * nn k - pot (Mq aa 0) nn k) * nn k) - pot (AA aa 0) (bl (rad N)) k * bl 1 k - pot (Mq aa 0) nn k * bl 1 k + 1 / 2 * (pot (Mq aa 0) nn k * nn k) = wt (ix ‖k‖) * (occ (ix ‖k‖) - filled (ix ‖k‖)) ^ 2
    · rw [ww, if_pos h, show nn k = _ from if_pos h, bl_one F, filled]; split_ifs <;> push_cast <;> ring
    --> ⊢ … = ∫ (l : Space), vv (k - l) * (gLoss 0 (ix ‖k‖) (ix ‖l‖) + share yuk (k - l) * (gLoss 1 (ix ‖k‖) (ix ‖l‖) - gLoss 0 (ix ‖k‖) (ix ‖l‖)))
    congr 1; ext l
    --> l : Space
    --> ⊢ vv (k - l) * (AA aa 0 k l * bl 1 k * (bl (rad N) l - bl 1 l) - Mq aa 0 k l * (nn k - bl 1 k) * (nn l - bl 1 l) / 2) = …
    simp only [Mq, AA_eq, sub_zero, share_comm yuk l k, bl_rad F le_rfl, nn, gLoss, asq, bl_one F, if_pos h]
    split_ifs with hl
    --> hl : ix ‖l‖ < N  ⊢ (long)
    · push_cast; ring
    --> hl : ¬ix ‖l‖ < N  ⊢ (long)
    · simp [out hl])
  rw [ball_ball, Finset.sum_congr rfl (g := fun i => 4 * π / 3 * ((rad (i + 1) ^ 3 - rad i ^ 3) * (wt i * (occ i - filled i) ^ 2 + cost i)))
    fun i _ => by simp only [Nat.succ_eq_add_one]; ring, ← Finset.mul_sum] at l
  have : 4 * π / 3 * (3 / (4 * π)) = 1 := by field_simp
  rw [(sq_bl_int one_pos).2, loss]; /-> ⊢ 4 * π / 3 * (3 / 10 * kF - 3 / (4 * π) - ∑ i ∈ Finset.range N, (rad (i + 1) ^ 3 - rad i ^ 3) * (wt i * (occ i - filled i) ^ 2 + cost i)) ≤ (kF / 2 * (4 * π / 5 * 1 ^ 5) - …) - … -/ linarith only [l, this]

end HF
end

/-! ## The Schur test for one range of wave vectors -/
noncomputable section
namespace HF
open MeasureTheory Real Set Filter Topology Numerics

def mix (f : ℕ → ℕ) (l : ℕ) : ℕ := (32 - l % 32) * f (l / 32) + l % 32 * f (l / 32 + 1)

def sKind (c a b : ℕ) : ℕ := kind (climbed (sLo c a) (sHi c b)) (climbed (sLo c b) (sHi c a))
def fKind (c a b j : ℕ) : ℕ := if tHi c a (j + 1) < N then sKind c a b else kind 0 0
def fDrop (c e a b j k : ℕ) : ℕ := drops (fKind c a b j) e (climbed (tLo c a (j - 1)) (tHi c b (k + 1))) (climbed (tLo c b (k - 1)) (tHi c a (j + 1)))
/-- Bounds on `16384` times the mask, between two nodes and in the core. -/
def mkF (c e a b j k : ℕ) : ℕ := base (fKind c a b j) e - fDrop c e a b j k
def mkN (c e a b j : ℕ) : ℕ := worst (sKind c a b)
  (kind (climbed (tLo c a (j - 1)) (tHi c b (min (j + 2) (nX c) + 1))) (climbed (tLo c b (j - 1 - 1)) (tHi c a (j + 1)))) e

def entry (c : ℕ) (lev K : ℕ → ℕ → ℕ → ℕ) (a b j k : ℕ) : ℕ :=
  mkF c 0 a b j k * (mix (K j · k) (lev 0 a b) - mix (K j · k) (lev 1 a b)) + mkF c 1 a b j k * mix (K j · k) (lev 1 a b)

/-- What the tables of `schurOk` establish. -/
structure Tab (c : ℕ) (lev K : ℕ → ℕ → ℕ → ℕ) (mass : ℕ → ℕ → ℝ) (Fv top cores : ℕ → ℕ → ℕ) : Prop where
  levs : ∀ e < 2, ∀ a < nR c + 1, ∀ b < nR c + 1, lev e a b = lev e b a ∧ lev e a b < 32 * nL c ∧ tFine c (lev e a b) ≤ tPair c e a b
  W0 : ∀ a < nR c, ∀ j < nX c, ∀ i < 8, 0 < wRad c a i + wAng c a i j
  mass_eq : ∀ b j, mass b j =
    (if b < nR c then (gR c (b + 1) - gR c b) * ∑ i ∈ Finset.range 8, (15 - 2 * (i : ℝ)) / 128 / (wRad c b i + wAng c b i j) else 1 / (winf * gR c (nR c) - mc c (nR c))) +
      if 0 < b then (gR c b - gR c (b - 1)) * ∑ i ∈ Finset.range 8, (2 * (i : ℝ) + 1) / 128 / (wRad c (b - 1) i + wAng c (b - 1) i j) else 0
  le_F : ∀ b < nR c + 1, ∀ j < nX c + 1, (if j < nX c then (gX c (j + 1) - gX c j) * mass b j * (2 * vec c b j + vec c b (j + 1)) / 6 else 0) +
    (if 0 < j then (gX c j - gX c (j - 1)) * mass b (j - 1) * (vec c b (j - 1) + 2 * vec c b j) / 6 else 0) ≤ Fv b j
  le_top : ∀ j < nX c, ∀ b < nR c + 1, ∀ k < nX c, j ≤ k + 2 ∧ k ≤ j + 2 → mass b k * max (vec c b k) (vec c b (k + 1)) ≤ top j b
  le_cores : ∀ j < nX c, ∀ l < nL c + 1, 512 * coreAt c j (tl c l) + 1 / 3 ≤ cores j l
  le_K : ∀ j < nX c + 1, ∀ l < nL c + 1, ∀ k < nX c + 1,
    512 * softK (eps c j) (flat c j k - curved c j k ^ 2 + max (curved c j k + tl c l / 2) 0 ^ 2) ≤ K j l k
  test : ∀ j < nX c + 1, ∀ a < nR c + 1, ∀ i < nX c, i ≤ j → j ≤ i + 1 →
    (∑ b ∈ Finset.range (nR c + 1), (∑ k ∈ Finset.range (nX c + 1), entry c lev K a b j k * Fv b k + top i b *
      (mix (cores i) (lev 0 a b) * mkN c 0 a b i + mix (cores i) (lev 1 a b) * mkN c 1 a b i)) : ℕ) ≤
      536870912 * π * vec c a j

structure Geo (c : ℕ) : Prop where
  n0 : 0 < nR c
  R0 : gR c 0 = 0
  Rn : rad N ≤ gR c (nR c)
  tail : mc c (nR c) < winf * gR c (nR c)
  q0 : 0 ≤ qs c
  q1 : qs c < qs (c + 1)
  f : f1 c ≤ f2 c
  x0 : gX c 0 ≤ f1 c - 1
  x1 : f2 c + 1 < gX c (nX c)
  R : Grid (gR c) (nR c)
  X : Grid (gX c) (nX c)
  m0 : ∀ a < nR c + 1, 0 < mc c a
  e0 : ∀ j < nX c + 1, 0 < eps c j
  room : ∀ j < nX c, (j ≤ 2 ∨ gX c (j - 2) + max (eps c j) (eps c (j + 1)) ≤ gX c j) ∧
    (nX c ≤ j + 3 ∨ gX c (j + 1) + max (eps c j) (eps c (j + 1)) ≤ gX c (j + 3))
  t0 : ∀ l < nL c + 1, 0 < tl c l

/-- `q` is in range `c`, and `c₀` is the position of the angular frame there. -/
structure At (c : ℕ) (q c₀ : ℝ) : Prop extends Geo c where
  ex : ∃ θ : ℝ, 0 ≤ θ ∧ 0 ≤ 1 - θ ∧ q = (1 - θ) * qs c + θ * qs (c + 1) ∧ c₀ = (1 - θ) * f1 c + θ * f2 c

lemma vec_ge (c a j : ℕ) : 1 ≤ vec c a j := by simp [vec]

lemma between {a b x : ℝ} (h : a ≤ x) (k : x ≤ b) : ∃ θ : ℝ, 0 ≤ θ ∧ 0 ≤ 1 - θ ∧ x = (1 - θ) * a + θ * b := by
  obtain ⟨u, v, u0, v0, e, rfl⟩ := Icc_subset_segment (𝕜 := ℝ) ⟨h, k⟩
  exact ⟨v, v0, by linarith, by rw [← e]; simp⟩

lemma tFine_eq (c l : ℕ) : ∃ u : ℝ, 0 ≤ u ∧ 0 < 1 - u ∧ tFine c l = (1 - u) * tl c (l / 32) + u * tl c (l / 32 + 1) ∧
    ∀ f, (mix f l : ℝ) = 32 * ((1 - u) * f (l / 32) + u * f (l / 32 + 1)) := by
  have h : l % 32 < 32 := by omega
  have h' : ((l % 32 : ℕ) : ℝ) < 32 := by exact_mod_cast h
  exact ⟨(l % 32 : ℕ) / 32, by positivity, by linarith, by rw [tFine]; push_cast [h.le]; ring, fun f => by rw [mix]; push_cast [h.le]; /-> f : ℕ → ℕ  ⊢ (32 - ↑(l % 32)) * ↑(f (l / 32)) + ↑(l % 32) * ↑(f (l / 32 + 1)) = 32 * ((1 - ↑(l % 32) / 32) * ↑(f (l / 32)) + ↑(l % 32) / 32 * ↑(f (l / 32 + 1))) -/ ring⟩

lemma clamp_ratio {a b R R' : ℝ} (a0 : 0 < a) (h : 0 < R) (h' : 0 < R') :
    max a (min R b) / max a (min R' b) + max a (min R' b) / max a (min R b) ≤ R / R' + R' / R := by
  wlog l : R ≤ R' generalizing R R'
  --> this : ∀ {R R' : ℝ}, 0 < R → 0 < R' → R ≤ R' → max a (min R b) / max a (min R' b) + max a (min R' b) / max a (min R b) ≤ R / R' + R' / R
  --> l : ¬R ≤ R'
  · linarith [this h' h (le_of_not_ge l)]
  --> l : R ≤ R'
  have x0 : 0 < max a (min R b) := by positivity
  have xy : max a (min R b) ≤ max a (min R' b) := by gcongr
  have r : max a (min R' b) * R ≤ max a (min R b) * R' := by simp only [max_def, min_def]; /-> ⊢ (if a ≤ if R' ≤ b then R' else b then if R' ≤ b then R' else b else a) * R ≤ (if a ≤ if R ≤ b then R else b then if R ≤ b then R else b else a) * R' -/ split_ifs <;> nlinarith
  generalize max a (min R b) = x at *; generalize max a (min R' b) = y at *
  --> x : ℝ;  x0 : 0 < x;  y : ℝ;  xy : x ≤ y;  r : y * R ≤ x * R'  ⊢ x / y + y / x ≤ R / R' + R' / R
  have y0 := x0.trans_le xy
  --> y0 : 0 < y
  have p : 0 ≤ (x * R' - y * R) * (y * R' - x * R) := mul_nonneg (by linarith) (by nlinarith)
  rw [← sub_nonneg]; refine (div_nonneg p (by positivity : 0 ≤ x * y * R * R')).trans_eq ?_
  --> ⊢ (x * R' - y * R) * (y * R' - x * R) / (x * y * R * R') = R / R' + R' / R - (x / y + y / x)
  field_simp; /-> ⊢ (x * R' - y * R) * (R' * y - x * R) = x * y * (R ^ 2 + R' ^ 2) - R' * R * (x ^ 2 + y ^ 2) -/ ring

namespace Geo
variable {c : ℕ} (G : Geo c)
include G

lemma node_pos {a : ℕ} (h : a ≤ nR c) : 0 < node c a := G.R0 ▸ (G.R 0 G.n0).trans_le (G.R.mono (by omega) (max_le h G.n0))

lemma inv_pos' {a : ℕ} (h : a ≤ nR c) : 0 < Numerics.inv c a := by
  have := G.node_pos h; have := G.node_pos (a := a - 1) (by omega); have := G.node_pos (min_le_right (a + 1) _)
  --> this✝¹ : 0 < node c a;  this✝ : 0 < node c (a - 1);  this : 0 < node c (min (a + 1) (nR c))
  unfold Numerics.inv tangent; /-> ⊢ 0 < min (4 * node c (a - 1) / (node c a + node c (a - 1)) ^ 2) (4 * node c (min (a + 1) (nR c)) / (node c a + node c (min (a + 1) (nR c))) ^ 2) -/ positivity

lemma rounding {R : ℝ} (h : 0 < R) : itp (gR c) (nR c) (node c) R = max (gR c 1) (min R (gR c (nR c))) ∧
    itp (gR c) (nR c) (Numerics.inv c) R ≤ 1 / max (gR c 1) (min R (gR c (nR c))) ∧
    0 ≤ itp (gR c) (nR c) (fun a => if a < nR c then Numerics.inv c a else 0) R ∧
    itp (gR c) (nR c) (fun a => if a < nR c then Numerics.inv c a else 0) R ≤ 1 / R := by
  have x0 := G.R0.trans_le h.le
  --> x0 : gR c 0 ≤ R
  have n0 := G.n0
  --> n0 : 0 < nR c
  have e : itp (gR c) (nR c) (node c) R = max (gR c 1) (min R (gR c (nR c))) := by
    rcases (idx_le (gR c) (nR c) R).eq_or_lt with e | l
    --> e : idx (gR c) (nR c) R = nR c
    · rw [min_eq_right (G.R.below x0 e.ge), max_eq_right (G.R.mono n0 le_rfl), itp, e, min_eq_right (by omega), node, max_eq_left n0]; /-> ⊢ (1 - fr (gR c) (nR c) R) * gR c (nR c) + fr (gR c) (nR c) R * gR c (nR c) = gR c (nR c) -/ ring
    --> l : idx (gR c) (nR c) R < nR c
    rw [min_eq_left ((G.R.idx_lt x0 le_rfl).1 l).le]
    --> ⊢ itp (gR c) (nR c) (node c) R = max (gR c 1) R
    rcases Nat.eq_zero_or_pos (idx (gR c) (nR c) R) with e | p
    --> e : idx (gR c) (nR c) R = 0
    · rw [max_eq_left ((G.R.idx_lt x0 n0).1 (by omega)).le, itp, e, min_eq_left n0]; simp [node]; /-> ⊢ (1 - fr (gR c) (nR c) R) * gR c 1 + fr (gR c) (nR c) R * gR c 1 = gR c 1 -/ ring
    --> p : idx (gR c) (nR c) R > 0
    rw [max_eq_right (G.R.below x0 p)]
    --> ⊢ itp (gR c) (nR c) (node c) R = R
    refine Eq.trans ?_ (G.R.itp_self l)
    --> ⊢ itp (gR c) (nR c) (node c) R = itp (gR c) (nR c) (gR c) R
    simp only [itp, node]; /-> ⊢ (1 - fr (gR c) (nR c) R) * gR c (max (idx (gR c) (nR c) R) 1) + fr (gR c) (nR c) R * gR c (max (min (idx (gR c) (nR c) R + 1) (nR c)) 1) = (1 - fr (gR c) (nR c) R) * gR c (idx (gR c) (nR c) R) + fr (gR c) (nR c) R * gR c (min (idx (gR c) (nR c) R + 1) (nR c)) -/ rw [max_eq_left p, max_eq_left (by omega)]
  have i : itp (gR c) (nR c) (Numerics.inv c) R ≤ 1 / itp (gR c) (nR c) (node c) R := by
    obtain ⟨u0, u1⟩ := G.R.fr_mem x0
    --> u0 : 0 ≤ fr (gR c) (nR c) R;  u1 : 0 ≤ 1 - fr (gR c) (nR c) R
    have le := idx_le (gR c) (nR c) R
    --> le : idx (gR c) (nR c) R ≤ nR c
    have p : 0 < itp (gR c) (nR c) (node c) R := e ▸ lt_max_of_lt_left (G.node_pos (Nat.zero_le _))
    rw [le_div_iff₀ p]; unfold itp at p ⊢
    --> p : 0 < (1 - fr (gR c) (nR c) R) * node c (idx (gR c) (nR c) R) + fr (gR c) (nR c) R * node c (min (idx (gR c) (nR c) R + 1) (nR c))
    --> ⊢ ((1 - fr (gR c) (nR c) R) * inv c (idx (gR c) (nR c) R) + fr (gR c) (nR c) R * inv c (min (idx (gR c) (nR c) R + 1) (nR c))) * ((1 - fr (gR c) (nR c) R) * node c (idx (gR c) (nR c) R) + fr (gR c) (nR c) R * node c (min (idx (gR c) (nR c) R + 1) (nR c))) ≤ 1
    generalize idx (gR c) (nR c) R = a at le p; generalize fr (gR c) (nR c) R = u at u0 u1 p
    --> a : ℕ;  le : a ≤ nR c;  u : ℝ;  u0 : 0 ≤ u;  u1 : 0 ≤ 1 - u
    --> p : 0 < (1 - u) * node c a + u * node c (min (a + 1) (nR c))
    --> ⊢ ((1 - u) * inv c a + u * inv c (min (a + 1) (nR c))) * ((1 - u) * node c a + u * node c (min (a + 1) (nR c))) ≤ 1
    have a1 : Numerics.inv c a ≤ tangent (node c a) (node c (min (a + 1) (nR c))) := min_le_right _ _
    have a2 : Numerics.inv c (min (a + 1) (nR c)) ≤ tangent (node c (min (a + 1) (nR c))) (node c a) := by
      rcases le.eq_or_lt with e | l
      --> e : a = nR c
      · rwa [show min (a + 1) (nR c) = a by omega] at a1 ⊢
      --> l : a < nR c
      · rw [min_eq_left l]; /-> ⊢ inv c (a + 1) ≤ tangent (node c (a + 1)) (node c a) -/ exact min_le_left _ _
    have x0 := G.node_pos le; have y0 := G.node_pos (min_le_right (a + 1) _)
    --> x0 : 0 < node c a;  y0 : 0 < node c (min (a + 1) (nR c))
    grw [a1, a2]; unfold tangent
    --> ⊢ ((1 - u) * (4 * node c (min (a + 1) (nR c)) / (node c a + node c (min (a + 1) (nR c))) ^ 2) + u * (4 * node c a / (node c (min (a + 1) (nR c)) + node c a) ^ 2)) * … ≤ 1
    generalize node c a = x at x0; generalize node c (min (a + 1) (nR c)) = y at y0
    --> x : ℝ;  x0 : 0 < x;  y : ℝ;  y0 : 0 < y
    --> ⊢ ((1 - u) * (4 * y / (x + y) ^ 2) + u * (4 * x / (y + x) ^ 2)) * ((1 - u) * x + u * y) ≤ 1
    rw [add_comm y x, ← sub_nonneg]; refine (sq_nonneg ((x - y) * (1 - 2 * u) / (x + y))).trans_eq ?_
    --> ⊢ ((x - y) * (1 - 2 * u) / (x + y)) ^ 2 = 1 - ((1 - u) * (4 * y / (x + y) ^ 2) + u * (4 * x / (x + y) ^ 2)) * ((1 - u) * x + u * y)
    field_simp; /-> ⊢ (x - y) ^ 2 * (1 - 2 * u) ^ 2 = (x + y) ^ 2 - 4 * (y * (1 - u) + x * u) * (x * (1 - u) + y * u) -/ ring
  rw [e] at i
  --> i : itp (gR c) (nR c) (inv c) R ≤ 1 / max (gR c 1) (min R (gR c (nR c)))
  refine ⟨e, i, G.R.const_le_itp x0 fun a ha => by have := G.inv_pos' ha.2.2; positivity, ?_⟩
  --> ⊢ itp (gR c) (nR c) (fun a => if a < nR c then inv c a else 0) R ≤ 1 / R
  rcases (idx_le (gR c) (nR c) R).eq_or_lt with e | l
  --> e : idx (gR c) (nR c) R = nR c
  · exact G.R.itp_le_const x0 fun a ha => by rw [if_neg (by have := ha.1; omega)]; /-> a : ℕ;  ha : Adj (gR c) (nR c) R a  ⊢ 0 ≤ 1 / R -/ positivity
  --> l : idx (gR c) (nR c) R < nR c
  refine (G.R.itp_le x0 fun a ha => ?_).trans (i.trans (one_div_le_one_div_of_le h (le_max_of_le_right (le_min le_rfl ((G.R.idx_lt x0 le_rfl).1 l).le))))
  --> a : ℕ;  ha : Adj (gR c) (nR c) R a  ⊢ (if a < nR c then inv c a else 0) ≤ inv c a
  split_ifs; /-> h✝ : a < nR c  ⊢ inv c a ≤ inv c a -/ exacts [le_rfl, (G.inv_pos' ha.2.2).le]

lemma mc_pos (R : ℝ) : 0 < mc c (idx (gR c) (nR c) R) := G.m0 _ (Nat.lt_succ_of_le (idx_le _ _ _))

lemma jensen (e : ℕ) {R R' : ℝ} (h : 0 < R) (h' : 0 < R') : itp (gR c) (nR c) (fun a => itp (gR c) (nR c) (tPair c e a) R') R ≤
    R / R' + R' / R - 2 + min (mc c (idx (gR c) (nR c) R)) (mc c (idx (gR c) (nR c) R')) ^ 2 + e * (yuk ^ 2 / (R * R')) := by
  have m {R a} (ha : Adj (gR c) (nR c) R a) : 0 ≤ min (mc c a) (mc c (a - 1)) ∧ min (mc c a) (mc c (a - 1)) ≤ mc c (idx (gR c) (nR c) R) := by
    unfold Adj at ha
    --> ha : idx (gR c) (nR c) R ≤ a ∧ a ≤ idx (gR c) (nR c) R + 1 ∧ a ≤ nR c
    refine ⟨le_min (G.m0 _ (by omega)).le (G.m0 _ (by omega)).le, ?_⟩
    --> ⊢ min (mc c a) (mc c (a - 1)) ≤ mc c (idx (gR c) (nR c) R)
    obtain e | e : idx (gR c) (nR c) R = a ∨ idx (gR c) (nR c) R = a - 1 := by omega
    all_goals simp [e]
  obtain ⟨a1, a2, a3, a4⟩ := G.rounding h
  --> a1 : itp (gR c) (nR c) (node c) R = max (gR c 1) (min R (gR c (nR c)))
  --> a2 : itp (gR c) (nR c) (inv c) R ≤ 1 / max (gR c 1) (min R (gR c (nR c)))
  --> a3 : 0 ≤ itp (gR c) (nR c) (fun a => if a < nR c then inv c a else 0) R
  --> a4 : itp (gR c) (nR c) (fun a => if a < nR c then inv c a else 0) R ≤ 1 / R
  obtain ⟨b1, b2, b3, b4⟩ := G.rounding h'
  --> b1 : itp (gR c) (nR c) (node c) R' = max (gR c 1) (min R' (gR c (nR c)))
  --> b2 : itp (gR c) (nR c) (inv c) R' ≤ 1 / max (gR c 1) (min R' (gR c (nR c)))
  --> b3 : 0 ≤ itp (gR c) (nR c) (fun a => if a < nR c then inv c a else 0) R'
  --> b4 : itp (gR c) (nR c) (fun a => if a < nR c then inv c a else 0) R' ≤ 1 / R'
  have g1 : 0 < gR c 1 := G.node_pos (Nat.zero_le _)
  set μ := min (mc c (idx (gR c) (nR c) R)) (mc c (idx (gR c) (nR c) R'))
  --> ⊢ … ≤ R / R' + R' / R - 2 + μ ^ 2 + ↑e * (yuk ^ 2 / (R * R'))
  set v := fun a => if a < nR c then Numerics.inv c a else 0
  calc _ ≤ itp (gR c) (nR c) (fun a => itp (gR c) (nR c) (fun b => node c a * Numerics.inv c b + node c b * Numerics.inv c a - 2 + μ ^ 2 + e * yuk ^ 2 * v a * v b) R') R :=
        G.R.itp_le (G.R0.trans_le h.le) fun a ha => G.R.itp_le (G.R0.trans_le h'.le) fun b hb =>
          add_le_add (add_le_add le_rfl (pow_le_pow_left₀ (le_min (m ha).1 (m hb).1) (min_le_min (m ha).2 (m hb).2) 2)) le_rfl
    _ = itp (gR c) (nR c) (node c) R * itp (gR c) (nR c) (Numerics.inv c) R' + itp (gR c) (nR c) (node c) R' * itp (gR c) (nR c) (Numerics.inv c) R - 2 + μ ^ 2 +
          e * yuk ^ 2 * (itp (gR c) (nR c) v R * itp (gR c) (nR c) v R') := by simp only [itp]; ring
    _ ≤ _ := by grw [a1, b1, a2, b2, a4, b4, ← clamp_ratio (b := gR c (nR c)) g1 h h']; apply le_of_eq; /-> ⊢ max (gR c 1) (min R (gR c (nR c))) * (1 / max (gR c 1) (min R' (gR c (nR c)))) + max (gR c 1) (min R' (gR c (nR c))) * (1 / max (gR c 1) (min R (gR c (nR c)))) - 2 + μ ^ 2 + ↑e * yuk ^ 2 * (1 / R * (1 / R')) = max (gR c 1) (min R (gR c (nR c))) / max (gR c 1) (min R' (gR c (nR c))) + max (gR c 1) (min R' (gR c (nR c))) / max (gR c 1) (min R (gR c (nR c))) - 2 + μ ^ 2 + ↑e * (yuk ^ 2 / (R * R')) -/ ring

lemma tFine_pos {l : ℕ} (h : l < 32 * nL c) : 0 < tFine c l := by
  obtain ⟨u, u0, u1, e, -⟩ := tFine_eq c l
  --> u : ℝ;  u0 : 0 ≤ u;  u1 : 0 < 1 - u;  e : tFine c l = (1 - u) * tl c (l / 32) + u * tl c (l / 32 + 1)
  have := G.t0 (l / 32) (by omega); have := G.t0 (l / 32 + 1) (by omega)
  --> this✝ : 0 < tl c (l / 32);  this : 0 < tl c (l / 32 + 1)
  rw [e]; /-> ⊢ 0 < (1 - u) * tl c (l / 32) + u * tl c (l / 32 + 1) -/ positivity
end Geo

lemma up_le (y : ℝ) : up y ≤ N := by unfold up; dsimp only; split_ifs with h; /-> h : seek y 0 8192 < N ∧ y < rsq (seek y 0 8192 + 1)  ⊢ seek y 0 8192 ≤ N -/ exacts [h.1.le, le_rfl]
lemma sHi_le (c a : ℕ) : sHi c a ≤ N := by unfold sHi; split_ifs; /-> h✝ : a < nR c  ⊢ up (gR c (a + 1) ^ 2) ≤ N -/ exacts [up_le _, le_rfl]
lemma tHi_le (c a j : ℕ) : tHi c a j ≤ N := by unfold tHi; split_ifs; /-> h✝ : a < nR c  ⊢ up (rhoHi c (gR c (a - 1)) (gR c (a + 1)) (gX c (min j (nX c)))) ≤ N -/ exacts [up_le _, le_rfl]

section
variable (F : Facts)
include F

lemma down_le {y r : ℝ} (r0 : 0 ≤ r) (h : y ≤ r ^ 2) : down y ≤ ix r := by
  unfold down; dsimp only; split_ifs with k
  --> k : seek y 0 8192 ≤ N ∧ rsq (seek y 0 8192) < y  ⊢ seek y 0 8192 ≤ ix r
  · exact ((radGrid F).le_idx (rad0 F r0) k.1).2 ((le_abs_self _).trans (abs_le_of_sq_le_sq (k.2.le.trans h) r0))
  --> k : ¬(seek y 0 8192 ≤ N ∧ rsq (seek y 0 8192) < y)  ⊢ 0 ≤ ix r
  · exact Nat.zero_le _

lemma le_up {y r : ℝ} (r0 : 0 ≤ r) (h : r ^ 2 ≤ y) : ix r ≤ up y := by
  unfold up; dsimp only; split_ifs with k
  --> k : seek y 0 8192 < N ∧ y < rsq (seek y 0 8192 + 1)  ⊢ ix r ≤ seek y 0 8192
  · exact Nat.le_of_lt_succ ((ix_lt F r0 k.1).2 (lt_of_pow_lt_pow_left₀ 2 (rad_nonneg F k.1) (h.trans_lt k.2)))
  --> k : ¬(seek y 0 8192 < N ∧ y < rsq (seek y 0 8192 + 1))  ⊢ ix r ≤ N
  · exact ix_le r

lemma wmin_le {y z r : ℝ} (r0 : 0 ≤ r) (h : y ≤ r ^ 2) (k : r ^ 2 ≤ z) : wmin y z ≤ ww r := by
  have := down_le F r0 h; have := le_up F r0 k
  --> this✝ : down y ≤ ix r;  this : ix r ≤ up z
  exact (wt_le F (ix_le r) (by omega)).trans (wt_le_ww F r0)

lemma climbed_mono {i i' j j' : ℕ} (h : i ≤ i') (hi : i' ≤ N) (k : j' ≤ j) (hj : j ≤ N) : climbed i j ≤ climbed i' j' := by
  have := chain (f := T1) (fun k _ _ => (F.2.1 k (by omega)).2.1) h
  --> this : T1 i ≤ T1 i'
  have := chain (f := T2) (fun k _ _ => (F.2.1 k (by omega)).2.2) k
  --> this : T2 j' ≤ T2 j
  unfold climbed cls; /-> ⊢ (∑ i_1 ∈ Finset.range NS, if riseAt i_1 ≤ T1 i - T2 j then 1 else 0) ≤ ∑ i ∈ Finset.range NS, if riseAt i ≤ T1 i' - T2 j' then 1 else 0 -/ exact Finset.sum_le_sum fun _ _ => by split_ifs <;> omega

/-- The tables bound the mask inside two boxes. -/
lemma masks {c a b j k k' s t s' t' e : ℕ} (he : e < 2) (h1 : sLo c a ≤ s ∧ s ≤ sHi c a) (h2 : sLo c b ≤ s' ∧ s' ≤ sHi c b)
    (h3 : tLo c a (j - 1) ≤ t ∧ t ≤ tHi c a (j + 1)) (h4 : tLo c b (k' - 1) ≤ t' ∧ t' ≤ tHi c b (k + 1)) :
    16384 * Mi e s t s' t' + drops (fKind c a b j) e (climbed (tLo c a (j - 1)) (tHi c b (k + 1))) (climbed (tLo c b (k' - 1)) (tHi c a (j + 1))) ≤ base (fKind c a b j) e ∧
    16384 * Mi e s t s' t' ≤ worst (sKind c a b) (kind (climbed (tLo c a (j - 1)) (tHi c b (k + 1))) (climbed (tLo c b (k' - 1)) (tHi c a (j + 1)))) e := by
  obtain ⟨-, -, P, Q, -⟩ := F.2.2.2.2.2.2.2.2
  --> P : ∀ i < N + 1, ∀ j < N + 1, (climbed i j + climbed j i = NS ∨ i = N ∧ climbed i j + climbed j i = 0) ∧ ∀ e < 2, amp e i j = val e (climbed i j)
  --> Q : ∀ i < NS + 1, ∀ j < NS + 1, ∀ k < NS + 1, ∀ l < NS + 1, ¬(i ≤ k ∧ j ≤ l ∧ (k + l = NS ∨ k + l = 0)) ∨ ∀ e < 2, ∀ u < NS + 1, ∀ v < NS + 1, (¬(u + v = NS ∨ i + j + u + v = 0) ∨ 16384 + drops (kind i j) e u v ≤ base (kind i j) e + (val e k * val e u + val e l * val e v)) ∧ (¬(u + v = NS ∨ u + v = 0) ∨ ∀ x < u + 1, ∀ y < v + 1, 16384 ≤ worst (kind i j) (kind x y) e + (val e k * val e u + val e l * val e v))
  have n1 := h1.2.trans (sHi_le _ _); have n2 := h2.2.trans (sHi_le _ _); have n3 := h3.2.trans (tHi_le _ _ _); have n4 := h4.2.trans (tHi_le _ _ _)
  --> n1 : s ≤ N;  n2 : s' ≤ N;  n3 : t ≤ N;  n4 : t' ≤ N
  have m1 := climbed_mono F h1.1 n1 h2.2 (sHi_le _ _); have m2 := climbed_mono F h2.1 n2 h1.2 (sHi_le _ _)
  --> m1 : climbed (sLo c a) (sHi c b) ≤ climbed s s';  m2 : climbed (sLo c b) (sHi c a) ≤ climbed s' s
  have m3 := climbed_mono F h3.1 n3 h4.2 (tHi_le _ _ _); have m4 := climbed_mono F h4.1 n4 h3.2 (tHi_le _ _ _)
  --> m3 : climbed (tLo c a (j - 1)) (tHi c b (k + 1)) ≤ climbed t t'
  --> m4 : climbed (tLo c b (k' - 1)) (tHi c a (j + 1)) ≤ climbed t' t
  replace P {i j} (hi : i ≤ N) (hj : j ≤ N) := P i (Nat.lt_succ_of_le hi) j (Nat.lt_succ_of_le hj)
  --> P : ∀ {i j : ℕ}, i ≤ N → j ≤ N → …
  have p1 := (P n1 n2).1; have p2 := (P n3 n4).1
  --> p1 : climbed s s' + climbed s' s = NS ∨ s = N ∧ climbed s s' + climbed s' s = 0
  --> p2 : climbed t t' + climbed t' t = NS ∨ t = N ∧ climbed t t' + climbed t' t = 0
  rw [Mi, (P n1 n2).2 e he, (P n2 n1).2 e he, (P n3 n4).2 e he, (P n4 n3).2 e he]
  --> ⊢ 16384 * (1 - (↑(val e (climbed s s')) * ↑(val e (climbed t t')) + ↑(val e (climbed s' s)) * ↑(val e (climbed t' t))) / 16384) + … ≤ ↑(base (fKind c a b j) e) ∧ 16384 * (1 - (↑(val e (climbed s s')) * ↑(val e (climbed t t')) + ↑(val e (climbed s' s)) * ↑(val e (climbed t' t))) / 16384) ≤ …
  replace Q {i j} (hi : i ≤ climbed s s') (hj : j ≤ climbed s' s) :=
    (Q i (by omega) j (by omega) (climbed s s') (by omega) (climbed s' s) (by omega)).resolve_left (by omega) e he (climbed t t') (by omega) (climbed t' t) (by omega)
  constructor
  --> ⊢ 16384 * (1 - (↑(val e (climbed s s')) * ↑(val e (climbed t t')) + ↑(val e (climbed s' s)) * ↑(val e (climbed t' t))) / 16384) + ↑(drops (fKind c a b j) e (climbed (tLo c a (j - 1)) (tHi c b (k + 1))) (climbed (tLo c b (k' - 1)) (tHi c a (j + 1)))) ≤ ↑(base (fKind c a b j) e)
  · have d : drops (fKind c a b j) e (climbed (tLo c a (j - 1)) (tHi c b (k + 1))) (climbed (tLo c b (k' - 1)) (tHi c a (j + 1))) ≤
        drops (fKind c a b j) e (climbed t t') (climbed t' t) :=
      add_le_add (Finset.sum_le_sum_of_subset (Finset.range_mono m3)) (Finset.sum_le_sum_of_subset (Finset.range_mono m4))
    have : 16384 + drops (fKind c a b j) e (climbed t t') (climbed t' t) ≤
        base (fKind c a b j) e + (val e (climbed s s') * val e (climbed t t') + val e (climbed s' s) * val e (climbed t' t)) := by
      unfold fKind; split_ifs
      --> h✝ : tHi c a (j + 1) < N
      --> ⊢ 16384 + drops (sKind c a b) e (climbed t t') (climbed t' t) ≤ base (sKind c a b) e + …
      exacts [(Q m1 m2).1.resolve_left (by omega), (Q (Nat.zero_le _) (Nat.zero_le _)).1.resolve_left (by omega)]
    rify at d this; /-> d : ↑(drops (fKind c a b j) e … …) ≤ ↑(drops (fKind c a b j) e (climbed t t') (climbed t' t));  this : 16384 + ↑(drops (fKind c a b j) e (climbed t t') (climbed t' t)) ≤ ↑(base (fKind c a b j) e) + (↑(val e (climbed s s')) * ↑(val e (climbed t t')) + ↑(val e (climbed s' s)) * ↑(val e (climbed t' t))) -/ linarith only [d, this]
  --> ⊢ 16384 * (1 - (↑(val e (climbed s s')) * ↑(val e (climbed t t')) + ↑(val e (climbed s' s)) * ↑(val e (climbed t' t))) / 16384) ≤ ↑(worst (sKind c a b) (kind (climbed (tLo c a (j - 1)) (tHi c b (k + 1))) (climbed (tLo c b (k' - 1)) (tHi c a (j + 1)))) e)
  · have := (Q m1 m2).2.resolve_left (by omega) _ (Nat.lt_succ_of_le m3) _ (Nat.lt_succ_of_le m4)
    --> this : 16384 ≤ worst (kind (climbed (sLo c a) (sHi c b)) (climbed (sLo c b) (sHi c a))) (kind (climbed (tLo c a (j - 1)) (tHi c b (k + 1))) (climbed (tLo c b (k' - 1)) (tHi c a (j + 1)))) e + (val e (climbed s s') * val e (climbed t t') + val e (climbed s' s) * val e (climbed t' t))
    rify at this; unfold sKind; /-> this : 16384 ≤ ↑(worst … … e) + (↑(val e (climbed s s')) * ↑(val e (climbed t t')) + ↑(val e (climbed s' s)) * ↑(val e (climbed t' t)))  ⊢ … ≤ ↑(worst (kind (climbed (sLo c a) (sHi c b)) (climbed (sLo c b) (sHi c a))) … e) -/ linarith only [this]
end

lemma cast_sub_ge (a b : ℕ) : (a : ℝ) - b ≤ (a - b : ℕ) := sub_le_iff_le_add.2 (by exact_mod_cast (by omega : a ≤ a - b + b))

/-- The weight that is left after the radial core of the kernel has taken its share. -/
def left (c : ℕ) (q R u : ℝ) : ℝ := ww R + ww √(corner R q u) - R * mc c (idx (gR c) (nR c) R)
def Mr (e : ℕ) (q : ℝ) (x z : ℝ × ℝ) : ℝ := Mi e (ix x.1) (ix √(corner x.1 q x.2)) (ix z.1) (ix √(corner z.1 q z.2))

namespace At
variable {c : ℕ} {q c₀ R R' u u' : ℝ} (A : At c q c₀)
include A

lemma frame : 0 ≤ q ∧ f1 c ≤ c₀ ∧ c₀ ≤ f2 c := by
  obtain ⟨θ, a, b, rfl, rfl⟩ := A.ex
  --> θ : ℝ;  a : 0 ≤ θ;  b : 0 ≤ 1 - θ
  --> A : At c ((1 - θ) * qs c + θ * qs (c + 1)) ((1 - θ) * f1 c + θ * f2 c)
  --> ⊢ 0 ≤ (1 - θ) * qs c + θ * qs (c + 1) ∧ f1 c ≤ (1 - θ) * f1 c + θ * f2 c ∧ (1 - θ) * f1 c + θ * f2 c ≤ f2 c
  have := A.f; have := A.q0; have := A.q1
  --> this✝¹ : f1 c ≤ f2 c;  this✝ : 0 ≤ qs c;  this : qs c < qs (c + 1)
  refine ⟨?_, ?_, ?_⟩ <;> nlinarith

lemma low (hu : u ∈ Icc (-1 : ℝ) 1) : gX c 0 ≤ c₀ - u := by linarith [A.x0, A.frame.2.1, hu.2]
lemma high (hu : u ∈ Icc (-1 : ℝ) 1) : idx (gX c) (nX c) (c₀ - u) < nX c := (A.X.idx_lt (A.low hu) le_rfl).2 (by linarith [A.x1, A.frame.2.2, hu.1])

lemma rho {R₁ R₂ : ℝ} {i j : ℕ} (R0 : 0 ≤ R) (h1 : R₁ ≤ R) (h2 : R ≤ R₂) (hu : u ∈ Icc (-1 : ℝ) 1) (hi : i ≤ idx (gX c) (nX c) (c₀ - u))
    (hj : idx (gX c) (nX c) (c₀ - u) < j) (jn : j ≤ nX c) :
    rhoLo c R₁ R₂ (gX c i) ≤ √(corner R q u) ^ 2 ∧ √(corner R q u) ^ 2 ≤ rhoHi c R₁ R₂ (gX c j) := by
  have x1 := A.X.below (A.low hu) hi
  --> x1 : gX c i ≤ c₀ - u
  have x2 := (A.X.idx_lt (A.low hu) jn).1 hj
  --> x2 : c₀ - u < gX c j
  have qR := mul_nonneg A.frame.1 R0
  --> qR : 0 ≤ q * R
  rw [sq_sqrt (by unfold corner; /-> ⊢ 0 ≤ R * (R - (q + q) * u) + q * q -/ nlinarith only [qR, hu.2, sq_nonneg (R - q)])]
  --> ⊢ rhoLo c R₁ R₂ (gX c i) ≤ corner R q u ∧ corner R q u ≤ rhoHi c R₁ R₂ (gX c j)
  have c1 : corner R q (c₀ - gX c i) ≤ corner R q u := by unfold corner; /-> ⊢ R * (R - (q + q) * (c₀ - gX c i)) + q * q ≤ R * (R - (q + q) * u) + q * q -/ nlinarith only [qR, x1]
  have c2 : corner R q u ≤ corner R q (c₀ - gX c j) := by unfold corner; /-> ⊢ R * (R - (q + q) * u) + q * q ≤ R * (R - (q + q) * (c₀ - gX c j)) + q * q -/ nlinarith only [qR, x2]
  obtain ⟨θ, θ0, θ1, eq, ec⟩ := A.ex
  --> θ : ℝ;  θ0 : 0 ≤ θ;  θ1 : 0 ≤ 1 - θ;  eq : q = (1 - θ) * qs c + θ * qs (c + 1)
  --> ec : c₀ = (1 - θ) * f1 c + θ * f2 c
  obtain ⟨τ, τ0, τ1, eR⟩ := between h1 h2
  --> τ : ℝ;  τ0 : 0 ≤ τ;  τ1 : 0 ≤ 1 - τ;  eR : R = (1 - τ) * R₁ + τ * R₂
  have e (x) : corner R q (c₀ - x) = (1 - θ) * ((1 - τ) * corner R₁ (qs c) (f1 c - x) + τ * corner R₂ (qs c) (f1 c - x)) +
      θ * ((1 - τ) * corner R₁ (qs (c + 1)) (f2 c - x) + τ * corner R₂ (qs (c + 1)) (f2 c - x)) -
      τ * (1 - τ) * (R₂ - R₁) ^ 2 - θ * (1 - θ) * (qs (c + 1) - qs c) ^ 2 + θ * (1 - θ) * (2 * R * (qs (c + 1) - qs c) * (f2 c - f1 c)) := by
    rw [eq, ec, eR]; unfold corner; ring
  have dq := sub_nonneg.2 A.q1.le; have df := sub_nonneg.2 A.f
  --> dq : 0 ≤ qs (c + 1) - qs c;  df : 0 ≤ f2 c - f1 c
  have v (x : ℝ) : x * (1 - x) ≤ 1 / 4 := by linarith [sq_nonneg (x - 1 / 2)]
  have lo {x : ℝ} (a b : ℝ) (p : 0 ≤ x) (p' : 0 ≤ 1 - x) : min a b ≤ (1 - x) * a + x * b := Convex.min_le_combo a b p' p (by ring)
  have hi {x : ℝ} (a b : ℝ) (p : 0 ≤ x) (p' : 0 ≤ 1 - x) : (1 - x) * a + x * b ≤ max a b := Convex.combo_le_max a b p' p (by ring)
  constructor
  --> ⊢ rhoLo c R₁ R₂ (gX c i) ≤ corner R q u
  · refine le_trans ?_ c1
    --> ⊢ rhoLo c R₁ R₂ (gX c i) ≤ corner R q (c₀ - gX c i)
    grw [e, ← lo _ _ τ0 τ1, ← lo _ _ τ0 τ1, ← lo _ _ θ0 θ1, rhoLo]
    linarith only [mul_le_mul_of_nonneg_right (v τ) (sq_nonneg (R₂ - R₁)), mul_le_mul_of_nonneg_right (v θ) (sq_nonneg (qs (c + 1) - qs c)),
      (by positivity : 0 ≤ θ * (1 - θ) * (2 * R * (qs (c + 1) - qs c) * (f2 c - f1 c)))]
  --> ⊢ corner R q u ≤ rhoHi c R₁ R₂ (gX c j)
  · refine c2.trans ?_
    --> ⊢ corner R q (c₀ - gX c j) ≤ rhoHi c R₁ R₂ (gX c j)
    grw [e, hi _ _ τ0 τ1, hi _ _ τ0 τ1, hi _ _ θ0 θ1, rhoHi]
    have : θ * (1 - θ) * (2 * R * (qs (c + 1) - qs c) * (f2 c - f1 c)) ≤ 1 / 4 * (2 * R₂ * (qs (c + 1) - qs c) * (f2 c - f1 c)) := by grw [v θ, h2]
    linarith only [this, (by positivity : 0 ≤ τ * (1 - τ) * (R₂ - R₁) ^ 2 + θ * (1 - θ) * (qs (c + 1) - qs c) ^ 2)]

variable (F : Facts)
include F

lemma shells {a k k' : ℕ} (R0 : 0 < R) (ha : Adj (gR c) (nR c) R a) (hu : u ∈ Icc (-1 : ℝ) 1) (h1 : k' - 1 ≤ idx (gX c) (nX c) (c₀ - u))
    (h2 : idx (gX c) (nX c) (c₀ - u) ≤ k) :
    (sLo c a ≤ ix R ∧ ix R ≤ sHi c a) ∧ tLo c a (k' - 1) ≤ ix √(corner R q u) ∧ ix √(corner R q u) ≤ tHi c a (k + 1) := by
  have x0 := A.R0.trans_le R0.le
  --> x0 : gR c 0 ≤ R
  unfold Adj at ha
  --> ha : idx (gR c) (nR c) R ≤ a ∧ a ≤ idx (gR c) (nR c) R + 1 ∧ a ≤ nR c
  have r1 : gR c (a - 1) ≤ R := A.R.below x0 (by omega)
  have s : sLo c a ≤ ix R := down_le F R0.le (pow_le_pow_left₀ (A.R0 ▸ A.R.mono (Nat.zero_le _) (by omega)) r1 2)
  unfold sHi tLo tHi; split_ifs with l
  --> l : a < nR c
  --> ⊢ (sLo c a ≤ ix R ∧ ix R ≤ up (gR c (a + 1) ^ 2)) ∧ down (rhoLo c (gR c (a - 1)) (gR c (a + 1)) (gX c (k' - 1))) ≤ ix √(corner R q u) ∧ ix √(corner R q u) ≤ up (rhoHi c (gR c (a - 1)) (gR c (a + 1)) (gX c (min (k + 1) (nX c))))
  · have r2 := ((A.R.idx_lt x0 l).1 (by omega)).le
    --> r2 : R ≤ gR c a.succ
    have := A.high hu
    --> this : idx (gX c) (nX c) (c₀ - u) < nX c
    have r := A.rho R0.le r1 r2 hu h1 (by omega) (min_le_right (k + 1) _)
    --> r : rhoLo c (gR c (a - 1)) (gR c a.succ) (gX c (k' - 1)) ≤ √(corner R q u) ^ 2 ∧ √(corner R q u) ^ 2 ≤ rhoHi c (gR c (a - 1)) (gR c a.succ) (gX c (min (k + 1) (nX c)))
    exact ⟨⟨s, le_up F R0.le (by gcongr)⟩, down_le F (sqrt_nonneg _) r.1, le_up F (sqrt_nonneg _) r.2⟩
  --> l : ¬a < nR c  ⊢ (sLo c a ≤ ix R ∧ ix R ≤ N) ∧ 0 ≤ ix √(corner R q u) ∧ ix √(corner R q u) ≤ N
  · exact ⟨⟨s, ix_le _⟩, Nat.zero_le _, ix_le _⟩

lemma Mr_le {a b j e : ℕ} (he : e < 2) (R0 : 0 < R) (ha : Adj (gR c) (nR c) R a) (hu : u ∈ Icc (-1 : ℝ) 1) (R0' : 0 < R') (hb : Adj (gR c) (nR c) R' b)
    (hu' : u' ∈ Icc (-1 : ℝ) 1) (hj : Adj (gX c) (nX c) (c₀ - u) j) :
    (∀ k, Adj (gX c) (nX c) (c₀ - u') k → Mr e q (R, u) (R', u') ≤ mkF c e a b j k / 16384) ∧
    (j ≤ idx (gX c) (nX c) (c₀ - u') + 2 ∧ idx (gX c) (nX c) (c₀ - u') ≤ j + 2 → Mr e q (R, u) (R', u') ≤ mkN c e a b j / 16384) := by
  have x := A.shells F (k' := j) R0 ha hu (by have := hj.2.1; omega) hj.1
  --> x : (sLo c a ≤ ix R ∧ ix R ≤ sHi c a) ∧ tLo c a (j - 1) ≤ ix √(corner R q u) ∧ ix √(corner R q u) ≤ tHi c a (j + 1)
  have := A.high hu'
  --> this : idx (gX c) (nX c) (c₀ - u') < nX c
  refine ⟨fun k hk => ?_, fun h => ?_⟩ <;> rw [le_div_iff₀' (by norm_num)]
  --> k : ℕ;  hk : Adj (gX c) (nX c) (c₀ - u') k  ⊢ 16384 * Mr e q (R, u) (R', u') ≤ ↑(mkF c e a b j k)
  · have y := A.shells F (k' := k) R0' hb hu' (by have := hk.2.1; omega) hk.1
    --> y : (sLo c b ≤ ix R' ∧ ix R' ≤ sHi c b) ∧ tLo c b (k - 1) ≤ ix √(corner R' q u') ∧ ix √(corner R' q u') ≤ tHi c b (k + 1)
    exact (le_sub_iff_add_le.2 (masks F he x.1 y.1 x.2 y.2).1).trans (cast_sub_ge _ _)
  --> h : j ≤ idx (gX c) (nX c) (c₀ - u') + 2 ∧ idx (gX c) (nX c) (c₀ - u') ≤ j + 2
  --> ⊢ 16384 * Mr e q (R, u) (R', u') ≤ ↑(mkN c e a b j)
  · have y := A.shells F (k' := j - 1) (k := min (j + 2) (nX c)) R0' hb hu' (by omega) (by omega)
    --> y : (sLo c b ≤ ix R' ∧ ix R' ≤ sHi c b) ∧ tLo c b (j - 1 - 1) ≤ ix √(corner R' q u') ∧ ix √(corner R' q u') ≤ tHi c b (min (j + 2) (nX c) + 1)
    exact (masks F he x.1 y.1 x.2 y.2).2

variable {lev K : ℕ → ℕ → ℕ → ℕ} {mass : ℕ → ℕ → ℝ} {Fv top cores : ℕ → ℕ → ℕ} (T : Tab c lev K mass Fv top cores)
include T

lemma masses (hu : u ∈ Icc (-1 : ℝ) 1) : (∀ R, 0 < R → 0 < left c q R u) ∧
    ∀ b ≤ nR c, IntLe (volume.restrict (Ioi 0)) (fun R => hat (gR c) (nR c) b R / left c q R u) (mass b (idx (gX c) (nX c) (c₀ - u))) := by
  have gn : 0 < gR c (nR c) := by linarith [A.Rn, one_le_rad F]
  simp only [T.mass_eq]
  --> ⊢ … ∧ ∀ b ≤ nR c, IntLe (volume.restrict (Ioi 0)) … ((if b < nR c then (gR c (b + 1) - gR c b) * ∑ i ∈ Finset.range 8, (15 - 2 * ↑i) / 128 / (wRad c b i + wAng c b i (idx (gX c) (nX c) (c₀ - u))) else 1 / (winf * gR c (nR c) - mc c (nR c))) + if 0 < b then (gR c b - gR c (b - 1)) * ∑ i ∈ Finset.range 8, (2 * ↑i + 1) / 128 / (wRad c (b - 1) i + wAng c (b - 1) i (idx (gX c) (nX c) (c₀ - u))) else 0)
  refine A.R.outer_int (W := fun a i => wRad c a i + wAng c a i (idx (gX c) (nX c) (c₀ - u))) A.R0 gn (fun a ha => T.W0 a ha _ (A.high hu))
    (sub_pos.2 A.tail) (fun R R0 a ha e i hi (h1 : subR c a i ≤ R) (h2 : R ≤ subR c a (i + 1)) => ?_) fun R h => ?_
  --> R : ℝ;  R0 : 0 < R;  a : ℕ;  ha : a < nR c;  e : idx (gR c) (nR c) R = a;  i : ℕ;  hi : i < 8
  --> h1 : subR c a i ≤ R;  h2 : R ≤ subR c a (i + 1)
  --> ⊢ wRad c a i + wAng c a i (idx (gX c) (nX c) (c₀ - u)) ≤ left c q R u
  · have r := A.rho R0.le h1 h2 hu le_rfl (Nat.lt_add_one _) (A.high hu)
    --> r : rhoLo c (subR c a i) (subR c a (i + 1)) (gX c (idx (gX c) (nX c) (c₀ - u))) ≤ √(corner R q u) ^ 2 ∧ √(corner R q u) ^ 2 ≤ rhoHi c (subR c a i) (subR c a (i + 1)) (gX c (idx (gX c) (nX c) (c₀ - u) + 1))
    have p : 0 ≤ subR c a i := by
      have := A.R0 ▸ A.R.mono (Nat.zero_le a) ha.le; have := sub_pos.2 (A.R a ha)
      --> this✝ : 0 ≤ gR c a;  this : 0 < gR c (a + 1) - gR c a
      unfold subR; /-> ⊢ 0 ≤ gR c a + ↑i / 8 * (gR c (a + 1) - gR c a) -/ positivity
    simp only [wRad, wAng, left, e]
    --> ⊢ wmin (subR c a i ^ 2) (subR c a (i + 1) ^ 2) - subR c a (i + 1) * mc c a + wmin (rhoLo c (subR c a i) (subR c a (i + 1)) (gX c (idx (gX c) (nX c) (c₀ - u)))) (rhoHi c (subR c a i) (subR c a (i + 1)) (gX c (idx (gX c) (nX c) (c₀ - u) + 1))) ≤ ww R + ww √(corner R q u) - R * mc c a
    linarith only [wmin_le F (sqrt_nonneg _) r.1 r.2, wmin_le F R0.le (pow_le_pow_left₀ p h1 2) (pow_le_pow_left₀ R0.le h2 2),
      mul_le_mul_of_nonneg_right h2 (A.m0 a (by omega)).le]
  --> R : ℝ;  h : gR c (nR c) ≤ R
  --> ⊢ (winf * gR c (nR c) - mc c (nR c)) / gR c (nR c) * R ^ 2 ≤ left c q R u
  have R0 := gn.trans_le h
  --> R0 : 0 < R
  have := A.m0 _ (Nat.lt_add_one _)
  --> this : 0 < mc c (nR c)
  rw [left, (idx_le _ _ _).antisymm ((A.R.le_idx (A.R0.trans_le R0.le) le_rfl).2 h), ww_tail F (A.Rn.trans h), div_mul_eq_mul_div, div_le_iff₀ gn]
  --> ⊢ (winf * gR c (nR c) - mc c (nR c)) * R ^ 2 ≤ (winf * R ^ 2 + ww √(corner R q u) - R * mc c (nR c)) * gR c (nR c)
  linarith only [mul_nonneg (ww_nonneg F (sqrt_nonneg (corner R q u))) gn.le, mul_le_mul_of_nonneg_left h (mul_pos R0 this).le]

lemma mass_nonneg {b j : ℕ} (hb : b ≤ nR c) (hj : j < nX c) : 0 ≤ mass b j := by
  rw [T.mass_eq]; apply add_nonneg <;> split_ifs with h
  --> h : b < nR c
  --> ⊢ 0 ≤ (gR c (b + 1) - gR c b) * ∑ i ∈ Finset.range 8, (15 - 2 * ↑i) / 128 / (wRad c b i + wAng c b i j)
  · refine mul_nonneg (sub_pos.2 (A.R b h)).le (Finset.sum_nonneg fun i hi => div_nonneg ?_ (T.W0 b h j hj i (Finset.mem_range.1 hi)).le)
    --> i : ℕ;  hi : i ∈ Finset.range 8  ⊢ 0 ≤ (15 - 2 * ↑i) / 128
    have : (i : ℝ) ≤ 7 := by exact_mod_cast Finset.mem_range_succ_iff.1 hi
    linarith
  --> h : ¬b < nR c  ⊢ 0 ≤ 1 / (winf * gR c (nR c) - mc c (nR c))
  · exact (one_div_pos.2 (sub_pos.2 A.tail)).le
  --> h : 0 < b
  --> ⊢ 0 ≤ (gR c b - gR c (b - 1)) * ∑ i ∈ Finset.range 8, (2 * ↑i + 1) / 128 / (wRad c (b - 1) i + wAng c (b - 1) i j)
  · exact mul_nonneg (sub_nonneg.2 (A.R.mono (by omega) hb)) (Finset.sum_nonneg fun i hi =>
      div_nonneg (by positivity) (T.W0 _ (by omega) j hj i (Finset.mem_range.1 hi)).le)
  --> h : ¬0 < b  ⊢ 0 ≤ 0
  · rfl

lemma kernel (hu : u ∈ Icc (-1 : ℝ) 1) {i l : ℕ} (hi : idx (gX c) (nX c) (c₀ - u) = i) (hl : l < 32 * nL c) :
    ∃ ν : ℝ → ℝ, Measurable ν ∧ (∀ x, 0 ≤ ν x) ∧ IntLe volume ν (mix (cores i) l / 16384) ∧ ∀ u' ∈ Icc (-1 : ℝ) 1,
      kk (tFine c l) u u' ≤ itp (gX c) (nX c) (fun j => itp (gX c) (nX c) (fun k => mix (K j · k) l / 16384) (c₀ - u')) (c₀ - u) +
        (if i ≤ idx (gX c) (nX c) (c₀ - u') + 2 ∧ idx (gX c) (nX c) (c₀ - u') ≤ i + 2 then 1 else 0) * ν u' := by
  have one {l} (hl : l < nL c + 1) : ∃ ν : ℝ → ℝ, Measurable ν ∧ (∀ x, 0 ≤ ν x) ∧ IntLe volume ν (cores i l / 512) ∧ ∀ u' ∈ Icc (-1 : ℝ) 1,
      kk (tl c l) u u' ≤ itp (gX c) (nX c) (fun j => itp (gX c) (nX c) (fun k => K j l k / 512) (c₀ - u')) (c₀ - u) +
        (if i ≤ idx (gX c) (nX c) (c₀ - u') + 2 ∧ idx (gX c) (nX c) (c₀ - u') ≤ i + 2 then 1 else 0) * ν u' := by
    obtain ⟨ν, m, p, I, H⟩ := split A.X A.frame.2.1 A.frame.2.2 A.x0 A.x1 hu (A.t0 l hl) A.e0 A.room hi (v := spread c) (S := curved c) (fun _ => rfl) fun _ _ => rfl
    --> ν : ℝ → ℝ;  m : Measurable ν;  p : ∀ (x : ℝ), 0 ≤ ν x
    --> I : IntLe volume ν (coreK (max (eps c i) (eps c (i + 1))) (max ((1 - max ((f2 c - gX c i) ^ 2) ((f1 c - gX c (i + 1)) ^ 2)) * (tl c l + tl c l ^ 2 / 4)) (tl c l ^ 2 / 4)))
    --> H : ∀ c' ∈ Icc (-1) 1, kk (tl c l) u c' ≤ itp (gX c) (nX c) (fun j => itp (gX c) (nX c) (fun k => softK (eps c j) ((gX c j - gX c k) ^ 2 - spread c j - spread c k - curved c j k ^ 2 + max (curved c j k + tl c l / 2) 0 ^ 2)) (c₀ - c')) (c₀ - u) + if i ≤ idx (gX c) (nX c) (c₀ - c') + 2 ∧ idx (gX c) (nX c) (c₀ - c') ≤ i + 2 then ν c' else 0
    refine ⟨ν, m, p, IntLe.le (A := coreAt c i (tl c l)) I (by linarith [T.le_cores i (hi ▸ A.high hu) l hl]), fun u' hu' => (H u' hu').trans ?_⟩
    --> u' : ℝ;  hu' : u' ∈ Icc (-1) 1  ⊢ (long)
    refine add_le_add (A.X.itp_le (A.low hu) fun j hj => A.X.itp_le (A.low hu') fun k hk => ?_) (boole_mul _ _).ge
    --> j : ℕ;  hj : Adj (gX c) (nX c) (c₀ - u) j;  k : ℕ;  hk : Adj (gX c) (nX c) (c₀ - u') k
    --> ⊢ softK (eps c j) ((gX c j - gX c k) ^ 2 - spread c j - spread c k - curved c j k ^ 2 + max (curved c j k + tl c l / 2) 0 ^ 2) ≤ ↑(K j l k) / 512
    exact (le_div_iff₀' (by norm_num)).2 (T.le_K j (Nat.lt_succ_of_le hj.2.2) l hl k (Nat.lt_succ_of_le hk.2.2))
  obtain ⟨θ, θ0, θ1, et, em⟩ := tFine_eq c l
  --> θ : ℝ;  θ0 : 0 ≤ θ;  θ1 : 0 < 1 - θ;  et : tFine c l = (1 - θ) * tl c (l / 32) + θ * tl c (l / 32 + 1)
  --> em : ∀ (f : ℕ → ℕ), ↑(mix f l) = 32 * ((1 - θ) * ↑(f (l / 32)) + θ * ↑(f (l / 32 + 1)))
  have l0 : l / 32 < nL c + 1 := by omega
  have l1 : l / 32 + 1 < nL c + 1 := by omega
  obtain ⟨ν, m, p, I, H⟩ := one l0
  --> ν : ℝ → ℝ;  m : Measurable ν;  p : ∀ (x : ℝ), 0 ≤ ν x;  I : IntLe volume ν (↑(cores i (l / 32)) / 512)
  --> H : ∀ u' ∈ Icc (-1) 1, kk (tl c (l / 32)) u u' ≤ itp (gX c) (nX c) (fun j => itp (gX c) (nX c) (fun k => ↑(K j (l / 32) k) / 512) (c₀ - u')) (c₀ - u) + (if i ≤ idx (gX c) (nX c) (c₀ - u') + 2 ∧ idx (gX c) (nX c) (c₀ - u') ≤ i + 2 then 1 else 0) * ν u'
  obtain ⟨ν', m', p', I', H'⟩ := one l1
  --> ν' : ℝ → ℝ;  m' : Measurable ν';  p' : ∀ (x : ℝ), 0 ≤ ν' x
  --> I' : IntLe volume ν' (↑(cores i (l / 32 + 1)) / 512)
  --> H' : ∀ u' ∈ Icc (-1) 1, kk (tl c (l / 32 + 1)) u u' ≤ itp (gX c) (nX c) (fun j => itp (gX c) (nX c) (fun k => ↑(K j (l / 32 + 1) k) / 512) (c₀ - u')) (c₀ - u) + (if i ≤ idx (gX c) (nX c) (c₀ - u') + 2 ∧ idx (gX c) (nX c) (c₀ - u') ≤ i + 2 then 1 else 0) * ν' u'
  refine ⟨fun x => (1 - θ) * ν x + θ * ν' x, by fun_prop, fun x => by have := p x; have := p' x; /-> x : ℝ;  this✝ : 0 ≤ ν x;  this : 0 ≤ ν' x  ⊢ 0 ≤ (fun x => (1 - θ) * ν x + θ * ν' x) x -/ positivity,
    ((I.mul θ1.le).add (I'.mul θ0) (by fun_prop)).le (le_of_eq (by rw [em]; ring)), fun u' hu' => ?_⟩
  --> u' : ℝ;  hu' : u' ∈ Icc (-1) 1
  --> ⊢ kk (tFine c l) u u' ≤ … + … * (fun x => (1 - θ) * ν x + θ * ν' x) u'
  grw [et, kk_convex (A.t0 _ l0) (A.t0 _ l1) θ0 θ1 hu hu', H u' hu', H' u' hu']
  apply le_of_eq; simp only [itp, em]; ring

lemma row {a b i : ℕ} (R0 : 0 < R) (ha : Adj (gR c) (nR c) R a) (hu : u ∈ Icc (-1 : ℝ) 1) (hi : idx (gX c) (nX c) (c₀ - u) = i) (hb : b < nR c + 1) :
    ∃ f, IntLe (volume.restrict (Ioo (-1) 1)) f (itp (gX c) (nX c) (fun j => (∑ k ∈ Finset.range (nX c + 1), entry c lev K a b j k * Fv b k + top i b *
      (mix (cores i) (lev 0 a b) * mkN c 0 a b i + mix (cores i) (lev 1 a b) * mkN c 1 a b i) : ℕ)) (c₀ - u) / 16384 ^ 2) ∧
      ∀ u' ∈ Icc (-1 : ℝ) 1, IntLe (volume.restrict (Ioi 0)) (fun R' => itp (gX c) (nX c) (vec c b) (c₀ - u') *
        (Mr 0 q (R, u) (R', u') * kk (tFine c (lev 0 a b)) u u' + (Mr 1 q (R, u) (R', u') - Mr 0 q (R, u) (R', u')) * kk (tFine c (lev 1 a b)) u u') *
          (hat (gR c) (nR c) b R' / left c q R' u')) (f u') := by
  have iJ : i < nX c := hi ▸ A.high hu
  have bn := Nat.le_of_lt_succ hb
  --> bn : b ≤ nR c
  obtain ⟨ν, m, p, I, H⟩ := A.kernel F T hu hi (T.levs 0 two_pos a (Nat.lt_succ_of_le ha.2.2) b hb).2.1
  --> ν : ℝ → ℝ;  m : Measurable ν;  p : ∀ (x : ℝ), 0 ≤ ν x
  --> I : IntLe volume ν (↑(mix (cores i) (lev 0 a b)) / 16384)
  --> H : ∀ u' ∈ Icc (-1) 1, kk (tFine c (lev 0 a b)) u u' ≤ itp (gX c) (nX c) (fun j => itp (gX c) (nX c) (fun k => ↑(mix (fun x => K j x k) (lev 0 a b)) / 16384) (c₀ - u')) (c₀ - u) + (if i ≤ idx (gX c) (nX c) (c₀ - u') + 2 ∧ idx (gX c) (nX c) (c₀ - u') ≤ i + 2 then 1 else 0) * ν u'
  obtain ⟨ν', m', p', I', H'⟩ := A.kernel F T hu hi (T.levs 1 one_lt_two a (Nat.lt_succ_of_le ha.2.2) b hb).2.1
  --> ν' : ℝ → ℝ;  m' : Measurable ν';  p' : ∀ (x : ℝ), 0 ≤ ν' x
  --> I' : IntLe volume ν' (↑(mix (cores i) (lev 1 a b)) / 16384)
  --> H' : ∀ u' ∈ Icc (-1) 1, kk (tFine c (lev 1 a b)) u u' ≤ itp (gX c) (nX c) (fun j => itp (gX c) (nX c) (fun k => ↑(mix (fun x => K j x k) (lev 1 a b)) / 16384) (c₀ - u')) (c₀ - u) + (if i ≤ idx (gX c) (nX c) (c₀ - u') + 2 ∧ idx (gX c) (nX c) (c₀ - u') ≤ i + 2 then 1 else 0) * ν' u'
  set E : ℕ → ℝ := fun k => itp (gX c) (nX c) (fun j => entry c lev K a b j k / 16384 ^ 2) (c₀ - u) with hE
  set M : ℕ → ℝ := fun e => mkN c e a b i / 16384 with hM
  have M0 (e) : 0 ≤ M e := by positivity
  have E0 (k) : 0 ≤ E k := A.X.const_le_itp (A.low hu) fun _ _ => by positivity
  have v0 (j) := zero_le_one.trans (vec_ge c b j)
  --> v0 : ∀ (j : ℕ), 0 ≤ vec c b j
  have n0 (x) : 0 ≤ M 0 * ν x + M 1 * ν' x := by have := p x; have := p' x; /-> this✝ : 0 ≤ ν x;  this : 0 ≤ ν' x -/ positivity
  refine ⟨fun u' => itp (gX c) (nX c) (vec c b) (c₀ - u') * (itp (gX c) (nX c) E (c₀ - u') +
    (if i ≤ idx (gX c) (nX c) (c₀ - u') + 2 ∧ idx (gX c) (nX c) (c₀ - u') ≤ i + 2 then 1 else 0) * (M 0 * ν u' + M 1 * ν' u')) *
      mass b (idx (gX c) (nX c) (c₀ - u')), ?_, fun u' hu' => ?_⟩
  · have i1 := (A.X.inner_int (A := E) (D := vec c b) (m := mass b) (fun k _ => E0 k) v0 fun j => A.mass_nonneg F T bn).le
      (Finset.sum_le_sum fun k hk => mul_le_mul_of_nonneg_left (T.le_F b hb k (Finset.mem_range.1 hk)) (E0 k))
    --> i1 : IntLe (volume.restrict (Ioo (gX c 0) (gX c (nX c)))) (fun x => itp (gX c) (nX c) E x * (mass b (idx (gX c) (nX c) x) * itp (gX c) (nX c) (vec c b) x)) (∑ i ∈ Finset.range (nX c + 1), E i * ↑(Fv b i))
    --> ⊢ (long)
    have i2 := ((I.mul (M0 0)).add (I'.mul (M0 1)) (by fun_prop)).mul (Nat.cast_nonneg (top i b))
    --> i2 : IntLe volume (fun x => ↑(top i b) * (M 0 * ν x + M 1 * ν' x)) (↑(top i b) * (M 0 * (↑(mix (cores i) (lev 0 a b)) / 16384) + M 1 * (↑(mix (cores i) (lev 1 a b)) / 16384)))
    --> ⊢ (long)
    have j1 : IntLe (volume.restrict (Ioo (-1) 1)) (fun u' => itp (gX c) (nX c) E (c₀ - u') * (mass b (idx (gX c) (nX c) (c₀ - u')) * itp (gX c) (nX c) (vec c b) (c₀ - u'))) _ :=
      ⟨i1.1, le_trans (by
        --> ⊢ ∫⁻ (x : ℝ) in Ioo (-1) 1, ENNReal.ofReal ((fun u' => itp (gX c) (nX c) E (c₀ - u') * (mass b (idx (gX c) (nX c) (c₀ - u')) * …)) x) ≤ ∫⁻ (x : ℝ) in Ioo (gX c 0) (gX c (nX c)), ENNReal.ofReal ((fun x => itp (gX c) (nX c) E x * (mass b (idx (gX c) (nX c) x) * itp (gX c) (nX c) (vec c b) x)) x)
        rw [← (Measure.measurePreserving_sub_left volume c₀).setLIntegral_comp_preimage_emb (measurableEmbedding_subLeft c₀) _ (Ioo (gX c 0) _)]
        --> ⊢ … ≤ ∫⁻ (a : ℝ) in (fun t => c₀ - t) ⁻¹' Ioo (gX c 0) (gX c (nX c)), ENNReal.ofReal (… (c₀ - a))
        exact lintegral_mono_set fun x hx => ⟨by linarith [hx.2, A.x0, A.frame.2.1], by linarith [hx.1, A.x1, A.frame.2.2]⟩) i1.2⟩
    --> j1 : IntLe (volume.restrict (Ioo (-1) 1)) (fun u' => itp (gX c) (nX c) E (c₀ - u') * (mass b (idx (gX c) (nX c) (c₀ - u')) * itp (gX c) (nX c) (vec c b) (c₀ - u'))) (∑ i ∈ Finset.range (nX c + 1), E i * ↑(Fv b i))
    --> ⊢ (long)
    refine ((IntLe.add ⟨i2.1, (setLIntegral_le_lintegral _ _).trans i2.2⟩ j1 (by fun_prop)).monoOn measurableSet_Ioo fun u' hu' => ?_).le (le_of_eq ?_)
    --> u' : ℝ;  hu' : u' ∈ Ioo (-1) 1
    --> ⊢ … * (itp (gX c) (nX c) E (c₀ - u') + (if i ≤ idx (gX c) (nX c) (c₀ - u') + 2 ∧ idx (gX c) (nX c) (c₀ - u') ≤ i + 2 then 1 else 0) * (M 0 * ν u' + M 1 * ν' u')) * mass b (idx (gX c) (nX c) (c₀ - u')) ≤ ↑(top i b) * (M 0 * ν u' + M 1 * ν' u') + itp (gX c) (nX c) E (c₀ - u') * (mass b (idx (gX c) (nX c) (c₀ - u')) * itp (gX c) (nX c) (vec c b) (c₀ - u'))
    · have hu' := Ioo_subset_Icc_self hu'
      --> hu' : u' ∈ Icc (-1) 1
      split_ifs with h
      --> h : i ≤ idx (gX c) (nX c) (c₀ - u') + 2 ∧ idx (gX c) (nX c) (c₀ - u') ≤ i + 2
      --> ⊢ … * (itp (gX c) (nX c) E (c₀ - u') + 1 * (M 0 * ν u' + M 1 * ν' u')) * … ≤ …
      · have : mass b (idx (gX c) (nX c) (c₀ - u')) * itp (gX c) (nX c) (vec c b) (c₀ - u') ≤ top i b :=
          (mul_le_mul_of_nonneg_left (A.X.itp_le_const (A.low hu') fun k hk => by
            --> k : ℕ;  hk : Adj (gX c) (nX c) (c₀ - u') k
            --> ⊢ vec c b k ≤ max (vec c b (idx (gX c) (nX c) (c₀ - u'))) (vec c b (idx (gX c) (nX c) (c₀ - u') + 1))
            obtain e | e : k = idx (gX c) (nX c) (c₀ - u') ∨ k = idx (gX c) (nX c) (c₀ - u') + 1 := by unfold Adj at hk; /-> hk : idx (gX c) (nX c) (c₀ - u') ≤ k ∧ k ≤ idx (gX c) (nX c) (c₀ - u') + 1 ∧ k ≤ nX c -/ omega
            all_goals simp [e]) (A.mass_nonneg F T bn (A.high hu'))).trans (T.le_top i iJ b hb _ (A.high hu') h)
        linarith only [mul_le_mul_of_nonneg_right this (n0 u')]
      --> h : ¬(i ≤ idx (gX c) (nX c) (c₀ - u') + 2 ∧ idx (gX c) (nX c) (c₀ - u') ≤ i + 2)
      --> ⊢ … * (itp (gX c) (nX c) E (c₀ - u') + 0 * (M 0 * ν u' + M 1 * ν' u')) * … ≤ …
      · linarith only [mul_nonneg (Nat.cast_nonneg (top i b)) (n0 u')]
    --> ⊢ ↑(top i b) * (M 0 * (↑(mix (cores i) (lev 0 a b)) / 16384) + M 1 * (↑(mix (cores i) (lev 1 a b)) / 16384)) + ∑ i ∈ Finset.range (nX c + 1), E i * ↑(Fv b i) = … / 16384 ^ 2
    · simp only [hE, hM, itp, add_mul, Finset.sum_add_distrib, mul_assoc, div_mul_eq_mul_div, ← Finset.mul_sum, ← Finset.sum_div]
      push_cast; ring
  --> u' : ℝ;  hu' : u' ∈ Icc (-1) 1
  --> ⊢ IntLe (volume.restrict (Ioi 0)) … ((fun u' => itp (gX c) (nX c) (vec c b) (c₀ - u') * (itp (gX c) (nX c) E (c₀ - u') + (if i ≤ idx (gX c) (nX c) (c₀ - u') + 2 ∧ idx (gX c) (nX c) (c₀ - u') ≤ i + 2 then 1 else 0) * (M 0 * ν u' + M 1 * ν' u')) * mass b (idx (gX c) (nX c) (c₀ - u'))) u')
  have D0 := A.X.const_le_itp (A.low hu') fun j _ => v0 j
  --> D0 : 0 ≤ itp (gX c) (nX c) (vec c b) (c₀ - u')
  have := A.X.const_le_itp (A.low hu') fun k _ => E0 k
  --> this : 0 ≤ itp (gX c) (nX c) E (c₀ - u')
  have := n0 u'
  --> this : 0 ≤ M 0 * ν u' + M 1 * ν' u'
  refine (((A.masses F T hu').2 b bn).mul (by positivity)).monoOn measurableSet_Ioi fun R' (R0' : 0 < R') => ?_
  --> R' : ℝ;  R0' : 0 < R'  ⊢ … ≤ … * (hat (gR c) (nR c) b R' / left c q R' u')
  by_cases z : hat (gR c) (nR c) b R' = 0
  --> z : hat (gR c) (nR c) b R' = 0
  · simp [z]
  --> z : ¬hat (gR c) (nR c) b R' = 0
  refine mul_le_mul_of_nonneg_right (mul_le_mul_of_nonneg_left ?_ D0)
    (div_nonneg (A.R.const_le_itp (A.R0.trans_le R0'.le) fun _ _ => by positivity) ((A.masses F T hu').1 R' R0').le)
  --> ⊢ … + … ≤ itp (gX c) (nX c) E (c₀ - u') + …
  have le {j e} (he : e < 2) := A.Mr_le F (j := j) he R0 ha hu R0' (adj_of_hat z) hu'
  --> le : ∀ {j e : ℕ}, e < 2 → Adj (gX c) (nX c) (c₀ - u) j → (∀ (k : ℕ), Adj (gX c) (nX c) (c₀ - u') k → Mr e q (R, u) (R', u') ≤ ↑(mkF c e a b j k) / 16384) ∧ (j ≤ idx (gX c) (nX c) (c₀ - u') + 2 ∧ idx (gX c) (nX c) (c₀ - u') ≤ j + 2 → Mr e q (R, u) (R', u') ≤ ↑(mkN c e a b j) / 16384)
  obtain ⟨a0, a1, -⟩ : 0 ≤ Mr 0 q (R, u) (R', u') ∧ Mr 0 q (R, u) (R', u') ≤ Mr 1 q (R, u) (R', u') ∧ _ := Mi_range F (ix_le _) (ix_le _) (ix_le _) (ix_le _)
  --> a0 : 0 ≤ Mr 0 q (R, u) (R', u');  a1 : Mr 0 q (R, u) (R', u') ≤ Mr 1 q (R, u) (R', u')
  have le0 {j} := @le j 0 two_pos; have le1 {j} := @le j 1 one_lt_two
  --> le0 : ∀ {j : ℕ}, Adj (gX c) (nX c) (c₀ - u) j → (∀ (k : ℕ), Adj (gX c) (nX c) (c₀ - u') k → Mr 0 q (R, u) (R', u') ≤ ↑(mkF c 0 a b j k) / 16384) ∧ (j ≤ idx (gX c) (nX c) (c₀ - u') + 2 ∧ idx (gX c) (nX c) (c₀ - u') ≤ j + 2 → Mr 0 q (R, u) (R', u') ≤ ↑(mkN c 0 a b j) / 16384)
  --> le1 : ∀ {j : ℕ}, Adj (gX c) (nX c) (c₀ - u) j → (∀ (k : ℕ), Adj (gX c) (nX c) (c₀ - u') k → Mr 1 q (R, u) (R', u') ≤ ↑(mkF c 1 a b j k) / 16384) ∧ (j ≤ idx (gX c) (nX c) (c₀ - u') + 2 ∧ idx (gX c) (nX c) (c₀ - u') ≤ j + 2 → Mr 1 q (R, u) (R', u') ≤ ↑(mkN c 1 a b j) / 16384)
  generalize Mr 0 q (R, u) (R', u') = α at a0 a1 le0; generalize Mr 1 q (R, u) (R', u') = β at a1 le1
  --> α : ℝ;  a0 : 0 ≤ α
  --> le0 : ∀ {j : ℕ}, Adj (gX c) (nX c) (c₀ - u) j → (∀ (k : ℕ), Adj (gX c) (nX c) (c₀ - u') k → α ≤ ↑(mkF c 0 a b j k) / 16384) ∧ (… → α ≤ ↑(mkN c 0 a b j) / 16384)
  --> β : ℝ;  a1 : α ≤ β
  --> le1 : ∀ {j : ℕ}, Adj (gX c) (nX c) (c₀ - u) j → (∀ (k : ℕ), Adj (gX c) (nX c) (c₀ - u') k → β ≤ ↑(mkF c 1 a b j k) / 16384) ∧ (… → β ≤ ↑(mkN c 1 a b j) / 16384)
  --> ⊢ α * kk (tFine c (lev 0 a b)) u u' + (β - α) * kk (tFine c (lev 1 a b)) u u' ≤ …
  refine (add_le_add (mul_le_mul_of_nonneg_left (H u' hu') a0) (mul_le_mul_of_nonneg_left (H' u' hu') (sub_nonneg.2 a1))).trans ?_
  rw [mul_add, mul_add (β - α), add_add_add_comm]
  refine add_le_add (Eq.trans_le ?_ (A.X.itp_le (A.low hu') fun k hk => A.X.itp_le (A.low hu)
    (f := fun j => (α * (mix (K j · k) (lev 0 a b) - mix (K j · k) (lev 1 a b)) + β * mix (K j · k) (lev 1 a b)) / 16384) fun j hj => ?_)) ?_
  · simp only [itp]; ring
  --> k : ℕ;  hk : Adj (gX c) (nX c) (c₀ - u') k;  j : ℕ;  hj : Adj (gX c) (nX c) (c₀ - u) j
  --> ⊢ (α * (↑(mix (fun x => K j x k) (lev 0 a b)) - ↑(mix (fun x => K j x k) (lev 1 a b))) + β * ↑(mix (fun x => K j x k) (lev 1 a b))) / 16384 ≤ ↑(entry c lev K a b j k) / 16384 ^ 2
  · grw [cast_sub_ge, (le0 hj).1 k hk, (le1 hj).1 k hk]
    --> ⊢ (↑(mkF c 0 a b j k) / 16384 * ↑(mix (fun x => K j x k) (lev 0 a b) - mix (fun x => K j x k) (lev 1 a b)) + ↑(mkF c 1 a b j k) / 16384 * …) / 16384 ≤ …
    apply le_of_eq; simp only [entry, Nat.cast_add, Nat.cast_mul]; /-> ⊢ … = (↑(mkF c 0 a b j k) * ↑(mix (fun x => K j x k) (lev 0 a b) - mix (fun x => K j x k) (lev 1 a b)) + ↑(mkF c 1 a b j k) * ↑(mix (fun x => K j x k) (lev 1 a b))) / 16384 ^ 2 -/ ring
  --> ⊢ α * (… * ν u') + (β - α) * ((if i ≤ idx (gX c) (nX c) (c₀ - u') + 2 ∧ idx (gX c) (nX c) (c₀ - u') ≤ i + 2 then 1 else 0) * ν' u') ≤ (if i ≤ idx (gX c) (nX c) (c₀ - u') + 2 ∧ idx (gX c) (nX c) (c₀ - u') ≤ i + 2 then 1 else 0) * (M 0 * ν u' + M 1 * ν' u')
  split_ifs with h
  swap; /-> h : ¬(i ≤ idx (gX c) (nX c) (c₀ - u') + 2 ∧ idx (gX c) (nX c) (c₀ - u') ≤ i + 2)  ⊢ α * (0 * ν u') + (β - α) * (0 * ν' u') ≤ 0 * (M 0 * ν u' + M 1 * ν' u') -/ simp
  --> h : i ≤ idx (gX c) (nX c) (c₀ - u') + 2 ∧ idx (gX c) (nX c) (c₀ - u') ≤ i + 2
  --> ⊢ α * (1 * ν u') + (β - α) * (1 * ν' u') ≤ 1 * (M 0 * ν u' + M 1 * ν' u')
  have hj : Adj (gX c) (nX c) (c₀ - u) i := by unfold Adj; /-> ⊢ idx (gX c) (nX c) (c₀ - u) ≤ i ∧ i ≤ idx (gX c) (nX c) (c₀ - u) + 1 ∧ i ≤ nX c -/ omega
  simp only [one_mul]
  --> ⊢ α * ν u' + (β - α) * ν' u' ≤ M 0 * ν u' + M 1 * ν' u'
  exact add_le_add (mul_le_mul_of_nonneg_right ((le0 hj).2 h) (p _))
    (mul_le_mul_of_nonneg_right ((sub_le_self _ a0).trans ((le1 hj).2 h)) (p' _))

theorem op : OpLe (Mq aa (ax q)) fun k => ww ‖k‖ + ww ‖k - ax q‖ := by
  have mM (e) : Measurable (Function.uncurry (Mr e q)) := (measurable_of_countable fun z : ℕ × ℕ × ℕ × ℕ => Mi e z.1 z.2.1 z.2.2.1 z.2.2.2).comp
    (f := fun z : (ℝ × ℝ) × ℝ × ℝ => (ix z.1.1, ix √(corner z.1.1 q z.1.2), ix z.2.1, ix √(corner z.2.1 q z.2.2))) (by unfold corner; /-> e : ℕ  ⊢ Measurable fun z => (ix z.1.1, ix √(z.1.1 * (z.1.1 - (q + q) * z.1.2) + q * q), ix z.2.1, ix √(z.2.1 * (z.2.1 - (q + q) * z.2.2) + q * q)) -/ fun_prop)
  have mm := comp_idx_meas (gR c) (mc c) (nR c)
  --> mm : Measurable fun x => mc c (idx (gR c) (nR c) x)
  have L (e) (he : e < 2) (a) (ha : a ∈ Finset.range (nR c + 1)) (b) (hb : b ∈ Finset.range (nR c + 1)) :=
    T.levs e he a (Finset.mem_range.1 ha) b (Finset.mem_range.1 hb)
  --> L : ∀ e < 2, ∀ a ∈ Finset.range (nR c + 1), ∀ b ∈ Finset.range (nR c + 1), lev e a b = lev e b a ∧ lev e a b < 32 * nL c ∧ tFine c (lev e a b) ≤ tPair c e a b
  refine (fun r => ?_ : _ → OpLe (Mq aa (ax q)) fun k => ww ‖k‖ + ww ‖k - ax q‖) <| reduce (s := Finset.range (nR c + 1)) (φ := hat (gR c) (nR c)) (D := fun a u => itp (gX c) (nX c) (vec c a) (c₀ - u))
    (t := fun e a b => tFine c (lev e a b)) (y := yuk) (V := left c q) (A := Mr 0 q) (B := fun x z => Mr 1 q x z - Mr 0 q x z)
    (fun a => itp_meas _ _ _) (fun a => by fun_prop) mm (Measurable.sub (by unfold corner; fun_prop) (measurable_fst.mul (mm.comp measurable_fst))) (mM 0) ((mM 1).sub (mM 0))
    (fun R R0 a => A.R.const_le_itp (A.R0.trans_le R0.le) fun _ _ => by positivity) (fun R => by simpa [itp] using sum_hat (gR c) (fun _ => 1) (nR c) R)
    (fun a u hu => one_pos.trans_le (A.X.const_le_itp (A.low hu) fun j _ => vec_ge c a j)) A.mc_pos (fun R R0 u hu => (A.masses F T hu).1 R R0)
    (fun x z => by
      --> x z : ℝ × ℝ
      --> ⊢ Mr 0 q x z = Mr 0 q z x ∧ Mr 1 q x z - Mr 0 q x z = Mr 1 q z x - Mr 0 q z x ∧ 0 ≤ Mr 0 q x z ∧ 0 ≤ Mr 1 q x z - Mr 0 q x z ∧ Mr 0 q x z + (Mr 1 q x z - Mr 0 q x z) ≤ 1
      have s (e) : Mr e q x z = Mr e q z x := by unfold Mr Mi; /-> ⊢ 1 - (↑(amp e (ix x.1) (ix z.1)) * ↑(amp e (ix √(corner x.1 q x.2)) (ix √(corner z.1 q z.2))) + ↑(amp e (ix z.1) (ix x.1)) * ↑(amp e (ix √(corner z.1 q z.2)) (ix √(corner x.1 q x.2)))) / 16384 = 1 - (↑(amp e (ix z.1) (ix x.1)) * ↑(amp e (ix √(corner z.1 q z.2)) (ix √(corner x.1 q x.2))) + ↑(amp e (ix x.1) (ix z.1)) * ↑(amp e (ix √(corner x.1 q x.2)) (ix √(corner z.1 q z.2)))) / 16384 -/ ring
      obtain ⟨a0, a1, a2⟩ : 0 ≤ Mr 0 q x z ∧ Mr 0 q x z ≤ Mr 1 q x z ∧ Mr 1 q x z ≤ 1 := Mi_range F (ix_le _) (ix_le _) (ix_le _) (ix_le _)
      exact ⟨s 0, by rw [s 0, s 1], a0, by linarith, by linarith⟩)
    (fun e he a ha b hb => A.tFine_pos (L e he a ha b hb).2.1) (fun e he a ha b hb => by rw [(L e he a ha b hb).1])
    (fun e he R R' h h' => by
      --> e : ℕ;  he : e < 2;  R R' : ℝ;  h : 0 < R;  h' : 0 < R'
      --> ⊢ ∑ a ∈ Finset.range (nR c + 1), hat (gR c) (nR c) a R * ∑ b ∈ Finset.range (nR c + 1), hat (gR c) (nR c) b R' * tFine c (lev e a b) ≤ R / R' + R' / R - 2 + min (mc c (idx (gR c) (nR c) R)) (mc c (idx (gR c) (nR c) R')) ^ 2 + ↑e * (yuk ^ 2 / (R * R'))
      simp only [sum_hat]
      --> ⊢ itp (gR c) (nR c) (fun a => itp (gR c) (nR c) (fun a_1 => tFine c (lev e a a_1)) R') R ≤ …
      exact (A.R.itp_le (A.R0.trans_le h.le) fun a ha => A.R.itp_le (A.R0.trans_le h'.le) fun b hb =>
        (T.levs e he a (Nat.lt_succ_of_le ha.2.2) b (Nat.lt_succ_of_le hb.2.2)).2.2).trans (A.jensen e h h'))
    fun R R0 u hu a ha z => ⟨_, ?_, fun b hb => A.row F T R0 (adj_of_hat z) hu rfl (Finset.mem_range.1 hb)⟩
  --> r : OpLe (fun k l => Mr 0 q (‖k‖, cs k) (‖l‖, cs l) + share yuk (k - l) * (Mr 1 q (‖k‖, cs k) (‖l‖, cs l) - Mr 0 q (‖k‖, cs k) (‖l‖, cs l))) fun k => ‖k‖ * mc c (idx (gR c) (nR c) ‖k‖) + left c q ‖k‖ (cs k)
  · have e (k : Space) : √(corner ‖k‖ q (cs k)) = ‖k - ax q‖ := by
      rw [← sqrt_sq (norm_nonneg (k - ax q)), norm_sub_ax, corner, cs]
      --> ⊢ √(‖k‖ * (‖k‖ - (q + q) * (k.ofLp 0 / ‖k‖)) + q * q) = √(‖k‖ ^ 2 + q ^ 2 - 2 * q * k.ofLp 0)
      by_cases h : k = 0
      --> h : k = 0
      · simp [h, sq]
      --> h : ¬k = 0
      · congr 1; field_simp; /-> ⊢ ‖k‖ ^ 2 - q * (1 + 1) * k.ofLp 0 + q ^ 2 = ‖k‖ ^ 2 + q ^ 2 - q * k.ofLp 0 * 2 -/ ring
    convert r using 1
    --> ⊢ Mq aa (ax q) = fun k l => Mr 0 q (‖k‖, cs k) (‖l‖, cs l) + share yuk (k - l) * (Mr 1 q (‖k‖, cs k) (‖l‖, cs l) - Mr 0 q (‖k‖, cs k) (‖l‖, cs l))
    · ext k l; /-> k l : Space  ⊢ Mq aa (ax q) k l = … -/ simp only [Mq_eq, Mr, e]
    --> ⊢ (fun k => ww ‖k‖ + ww ‖k - ax q‖) = fun k => ‖k‖ * mc c (idx (gR c) (nR c) ‖k‖) + left c q ‖k‖ (cs k)
    · ext k; simp only [left, e]; /-> k : Space  ⊢ ww ‖k‖ + ww ‖k - ax q‖ = ‖k‖ * mc c (idx (gR c) (nR c) ‖k‖) + (ww ‖k‖ + ww ‖k - ax q‖ - ‖k‖ * mc c (idx (gR c) (nR c) ‖k‖)) -/ ring
  --> R : ℝ;  R0 : 0 < R;  u : ℝ;  hu : u ∈ Icc (-1) 1;  a : ℕ;  ha : a ∈ Finset.range (nR c + 1)
  --> z : hat (gR c) (nR c) a R ≠ 0  ⊢ (long)
  have := A.X.itp_le (A.low hu) fun j hj => T.test j (Nat.lt_succ_of_le hj.2.2) a (Finset.mem_range.1 ha) _ (A.high hu) hj.1 hj.2.1
  simp only [itp, Nat.cast_sum (Finset.range (nR c + 1))] at this
  simp only [itp, ← Finset.sum_div, Finset.sum_add_distrib, ← Finset.mul_sum]
  linarith only [this]
end At

end HF
end

/-! ## Reading the tables, and the conclusion -/
noncomputable section
namespace HF
open Real Numerics Finset

lemma blocks (f : ℕ → ℕ) (r m : ℕ) : ∑ g ∈ range (m / r), ∑ i ∈ range r, f (r * g + i) + ∑ i ∈ range (m % r), f (r * (m / r) + i) = ∑ k ∈ range m, f k := by
  conv_rhs => rw [← Nat.div_add_mod m r, sum_range_add]
  --> ⊢ … = ∑ x ∈ range (r * (m / r)), f x + ∑ x ∈ range (m % r), f (r * (m / r) + x)
  congr 1
  --> ⊢ ∑ g ∈ range (m / r), ∑ i ∈ range r, f (r * g + i) = ∑ x ∈ range (r * (m / r)), f x
  induction m / r with
  --> ⊢ ∑ g ∈ range 0, ∑ i ∈ range r, f (r * g + i) = ∑ x ∈ range (r * 0), f x
  | zero => simp
  --> g : ℕ;  ih : ∑ g ∈ range g, ∑ i ∈ range r, f (r * g + i) = ∑ x ∈ range (r * g), f x
  --> ⊢ ∑ g ∈ range (g + 1), ∑ i ∈ range r, f (r * g + i) = ∑ x ∈ range (r * (g + 1)), f x
  | succ g ih => rw [sum_range_succ, ih, Nat.mul_succ, sum_range_add]

lemma blend_le {K₀ K₁ d s₀ s₁ : ℕ → ℕ} {J : ℕ} (l : ∀ k < J, K₁ k ≤ K₀ k) (S : ℕ → Finset ℕ) (h : ∀ i < NS, ∀ k ∈ S i, k < J ∧ i < d k) :
    ∑ i ∈ range NS, blend (s₀ i) (s₁ i) (∑ k ∈ S i, K₀ k) (∑ k ∈ S i, K₁ k) ≤
      ∑ k ∈ range J, ((∑ i ∈ range (d k), s₀ i) * (K₀ k - K₁ k) + (∑ i ∈ range (d k), s₁ i) * K₁ k) := by
  rw [sum_congr rfl (g := fun i => ∑ k ∈ S i, (s₀ i * (K₀ k - K₁ k) + s₁ i * K₁ k)) fun i hi => by
    --> i : ℕ;  hi : i ∈ range NS
    --> ⊢ blend (s₀ i) (s₁ i) (∑ k ∈ S i, K₀ k) (∑ k ∈ S i, K₁ k) = ∑ k ∈ S i, (s₀ i * (K₀ k - K₁ k) + s₁ i * K₁ k)
    rw [blend, ← sum_tsub_distrib _ fun k hk => l k (h i (mem_range.1 hi) k hk).1, mul_sum, mul_sum, ← sum_add_distrib],
    sum_comm' (t' := range J) (s' := fun k => (range NS).filter fun i => k ∈ S i) fun i k => by
      --> i k : ℕ  ⊢ i ∈ range NS ∧ k ∈ S i ↔ i ∈ {i ∈ range NS | k ∈ S i} ∧ k ∈ range J
      simp only [mem_filter, mem_range, iff_self_and]; /-> ⊢ i < NS ∧ k ∈ S i → k < J -/ exact fun p => (h i p.1 k p.2).1]
  --> ⊢ ∑ y ∈ range J, ∑ x ∈ range NS with y ∈ S x, (s₀ x * (K₀ y - K₁ y) + s₁ x * K₁ y) ≤ …
  simp only [sum_mul, ← sum_add_distrib]
  --> ⊢ … ≤ ∑ x ∈ range J, ∑ x_1 ∈ range (d x), (s₀ x_1 * (K₀ x - K₁ x) + s₁ x_1 * K₁ x)
  exact sum_le_sum fun k _ => sum_le_sum_of_subset fun i hi => mem_range.2 (h i (mem_range.1 (mem_filter.1 hi).1) k (mem_filter.1 hi).2).2

/-- Partial sums up to the steps of the amplitudes bound the masked sum. -/
lemma dot_ge {K₀ K₁ B₀ B₁ d d' p p' : ℕ → ℕ} {J s : ℕ} (e₀ : ∀ m, B₀ m = ∑ k ∈ range m, K₀ k) (e₁ : ∀ m, B₁ m = ∑ k ∈ range m, K₁ k)
    (l : ∀ k < J, K₁ k ≤ K₀ k) (b : ∀ k < J, drops s 0 (d k) (d' k) ≤ base s 0 ∧ drops s 1 (d k) (d' k) ≤ base s 1)
    (h : ∀ i < NS, ∀ k < p i, k < J ∧ i < d k) (h' : ∀ i < NS, p' i ≤ J ∧ ∀ k < J, p' i ≤ k → i < d' k) :
    ∑ k ∈ range J, ((base s 0 - drops s 0 (d k) (d' k)) * (K₀ k - K₁ k) + (base s 1 - drops s 1 (d k) (d' k)) * K₁ k) ≤
      blend (base s 0) (base s 1) (B₀ J) (B₁ J) -
      ((if active s 0 = 0 then 0 else ∑ i ∈ range NS, if p i = 0 ∨ drop s i 0 + drop s i 1 = 0 then 0 else
          if p i = J then blend (drop s i 0) (drop s i 1) (B₀ J) (B₁ J) else blend (drop s i 0) (drop s i 1) (B₀ (p i)) (B₁ (p i))) +
        if active s 1 = 0 then 0 else ∑ i ∈ range NS, if p' i = J ∨ drop s i 2 + drop s i 3 = 0 then 0 else
          if p' i = 0 then blend (drop s i 2) (drop s i 3) (B₀ J) (B₁ J) else blend (drop s i 2) (drop s i 3) (B₀ J - B₀ (p' i)) (B₁ J - B₁ (p' i))) := by
  have x := blend_le (s₀ := (drop s · 0)) (s₁ := (drop s · 1)) l (fun i => range (p i)) fun i hi k hk => h i hi k (mem_range.1 hk)
  --> x : ∑ i ∈ range NS, blend (drop s i 0) (drop s i 1) (∑ k ∈ range (p i), K₀ k) (∑ k ∈ range (p i), K₁ k) ≤ ∑ k ∈ range J, ((∑ i ∈ range (d k), drop s i 0) * (K₀ k - K₁ k) + (∑ i ∈ range (d k), drop s i 1) * K₁ k)
  have y := blend_le (s₀ := (drop s · 2)) (s₁ := (drop s · 3)) l (fun i => Ico (p' i) J) fun i hi k hk =>
    ⟨(mem_Ico.1 hk).2, (h' i hi).2 k (mem_Ico.1 hk).2 (mem_Ico.1 hk).1⟩
  --> y : ∑ i ∈ range NS, blend (drop s i 2) (drop s i 3) (∑ k ∈ Ico (p' i) J, K₀ k) (∑ k ∈ Ico (p' i) J, K₁ k) ≤ ∑ k ∈ range J, ((∑ i ∈ range (d' k), drop s i 2) * (K₀ k - K₁ k) + (∑ i ∈ range (d' k), drop s i 3) * K₁ k)
  refine Nat.le_sub_of_add_le ((add_le_add le_rfl (add_le_add (le_trans ?_ x) (le_trans ?_ y))).trans ?_)
  --> ⊢ … ≤ ∑ i ∈ range NS, blend (drop s i 0) (drop s i 1) (∑ k ∈ range (p i), K₀ k) (∑ k ∈ range (p i), K₁ k)
  · split_ifs; /-> h✝ : active s 0 = 0  ⊢ 0 ≤ ∑ i ∈ range NS, blend (drop s i 0) (drop s i 1) (∑ k ∈ range (p i), K₀ k) (∑ k ∈ range (p i), K₁ k) -/ exact Nat.zero_le _
    --> h✝ : ¬active s 0 = 0  ⊢ (∑ i ∈ range NS, …) ≤ …
    refine sum_le_sum fun i _ => ?_
    --> i : ℕ;  x✝ : i ∈ range NS  ⊢ (if … then 0 else …) ≤ …
    rw [← e₀, ← e₁]; split_ifs with _ e; /-> _ : p i = 0 ∨ drop s i 0 + drop s i 1 = 0  ⊢ 0 ≤ blend (drop s i 0) (drop s i 1) (B₀ (p i)) (B₁ (p i)) -/ exacts [Nat.zero_le _, by rw [e], le_rfl]
  --> ⊢ (if active s 1 = 0 then 0 else …) ≤ ∑ i ∈ range NS, blend (drop s i 2) (drop s i 3) (∑ k ∈ Ico (p' i) J, K₀ k) (∑ k ∈ Ico (p' i) J, K₁ k)
  · split_ifs; /-> h✝ : active s 1 = 0  ⊢ 0 ≤ ∑ i ∈ range NS, blend (drop s i 2) (drop s i 3) (∑ k ∈ Ico (p' i) J, K₀ k) (∑ k ∈ Ico (p' i) J, K₁ k) -/ exact Nat.zero_le _
    --> h✝ : ¬active s 1 = 0  ⊢ (∑ i ∈ range NS, …) ≤ …
    refine sum_le_sum fun i hi => ?_
    --> i : ℕ;  hi : i ∈ range NS  ⊢ (if … then 0 else …) ≤ …
    have s (f : ℕ → ℕ) := Nat.eq_sub_of_add_eq' (sum_range_add_sum_Ico f (h' i (mem_range.1 hi)).1)
    --> b : ∀ k < J, drops s✝ 0 (d k) (d' k) ≤ base s✝ 0 ∧ drops s✝ 1 (d k) (d' k) ≤ base s✝ 1
    --> x : ∑ i ∈ range NS, blend (drop s✝ i 0) (drop s✝ i 1) (∑ k ∈ range (p i), K₀ k) (∑ k ∈ range (p i), K₁ k) ≤ ∑ k ∈ range J, ((∑ i ∈ range (d k), drop s✝ i 0) * (K₀ k - K₁ k) + (∑ i ∈ range (d k), drop s✝ i 1) * K₁ k)
    --> y : ∑ i ∈ range NS, blend (drop s✝ i 2) (drop s✝ i 3) (∑ k ∈ Ico (p' i) J, K₀ k) (∑ k ∈ Ico (p' i) J, K₁ k) ≤ ∑ k ∈ range J, ((∑ i ∈ range (d' k), drop s✝ i 2) * (K₀ k - K₁ k) + (∑ i ∈ range (d' k), drop s✝ i 3) * K₁ k)
    --> h✝ : ¬active s✝ 1 = 0
    --> s : ∀ (f : ℕ → ℕ), ∑ k ∈ Ico (p' i) J, f k = ∑ k ∈ range J, f k - ∑ k ∈ range (p' i), f k
    --> ⊢ (if p' i = J ∨ drop s✝ i 2 + drop s✝ i 3 = 0 then 0 else if p' i = 0 then blend (drop s✝ i 2) (drop s✝ i 3) (B₀ J) (B₁ J) else blend (drop s✝ i 2) (drop s✝ i 3) (B₀ J - B₀ (p' i)) (B₁ J - B₁ (p' i))) ≤ blend (drop s✝ i 2) (drop s✝ i 3) (∑ k ∈ Ico (p' i) J, K₀ k) (∑ k ∈ Ico (p' i) J, K₁ k)
    simp only [s, ← e₀, ← e₁]; split_ifs with _ e; /-> _ : p' i = J ∨ drop s✝ i 2 + drop s✝ i 3 = 0  ⊢ 0 ≤ blend (drop s✝ i 2) (drop s✝ i 3) (B₀ J - B₀ (p' i)) (B₁ J - B₁ (p' i)) -/ exacts [Nat.zero_le _, by simp [e, e₀ 0, e₁ 0], le_rfl]
  --> ⊢ … + (∑ k ∈ range J, ((∑ i ∈ range (d k), drop s i 0) * (K₀ k - K₁ k) + (∑ i ∈ range (d k), drop s i 1) * K₁ k) + ∑ k ∈ range J, ((∑ i ∈ range (d' k), drop s i 2) * (K₀ k - K₁ k) + (∑ i ∈ range (d' k), drop s i 3) * K₁ k)) ≤ …
  rw [blend, e₀, e₁, ← sum_tsub_distrib _ fun k hk => l k (mem_range.1 hk), mul_sum, mul_sum, ← sum_add_distrib, ← sum_add_distrib, ← sum_add_distrib]
  --> ⊢ ∑ x ∈ range J, ((base s 0 - drops s 0 (d x) (d' x)) * (K₀ x - K₁ x) + (base s 1 - drops s 1 (d x) (d' x)) * K₁ x + ((∑ i ∈ range (d x), drop s i 0) * (K₀ x - K₁ x) + (∑ i ∈ range (d x), drop s i 1) * K₁ x + ((∑ i ∈ range (d' x), drop s i 2) * (K₀ x - K₁ x) + (∑ i ∈ range (d' x), drop s i 3) * K₁ x))) ≤ ∑ x ∈ range J, (base s 0 * (K₀ x - K₁ x) + base s 1 * K₁ x)
  refine sum_le_sum fun k hk => ?_
  --> k : ℕ;  hk : k ∈ range J
  --> ⊢ (base s 0 - drops s 0 (d k) (d' k)) * (K₀ k - K₁ k) + (base s 1 - drops s 1 (d k) (d' k)) * K₁ k + ((∑ i ∈ range (d k), drop s i 0) * (K₀ k - K₁ k) + (∑ i ∈ range (d k), drop s i 1) * K₁ k + ((∑ i ∈ range (d' k), drop s i 2) * (K₀ k - K₁ k) + (∑ i ∈ range (d' k), drop s i 3) * K₁ k)) ≤ base s 0 * (K₀ k - K₁ k) + base s 1 * K₁ k
  obtain ⟨b0, b1⟩ := b k (mem_range.1 hk)
  --> b0 : drops s 0 (d k) (d' k) ≤ base s 0;  b1 : drops s 1 (d k) (d' k) ≤ base s 1
  conv_rhs => rw [← Nat.sub_add_cancel b0, ← Nat.sub_add_cancel b1]
  --> ⊢ … ≤ (base s 0 - drops s 0 (d k) (d' k) + drops s 0 (d k) (d' k)) * (K₀ k - K₁ k) + (base s 1 - drops s 1 (d k) (d' k) + drops s 1 (d k) (d' k)) * K₁ k
  simp only [drops, Nat.reduceAdd]; linarith

lemma le_above {y : ℝ} (h : 0 < above y) : y ≤ above y := by
  unfold above at h ⊢; dsimp only at h ⊢; split_ifs at h ⊢ with k; /-> k : y < ↑(ladder (climb y 0 32768));  h : 0 < ladder (climb y 0 32768)  ⊢ y ≤ ↑(ladder (climb y 0 32768)) -/ exacts [k.le, absurd h (lt_irrefl 0)]

lemma of_ite {p : Prop} {_ : Decidable p} (h : (if p then 1 else 0) = 1) : p := by by_contra k; simp [k] at h

variable (F : Facts)
include F

lemma tables {c : ℕ} (h : schurOk c = 1) : ∃ lev K mass Fv top cores, Tab c lev K mass Fv top cores := by
  unfold schurOk at h
  extract_lets -merge n J lev sa lo hi wr W mass Fv peak top cores close near pos1 pos2 least rowOk o1 o2 o3 o4 o5 o6 o7 o8 o9 at h
  --> n J : ℕ;  lev : ℕ → ℕ → ℕ → ℕ;  sa lo hi : ℕ → ℕ → ℕ;  wr : ℕ → ℕ → ℝ;  W : ℕ → ℕ → ℕ → ℝ
  --> mass : ℕ → ℕ → ℝ;  Fv : ℕ → ℕ → ℕ;  peak : ℕ → ℕ → ℝ;  top cores : ℕ → ℕ → ℕ
  --> close : ℕ → ℕ → ℕ → ℕ → ℕ → ℕ;  near pos1 pos2 : ℕ → ℕ → ℕ;  least rowOk : ℕ → ℕ
  --> o1 o2 o3 o4 o5 o6 o7 o8 o9 : ℕ;  h : o1 * o2 * o3 * o4 * o5 * o6 * o7 * o8 * o9 = 1
  simp only [mul_eq_one] at h
  --> h : (((((((o1 = 1 ∧ o2 = 1) ∧ o3 = 1) ∧ o4 = 1) ∧ o5 = 1) ∧ o6 = 1) ∧ o7 = 1) ∧ o8 = 1) ∧ o9 = 1
  obtain ⟨⟨⟨⟨⟨⟨⟨⟨h1, h2⟩, h3⟩, h4⟩, h5⟩, h6⟩, h7⟩, h8⟩, h9⟩ := h
  --> h9 : o9 = 1;  h8 : o8 = 1;  h7 : o7 = 1;  h6 : o6 = 1;  h5 : o5 = 1;  h4 : o4 = 1;  h3 : o3 = 1
  --> h1 : o1 = 1;  h2 : o2 = 1
  replace h1 := of_ite h1; replace h2 := of_ite h2; replace h3 := of_ite h3; replace h4 := of_ite h4; replace h5 := of_ite h5
  --> h1 : ∀ b < n + 1, ∀ j < J, hi b j ≤ hi b (j + 1) ∧ lo b j ≤ lo b (j + 1)
  --> h2 : ∀ b < n + 1, sLo c b ≤ sHi c b ∧ ∀ j < J + 1, tLo c b (j - 1) ≤ tHi c b (j + 1)
  --> h3 : ∀ b < n + 1, ∀ y < span, pos1 b y ≤ J + 1 ∧ (pos1 b y = 0 ∨ hi b (pos1 b y - 1) < y) ∧ pos2 b y ≤ J + 1 ∧ (pos2 b y = J + 1 ∨ y ≤ lo b (pos2 b y))
  --> h4 : ∀ b < n + 1, ∀ j < J + 1, lo b j + 1 < span ∧ (∀ i < NS, hi b j + riseAt i < span) ∧ 0 < Fv b j
  --> h5 : ∀ e < 2, ∀ a < n + 1, ∀ b < n + 1, least b ≤ lev e a b / 32 ∧ lev 0 a b ≤ lev e a b ∧ lev e a b = lev e b a ∧ lev e a b < 32 * nL c ∧ tFine c (lev e a b) ≤ tPair c e a b
  let KK : ℕ → ℕ → ℕ → ℕ := fun j l k => above (512 * soft (eps c j) (flat c j k - curved c j k ^ 2 + max (curved c j k + tl c l / 2) 0 ^ 2))
  have rows (j) (hj : j < J + 1) : (∀ l < nL c + 1, ∀ k < J + 1, 0 < KK j l k) ∧ ∀ a < n + 1,
      (∑ b ∈ range (n + 1), ∑ k ∈ range (J + 1), entry c lev KK a b j k * Fv b k + max (near (j - 1) a) (near (min j (J - 1)) a) : ℕ) ≤ 536870912 * π * vec c a j := by
    have r := of_ite h9 j hj
    --> r : rowOk j = 1
    unfold rowOk at r
    extract_lets -merge S A K B1 B2 B3 upto both last dot at r
    --> S A : ℕ → ℝ;  K : ℕ → ℕ → ℕ;  B1 B2 B3 upto both : ℕ → ℕ → ℕ → ℕ;  last : ℕ → ℕ;  dot : ℕ → ℕ → ℕ
    --> r : (if (∀ l < nL c + 1, ∀ k < J + 1, 0 < K l k ∧ K l k ≤ K (l - 1) k) ∧ ∀ a < n + 1, ↑(∑ b ∈ range (n + 1), dot b a + max (near (j - 1) a) (near (min j (J - 1)) a)) ≤ 536870912 * π * vec c a j then 1 else 0) = 1
    obtain ⟨r1, r2⟩ := of_ite r
    --> r1 : ∀ l < nL c + 1, ∀ k < J + 1, 0 < K l k ∧ K l k ≤ K (l - 1) k
    --> r2 : ∀ a < n + 1, ↑(∑ b ∈ range (n + 1), dot b a + max (near (j - 1) a) (near (min j (J - 1)) a)) ≤ 536870912 * π * vec c a j
    refine ⟨fun l hl k hk => (r1 l hl k hk).1, fun a ha => le_trans (Nat.cast_le.2 (add_le_add (sum_le_sum fun b hb => ?_) le_rfl)) (r2 a ha)⟩
    --> a : ℕ;  ha : a < n + 1;  b : ℕ;  hb : b ∈ range (n + 1)
    --> ⊢ ∑ k ∈ range (J + 1), entry c lev KK a b j k * Fv b k ≤ dot b a
    replace hb := mem_range.1 hb
    --> hb : b < n + 1
    have u (l m) (p : least b ≤ l) : ∑ k ∈ range m, K l k * Fv b k = upto b (m / 4) l + ∑ i ∈ range (m % 4), K l (4 * (m / 4) + i) * Fv b (4 * (m / 4) + i) := by
      simp only [upto, B3, B2, if_pos p]
      --> ⊢ ∑ k ∈ range m, K l k * Fv b k = ∑ x ∈ range (m / 4 / 8), ∑ i ∈ range 8, B1 b l (8 * x + i) + ∑ i ∈ range (m / 4 % 8), B1 b l (8 * (m / 4 / 8) + i) + …
      rw [blocks (B1 b l), ← blocks (fun k => K l k * Fv b k) 4 m]
      --> ⊢ ∑ g ∈ range (m / 4), ∑ i ∈ range 4, K l (4 * g + i) * Fv b (4 * g + i) + … = ∑ k ∈ range (m / 4), B1 b l k + ∑ i ∈ range (m % 4), K l (4 * (m / 4) + i) * Fv b (4 * (m / 4) + i)
      simp only [B1, if_pos p, sum_range_succ, sum_range_zero, zero_add, add_zero]
    have v (e) (he : e < 2) (m) : both b (lev e a b) m = ∑ k ∈ range m, mix (K · k) (lev e a b) * Fv b k := by
      have p := (h5 e he a ha b hb).1
      --> p : least b ≤ lev e a b / 32
      simp only [both, mix, ← mul_sum, add_mul, sum_add_distrib, mul_assoc, u _ m p, u _ m (p.trans (Nat.le_add_right _ 1))]
      ring
    have bd (e) (he : e < 2) (k) (hk : k < J + 1) : fDrop c e a b j k ≤ base (fKind c a b j) e := by
      have x := (masks F he ⟨(h2 a ha).1, le_rfl⟩ ⟨(h2 b hb).1, le_rfl⟩ ⟨(h2 a ha).2 j hj, le_rfl⟩ ⟨(h2 b hb).2 k hk, le_rfl⟩).1
      --> x : 16384 * Mi e (sHi c a) (tHi c a (j + 1)) (sHi c b) (tHi c b (k + 1)) + ↑(drops (fKind c a b j) e (climbed (tLo c a (j - 1)) (tHi c b (k + 1))) (climbed (tLo c b (k - 1)) (tHi c a (j + 1)))) ≤ ↑(base (fKind c a b j) e)
      obtain ⟨y, z, -⟩ := Mi_range F (sHi_le c a) (tHi_le c a (j + 1)) (sHi_le c b) (tHi_le c b (k + 1))
      --> y : 0 ≤ Mi 0 (sHi c a) (tHi c a (j + 1)) (sHi c b) (tHi c b (k + 1))
      --> z : Mi 0 (sHi c a) (tHi c a (j + 1)) (sHi c b) (tHi c b (k + 1)) ≤ Mi 1 (sHi c a) (tHi c a (j + 1)) (sHi c b) (tHi c b (k + 1))
      refine Nat.cast_le.1 ((le_add_of_nonneg_left ?_).trans x)
      --> ⊢ 0 ≤ 16384 * Mi e (sHi c a) (tHi c a (j + 1)) (sHi c b) (tHi c b (k + 1))
      obtain rfl | rfl : e = 0 ∨ e = 1 := by omega
      --> ⊢ 0 ≤ 16384 * Mi 0 (sHi c a) (tHi c a (j + 1)) (sHi c b) (tHi c b (k + 1))
      all_goals linarith only [y, z]
    have past {i d} (hi : i < NS) (l : riseAt i ≤ d) : i < cls d :=
      (F.2.2.2.2.2.2.2.2.2.1 i hi).trans_le (by unfold cls; exact sum_le_sum fun _ _ => by split_ifs <;> omega)
    refine Eq.trans_le (sum_congr rfl fun k _ => ?_) (dot_ge (J := J + 1) (s := fKind c a b j)
      (d := fun k => cls (lo a j - hi b k)) (d' := fun k => cls (lo b k - hi a j))
      (p := fun i => pos1 b (lo a j + 1 - riseAt i)) (p' := fun i => pos2 b (hi a j + riseAt i)) (v 0 two_pos) (v 1 one_lt_two) (fun k hk => ?_)
      (fun k hk => ⟨bd 0 two_pos k hk, bd 1 one_lt_two k hk⟩) (fun i iN k hk => ?_) fun i iN => ?_)
    --> k : ℕ;  x✝ : k ∈ range (J + 1)
    --> ⊢ entry c lev KK a b j k * Fv b k = (base (fKind c a b j) 0 - drops (fKind c a b j) 0 (cls (lo a j - hi b k)) (cls (lo b k - hi a j))) * (mix (fun x => K x k) (lev 0 a b) * Fv b k - mix (fun x => K x k) (lev 1 a b) * Fv b k) + (base (fKind c a b j) 1 - drops (fKind c a b j) 1 (cls (lo a j - hi b k)) (cls (lo b k - hi a j))) * (mix (fun x => K x k) (lev 1 a b) * Fv b k)
    · rw [← Nat.sub_mul, ← mul_assoc, ← mul_assoc, ← add_mul]; /-> ⊢ entry c lev KK a b j k * Fv b k = (… * (mix (fun x => K x k) (lev 0 a b) - mix (fun x => K x k) (lev 1 a b)) + … * mix (fun x => K x k) (lev 1 a b)) * Fv b k -/ rfl
    --> k : ℕ;  hk : k < J + 1
    --> ⊢ mix (fun x => K x k) (lev 1 a b) * Fv b k ≤ mix (fun x => K x k) (lev 0 a b) * Fv b k
    · obtain ⟨-, p1, -, p2, -⟩ := h5 1 one_lt_two a ha b hb
      --> p1 : lev 0 a b ≤ lev 1 a b;  p2 : lev 1 a b < 32 * nL c
      refine Nat.mul_le_mul_right _ (chain (α := ℕᵒᵈ) (f := fun l => OrderDual.toDual (mix (K · k) l)) (fun l _ hl => ?_) p1)
      --> l : ℕ;  x✝ : lev 0 a b ≤ l;  hl : l < lev 1 a b
      --> ⊢ OrderDual.toDual (mix (fun x => K x k) l) ≤ OrderDual.toDual (mix (fun x => K x k) (l + 1))
      have m := (r1 (l / 32 + 1) (by omega) k hk).2
      --> m : K (l / 32 + 1) k ≤ K (l / 32 + 1 - 1) k
      simp only [OrderDual.toDual_le_toDual, mix, Nat.add_sub_cancel] at m ⊢
      --> m : K (l / 32 + 1) k ≤ K (l / 32) k
      --> ⊢ (32 - (l + 1) % 32) * K ((l + 1) / 32) k + (l + 1) % 32 * K ((l + 1) / 32 + 1) k ≤ (32 - l % 32) * K (l / 32) k + l % 32 * K (l / 32 + 1) k
      by_cases e : l % 32 = 31
      --> e : l % 32 = 31
      · rw [e, show (l + 1) % 32 = 0 by omega, show (l + 1) / 32 = l / 32 + 1 by omega]; /-> ⊢ (32 - 0) * K (l / 32 + 1) k + 0 * K (l / 32 + 1 + 1) k ≤ (32 - 31) * K (l / 32) k + 31 * K (l / 32 + 1) k -/ omega
      --> e : ¬l % 32 = 31
      · rw [show (l + 1) % 32 = l % 32 + 1 by omega, show (l + 1) / 32 = l / 32 by omega, show 32 - l % 32 = 32 - (l % 32 + 1) + 1 by omega]
        --> ⊢ (32 - (l % 32 + 1)) * K (l / 32) k + (l % 32 + 1) * K (l / 32 + 1) k ≤ (32 - (l % 32 + 1) + 1) * K (l / 32) k + l % 32 * K (l / 32 + 1) k
        linarith only [m]
    --> i : ℕ;  iN : i < NS;  k : ℕ;  hk : k < pos1 b (lo a j + 1 - riseAt i)
    --> ⊢ k < J + 1 ∧ i < cls (lo a j - hi b k)
    · obtain ⟨p1, p2, -⟩ := h3 b hb (lo a j + 1 - riseAt i) (by have := (h4 a ha j hj).1; /-> this : lo a j + 1 < span  ⊢ lo a j + 1 - riseAt i < span -/ omega)
      --> p1 : pos1 b (lo a j + 1 - riseAt i) ≤ J + 1
      --> p2 : pos1 b (lo a j + 1 - riseAt i) = 0 ∨ hi b (pos1 b (lo a j + 1 - riseAt i) - 1) < lo a j + 1 - riseAt i
      have := chain (f := hi b) (i := k) (j := pos1 b (lo a j + 1 - riseAt i) - 1) (fun k _ _ => (h1 b hb k (by omega)).1) (by omega)
      --> this : hi b k ≤ hi b (pos1 b (lo a j + 1 - riseAt i) - 1)
      exact ⟨by omega, past iN (by omega)⟩
    --> i : ℕ;  iN : i < NS
    --> ⊢ pos2 b (hi a j + riseAt i) ≤ J + 1 ∧ ∀ k < J + 1, pos2 b (hi a j + riseAt i) ≤ k → i < cls (lo b k - hi a j)
    · obtain ⟨-, -, p1, p2⟩ := h3 b hb _ ((h4 a ha j hj).2.1 i iN)
      --> p1 : pos2 b (hi a j + riseAt i) ≤ J + 1
      --> p2 : pos2 b (hi a j + riseAt i) = J + 1 ∨ hi a j + riseAt i ≤ lo b (pos2 b (hi a j + riseAt i))
      refine ⟨p1, fun k hk l => ?_⟩
      --> k : ℕ;  hk : k < J + 1;  l : pos2 b (hi a j + riseAt i) ≤ k
      have := chain (f := lo b) (fun k _ _ => (h1 b hb k (by omega)).2) l
      --> this : lo b (pos2 b (hi a j + riseAt i)) ≤ lo b k
      exact past iN (by omega)
  refine ⟨lev, KK, mass, Fv, top, cores, fun e he a ha b hb => (h5 e he a ha b hb).2.2, of_ite h6, fun _ _ => rfl,
    fun b hb j hj => le_above (h4 b hb j hj).2.2, fun j hj b hb k hk l => le_trans ?_ (le_above (of_ite h7 j hj b hb)),
    fun j hj l hl => le_above (of_ite h8 j hj l hl), fun j hj l hl k hk => le_above ((rows j hj).1 l hl k hk),
    fun j hj a ha i iJ l1 l2 => le_trans (Nat.cast_le.2 ?_) ((rows j hj).2 a ha)⟩
  --> j : ℕ;  hj : j < nX c;  b : ℕ;  hb : b < nR c + 1;  k : ℕ;  hk : k < nX c;  l : j ≤ k + 2 ∧ k ≤ j + 2
  --> ⊢ mass b k * max (vec c b k) (vec c b (k + 1)) ≤ max (max (max (peak b (j - 2)) (peak b (j - 1))) (max (peak b (min (j + 1) (J - 1))) (peak b (min (j + 2) (J - 1))))) (peak b j)
  · change peak b k ≤ _
    --> ⊢ peak b k ≤ …
    obtain e | e | e | e | e : k = j - 2 ∨ k = j - 1 ∨ k = min (j + 1) (J - 1) ∨ k = min (j + 2) (J - 1) ∨ k = j := by omega
    all_goals simp only [e, le_max_iff, le_refl, true_or, or_true]
  --> j : ℕ;  hj : j < nX c + 1;  a : ℕ;  ha : a < nR c + 1;  i : ℕ;  iJ : i < nX c;  l1 : i ≤ j
  --> l2 : j ≤ i + 1
  --> ⊢ ∑ b ∈ range (nR c + 1), (∑ k ∈ range (nX c + 1), entry c lev KK a b j k * Fv b k + top i b * (mix (cores i) (lev 0 a b) * mkN c 0 a b i + mix (cores i) (lev 1 a b) * mkN c 1 a b i)) ≤ ∑ b ∈ range (n + 1), ∑ k ∈ range (J + 1), entry c lev KK a b j k * Fv b k + max (near (j - 1) a) (near (min j (J - 1)) a)
  rw [sum_add_distrib]; refine add_le_add le_rfl (?_ : near i a ≤ _)
  --> ⊢ near i a ≤ max (near (j - 1) a) (near (min j (J - 1)) a)
  obtain e | e : i = j - 1 ∨ i = min j (J - 1) := by omega
  all_goals simp only [e, le_max_iff, le_refl, true_or, or_true]

/-- The operator inequality holds at every wave vector. -/
theorem all_q (q : Space) : OpLe (Mq aa q) fun k => ww ‖k‖ + ww ‖k - q‖ := by
  obtain ⟨⟨q0, q1, q2⟩, -, -, -, H, -⟩ := F.2.2.2.2.2.2.2.2
  --> q0 : qs 0 = 0;  q1 : 2 * rad N ≤ qs cells;  q2 : 2 ≤ winf * rad N;  H : ∀ c < cells, schurOk c = 1
  rcases le_or_gt (qs cells) ‖q‖ with l | l
  --> l : qs cells ≤ ‖q‖
  · refine kato (fun k l => (Mq_range F q k l).2) fun k => ?_
    --> k : Space  ⊢ ‖k‖ * 2 ≤ ww ‖k‖ + ww ‖k - q‖
    have big {r} (h : rad N ≤ r) : r * 2 ≤ ww r := by
      have := winf_pos F
      --> this : 0 < winf
      have : 0 ≤ r := by linarith [one_le_rad F]
      grw [ww_tail F h, q2, h]; /-> ⊢ r * (winf * r) ≤ winf * r ^ 2 -/ linarith
    have t := norm_sub_le k (k - q); rw [sub_sub_cancel] at t
    --> t : ‖q‖ ≤ ‖k‖ + ‖k - q‖
    rcases le_total (rad N) ‖k‖ with h | h
    --> h : rad N ≤ ‖k‖
    · linarith [big h, ww_nonneg F (norm_nonneg (k - q))]
    --> h : ‖k‖ ≤ rad N
    · linarith [big (r := ‖k - q‖) (by linarith), ww_nonneg F (norm_nonneg k)]
  --> l : ‖q‖ < qs cells
  obtain ⟨c, hc, c1, c2⟩ : ∃ c < cells, qs c ≤ ‖q‖ ∧ ‖q‖ ≤ qs (c + 1) := by
    generalize cells = m at l
    --> m : ℕ;  l : ‖q‖ < qs m  ⊢ ∃ c < m, qs c ≤ ‖q‖ ∧ ‖q‖ ≤ qs (c + 1)
    induction m with
    --> l : ‖q‖ < qs 0  ⊢ ∃ c < 0, qs c ≤ ‖q‖ ∧ ‖q‖ ≤ qs (c + 1)
    | zero => linarith [norm_nonneg q]
    | succ m ih =>
      --> ih : ‖q‖ < qs m → ∃ c < m, qs c ≤ ‖q‖ ∧ ‖q‖ ≤ qs (c + 1);  l : ‖q‖ < qs (m + 1)
      --> ⊢ ∃ c < m + 1, qs c ≤ ‖q‖ ∧ ‖q‖ ≤ qs (c + 1)
      rcases le_or_gt (qs m) ‖q‖ with k | k
      --> k : qs m ≤ ‖q‖
      exacts [⟨m, by omega, k, l.le⟩, (ih k).imp fun c h => ⟨by omega, h.2⟩]
  obtain ⟨θ, θ0, θ1, e⟩ := between c1 c2
  --> θ : ℝ;  θ0 : 0 ≤ θ;  θ1 : 0 ≤ 1 - θ;  e : ‖q‖ = (1 - θ) * qs c + θ * qs (c + 1)
  obtain ⟨a1, a2, a3, a4, a5, a6, a7, a8, a9, b1, b2, b3, b4, b5, b6⟩ := F.2.2.2.2.2.2.2.1 c hc
  --> a1 : 0 < nR c;  a2 : gR c 0 = 0;  a3 : rad N ≤ gR c (nR c);  a4 : mc c (nR c) < winf * gR c (nR c)
  --> a5 : 0 ≤ qs c;  a6 : qs c < qs (c + 1);  a7 : f1 c ≤ f2 c;  a8 : gX c 0 ≤ f1 c - 1
  --> a9 : f2 c + 1 < gX c (nX c);  b1 : ∀ a < nR c, gR c a < gR c (a + 1)
  --> b2 : ∀ j < nX c, gX c j < gX c (j + 1);  b3 : ∀ a < nR c + 1, 0 < mc c a
  --> b4 : ∀ j < nX c + 1, 0 < eps c j
  --> b5 : ∀ j < nX c, (j ≤ 2 ∨ gX c (j - 2) + max (eps c j) (eps c (j + 1)) ≤ gX c j) ∧ (nX c ≤ j + 3 ∨ gX c (j + 1) + max (eps c j) (eps c (j + 1)) ≤ gX c (j + 3))
  --> b6 : ∀ l < nL c + 1, 0 < tl c l
  obtain ⟨lev, K, mass, Fv, top, cores, T⟩ := tables F (H c hc)
  --> lev K : ℕ → ℕ → ℕ → ℕ;  mass : ℕ → ℕ → ℝ;  Fv top cores : ℕ → ℕ → ℕ
  --> T : Tab c lev K mass Fv top cores
  have o := At.op ⟨⟨a1, a2, a3, a4, a5, a6, a7, a8, a9, b1, b2, b3, b4, b5, b6⟩, θ, θ0, θ1, e, rfl⟩ F T
  --> o : OpLe (Mq aa (ax ‖q‖)) fun k => ww ‖k‖ + ww ‖k - ax ‖q‖‖
  obtain ⟨U, hU⟩ := exists_rot q
  --> U : Space ≃ₗᵢ[ℝ] Space;  hU : ∀ (k : Space), ‖U k - q‖ = ‖k - ax ‖q‖‖
  refine .rot U ?_
  --> ⊢ OpLe (fun k l => Mq aa q (U k) (U l)) fun k => ww ‖U k‖ + ww ‖U k - q‖
  convert o using 1
  --> ⊢ (fun k l => Mq aa q (U k) (U l)) = Mq aa (ax ‖q‖)
  · ext k l; /-> k l : Space  ⊢ Mq aa q (U k) (U l) = Mq aa (ax ‖q‖) k l -/ simp only [Mq_eq, share, hU, ← map_sub, U.norm_map]
  --> ⊢ (fun k => ww ‖U k‖ + ww ‖U k - q‖) = fun k => ww ‖k‖ + ww ‖k - ax ‖q‖‖
  · simp only [hU, U.norm_map]

theorem bounds {lower upper : ℝ} (e : RS = rs) (h : lower < plane - kF * loss ∧ plane < upper) : Claim lower ∧ ¬Claim upper := by
  have := rs_pos
  --> this : 0 < rs
  have κ0 : 0 < kF := by rw [kF, e]; /-> ⊢ 0 < rexp (log (9 * π / 4) / 3) / rs -/ positivity
  have hκ : (kF * side) ^ 3 = 3 * π ^ 2 := by
    rw [kF, e, side, mul_pow, mul_pow, div_pow, ← exp_nat_mul, ← rpow_natCast (_ ^ (1 / 3 : ℝ)), ← rpow_mul (by positivity)]
    --> ⊢ rexp (↑3 * (log (9 * π / 4) / 3)) / rs ^ 3 * ((4 * π / 3) ^ (1 / 3 * ↑3) * rs ^ 3) = 3 * π ^ 2
    norm_num
    --> ⊢ rexp (3 * (log (9 * π / 4) / 3)) / rs ^ 3 * (4 * π / 3 * rs ^ 3) = 3 * π ^ 2
    rw [mul_div_cancel₀ _ (by norm_num), exp_log (by positivity)]; field_simp; /-> ⊢ 9 = 3 ^ 2 -/ norm_num
  have C := cert F (all_q F)
  --> C : Cert aa (fun k => ww ‖k‖) nn (rad N)
  exact ⟨claim_of_cert C κ0 hκ (one_body_sign F C) (one_body_val F C) (h.1.trans_eq (by rw [plane]; ring)), not_claim κ0 hκ h.2⟩

end HF
end

theorem main : Facts → Claim (0.646774248796313) ∧ ¬Claim (0.646785272422719) := fun F =>
  HF.bounds F (by unfold Numerics.RS rs; /-> ⊢ 1 / 1 = 1 -/ norm_num)
    ⟨lt_of_le_of_lt (by norm_num) F.2.2.2.2.2.2.1.1, lt_of_lt_of_le F.2.2.2.2.2.2.1.2 (by norm_num)⟩
```
